# Critical charge of BeLiH₂⁻: bounds proved in Lean

## Problem

I want rigorous lower and upper bounds on the least nuclear charge that binds ten electrons. Start from the cluster BeLiH₂⁻, and scale all its nuclear charges by one factor, so that their sum is a real number Z > 0. The nuclei stay fixed, and the Lean file below gives their positions in bohr. The quantity is the infimum of the Z at which the lowest energy with ten electrons is strictly below that with one fewer. The Hamiltonian is the nonrelativistic Coulomb one for point charges, with no other interaction.

## Result

The exact value is between 6.781269263 and 9.000000000000000000000000000001. The bounds differ by 25% of the upper one.

## The claim in Lean 4

```lean
import Mathlib

open MeasureTheory

abbrev Space := EuclideanSpace ℝ (Fin 3)

/-- `N` quantum particles: their masses, their potential energy, and a condition on their wave function. -/
structure Particles (N : ℕ) where
  mass : Fin N → ℝ
  potential : (Fin N → Space) → ℝ
  Allowed : ((Fin N → Space) → ℝ) → Prop

def Particles.IsState {N : ℕ} (S : Particles N) (ψ : (Fin N → Space) → ℝ) : Prop :=
  ContDiff ℝ (⊤ : ℕ∞) ψ ∧ HasCompactSupport ψ ∧ S.Allowed ψ ∧ ∫ x, ψ x ^ 2 = 1

noncomputable def kinetic {N : ℕ} (mass : Fin N → ℝ) (ψ : (Fin N → Space) → ℝ)
    (x : Fin N → Space) : ℝ :=
  ∑ i, ∑ k, fderiv ℝ ψ x (Pi.single i (EuclideanSpace.single k 1)) ^ 2 / (2 * mass i)

noncomputable def Particles.energy {N : ℕ} (S : Particles N) (ψ : (Fin N → Space) → ℝ) : ℝ :=
  ∫ x, (kinetic S.mass ψ x + S.potential x * ψ x ^ 2)

noncomputable def Particles.groundEnergy {N : ℕ} (S : Particles N) : ℝ :=
  sInf (S.energy '' {ψ | S.IsState ψ})

/-- The Pauli principle for electrons, of which the first `up` have spin up and the rest spin down. -/
def Pauli {N : ℕ} (up : ℕ) (ψ : (Fin N → Space) → ℝ) : Prop :=
  ∀ i j : Fin N, i ≠ j → (i.val < up ↔ j.val < up) → ∀ x, ψ (x ∘ Equiv.swap i j) = -ψ x

/-- The Coulomb energy of electrons at `x`, among nuclei given as (charge, position). -/
noncomputable def coulomb {N : ℕ} (nuclei : List (ℝ × Space)) (x : Fin N → Space) : ℝ :=
  ∑ i, ((∑ j ∈ Finset.Iio i, 1 / ‖x i - x j‖) - (nuclei.map fun n => n.1 / ‖x i - n.2‖).sum)

/-- The Coulomb repulsion of the nuclei, with each pair counted once. -/
noncomputable def nuclearRepulsion : List (ℝ × Space) → ℝ
  | [] => 0
  | n :: rest => (rest.map fun m => n.1 * m.1 / ‖n.2 - m.2‖).sum + nuclearRepulsion rest

/-- `N` electrons, `up` of them with spin up, among fixed nuclei. -/
noncomputable def molecule (N up : ℕ) (nuclei : List (ℝ × Space)) : Particles N where
  mass _ := 1
  potential x := coulomb nuclei x + nuclearRepulsion nuclei
  Allowed := Pauli up

/-- The same particles, with a further condition on their wave function. -/
def Particles.restrict {N : ℕ} (S : Particles N) (P : ((Fin N → Space) → ℝ) → Prop) : Particles N :=
  { S with Allowed := fun ψ => S.Allowed ψ ∧ P ψ }

/-- The same particles, with `V` added to their potential energy. -/
def Particles.perturb {N : ℕ} (S : Particles N) (V : (Fin N → Space) → ℝ) : Particles N :=
  { S with potential := fun x => S.potential x + V x }

/-- The energy levels, by the min-max principle. They are counted from 0, with multiplicity. -/
noncomputable def Particles.level {N : ℕ} (S : Particles N) (k : ℕ) : ℝ :=
  sInf {E | ∃ ψ : Fin (k + 1) → (Fin N → Space) → ℝ, ∀ c : Fin (k + 1) → ℝ, ∑ a, c a ^ 2 = 1 →
    S.IsState (∑ a, c a • ψ a) ∧ S.energy (∑ a, c a • ψ a) ≤ E}

noncomputable def mean {N : ℕ} (f ψ : (Fin N → Space) → ℝ) : ℝ :=
  ∫ x, f x * ψ x ^ 2

/-- The value of `A` in the ground state, or its least value if there are several: the lower limit of
`A ψ` as the energy of `ψ` tends to the lowest. -/
noncomputable def Particles.groundValue {N : ℕ} (S : Particles N) (A : ((Fin N → Space) → ℝ) → ℝ) : ℝ :=
  sSup {a | ∃ ε > 0, ∀ ψ, S.IsState ψ → S.energy ψ ≤ S.groundEnergy + ε → a ≤ A ψ}

noncomputable def nuclei : List (ℝ × Space) :=
  [(4, !₂[0, 0, 2.266]), (3, !₂[0, 0, -2.683]), (1, !₂[0, 0, -5.932]),
   (1, !₂[0, 0, 4.916])]

noncomputable def scaled (Z : ℝ) : List (ℝ × Space) :=
  nuclei.map fun n => (Z * n.1 / 9, n.2)

noncomputable def quantity : ℝ :=
  sInf {Z : ℝ | 0 < Z ∧
    (molecule 10 5 (scaled Z)).groundEnergy < (molecule 9 5 (scaled Z)).groundEnergy}

def Claim (bound : ℝ) : Prop :=
  bound ≤ quantity
```

## Numerical facts

These assertions were checked in ball arithmetic. The proof assumes them, as the proposition `Facts` about exact real numbers, with their definitions in the namespace `Numerics`. A body of `...` stands for an array in the certificate.

```python
bits = 128
# Part 0. Second-order Taylor models a0 + a1 x + a2 y + a3 x^2 + a4 xy + a5 y^2 +- a6, and the coefficients of the fields.
def tcs(k: Nat, s: Real) -> Real:
    return s if k == 0 else 0
def tsm(k: Nat, s: Real, a: Real) -> Real:
    return (abs(s) if k == 6 else s) * a
def tsub(k: Nat, a: Real, b: Real) -> Real:
    return a + b if k == 6 else a - b
def tcen(k: Nat, a: Real) -> Real:
    return 0 if k == 0 else a
def tvar(k: Nat, j: Nat, a: Real, b: Real) -> Real:
    return (a + b) / 2 if k == 0 else (b - a) / 2 if k == j else 0
def trad(a1: Real, a2: Real, a3: Real, a4: Real, a5: Real, a6: Real) -> Real:
    return abs(a1) + abs(a2) + (abs(a3) + abs(a4) + abs(a5)) + a6
def trem(a: Real, la: Real, qa: Real, ra: Real, b: Real, lb: Real, qb: Real, rb: Real) -> Real:
    return la * qb + qa * (lb + qb) + ra * (b + lb + qb + rb) + (a + la + qa) * rb
def tmul(k: Nat, a0: Real, a1: Real, a2: Real, a3: Real, a4: Real, a5: Real, a6: Real, b0: Real, b1: Real, b2: Real, b3: Real, b4: Real, b5: Real, b6: Real) -> Real:
    return (a0 * b0 if k == 0 else a0 * b1 + a1 * b0 if k == 1 else a0 * b2 + a2 * b0 if k == 2 else a0 * b3 + a1 * b1 + a3 * b0 if k == 3
        else a0 * b4 + a1 * b2 + a2 * b1 + a4 * b0 if k == 4 else a0 * b5 + a2 * b2 + a5 * b0 if k == 5
        else trem(abs(a0), abs(a1) + abs(a2), abs(a3) + abs(a4) + abs(a5), a6, abs(b0), abs(b1) + abs(b2), abs(b3) + abs(b4) + abs(b5), b6))
def terr(k: Nat, s: Real, e: Real) -> Real:
    return s if k == 0 else e if k == 6 else 0
def trs(k: Nat, q: Real, r: Real, d: Real, dd: Real) -> Real:
    return tsm(k, 1 / sqrt(q), terr(k, 1, 3 / 8 * (r / q) ** 3 / (1 - r / q)) + tsm(k, -1 / (2 * q), d) + tsm(k, 3 / (8 * q ** 2), dd)) if r < 0.61 * q else 0
def tsel(k: Nat, q: Real, r: Real, a: Real, m: Real) -> Real:
    return a if r < 0.61 * q else terr(k, m / 2, m / 2)
def tpos(k: Nat, q: Real, r: Real, a: Real) -> Real:
    return a if r + 0.000001 < q else terr(k, max(q + r, 0) / 2, max(q + r, 0) / 2)
def pc0(f: Nat, i: Nat, j: Nat) -> Real: ...
def nn0(f: Nat) -> Nat: ...
@table(48)
def nn(f: Nat) -> Nat:
    return nn0(f) + 3 if f < 5 else nn((f - 5) // 2) + (f - 5) % 2
@table(48)
def kd(f: Nat) -> Nat:
    return (0 if f < 2 else 3 if f == 2 else 1) if f < 5 else kd((f - 5) // 2) + (2 - (f - 5) % 2)
def eop(d: Nat, i: Nat, j: Nat, p: Real, q: Real) -> Real:
    return (3 - real(d) - i - j) * p - (real(i) + 1) * q / 2
@table(48, 34, 34)
def pc(f: Nat, i: Nat, j: Nat) -> Real:
    return (0 if nn(f) <= i + j else pc0(f, i, j) if f < 5 else eop(kd((f - 5) // 2), i, j, pc((f - 5) // 2, i, j), pc((f - 5) // 2, i + 1, j)) / 60.5 if (f - 5) % 2 == 0
        else ((real(j) + 1) * pc((f - 5) // 2, i, j + 1) + (0 if j == 0 else eop(kd((f - 5) // 2), i, j - 1, pc((f - 5) // 2, i, j - 1), pc((f - 5) // 2, i + 1, j - 1)))) / 8)
@table(34, 34)
def chs(a: Nat, i: Nat) -> Real:
    return choose(a + i, a)
def pq(f: Nat, t: Real, u: Real, a: Nat, b: Nat) -> Real:
    @table(nn(f))
    def up(j: Nat) -> Real:
        return chs(b, j) * u ** j
    return sum(sum(pc(f, a + i, b + j) * up(j) for j in range(nn(f) - (a + i) - b)) * (chs(a, i) * t ** i) for i in range(nn(f) - b - a))
def ptl(f: Nat, t: Real, u: Real, rt: Real, ru: Real) -> Real:
    n = nn(f)
    @table(4, n)
    def pw(k: Nat, j: Nat) -> Real:
        return (t if k == 0 else u if k == 1 else rt if k == 2 else ru) ** j
    @table(n, n)
    def row(i: Nat, b: Nat) -> Real:
        return sum(pc(f, i, b + j) * (chs(b, j) * pw(1, j)) for j in range(n - i - b))
    return sum(sum(0 if a + b < 3 else abs(sum(row(a + i, b) * (chs(a, i) * pw(0, i)) for i in range(n - b - a))) * pw(2, a) * pw(3, b) for a in range(n - b)) for b in range(n))
def pcf(f: Nat, k: Nat, t: Real, u: Real, rt: Real, ru: Real) -> Real:
    return (pq(f, t, u, 0, 0) if k == 0 else pq(f, t, u, 1, 0) if k == 1 else pq(f, t, u, 0, 1) if k == 2 else pq(f, t, u, 2, 0) if k == 3
        else pq(f, t, u, 1, 1) if k == 4 else pq(f, t, u, 0, 2) if k == 5 else ptl(f, t, u, rt, ru))
def tpol(k: Nat, q0: Real, q1: Real, q2: Real, q3: Real, q4: Real, q5: Real, q6: Real, a: Real, b: Real, aa: Real, ab: Real, bb: Real) -> Real:
    return terr(k, q0, q6) + tsm(k, q1, a) + tsm(k, q2, b) + tsm(k, q3, aa) + tsm(k, q4, ab) + tsm(k, q5, bb)
# Constants: 0-4 omega, 5 s, 6 o0, 7 o3, 8 g_inf, 9 C3, 10 mu, 11 flux, 12 Z.
def cn(i: Nat) -> Real: ...
def tgr(k: Nat, j: Nat, i: Nat, n: Nat) -> Real:
    return tvar(k, j, real(i) / n, (real(i) + 1) / n)
# Part 1. Pairs of mesh nodes, in integers. Lengths have the unit 2^-12 and values 2^-26. Signed numbers carry the offset OO.
def nO() -> Nat: ...
def nKb() -> Nat: ...
def nC() -> Nat: ...
def nr(a: Nat) -> Nat: ...
def nz(a: Nat) -> Nat: ...
def ns(a: Nat) -> Nat: ...
def nW(a: Nat) -> Nat: ...
def nh(a: Nat) -> Nat: ...
def nB(a: Nat) -> Nat: ...
def nRW(a: Nat) -> Nat: ...
def nRB(a: Nat) -> Nat: ...
def nE(a: Nat) -> Nat: ...
def nk(a: Nat) -> Nat: ...
def nu(a: Nat) -> Nat: ...
def nF(a: Nat) -> Nat: ...
def fo(a: Nat) -> Nat: ...
def fn(a: Nat) -> Nat: ...
def fn0(a: Nat) -> Nat: ...
def fmp(a: Nat) -> Nat: ...
def rd(a: Nat) -> Nat: ...
def tk(a: Nat) -> Nat: ...
def tl(a: Nat) -> Nat: ...
def tr(a: Nat) -> Nat: ...
def fnod(k: Nat, a: Nat) -> Nat: ...
def fcof(s: Nat, k: Nat, j: Nat) -> Nat: ...
def fidx(s: Nat, j: Nat) -> Nat: ...
def cnn(k: Nat, a: Nat) -> Nat: ...
OO = nO()
def sc12(v: Nat, n: Nat) -> Nat:
    return OO + (v - OO) * n // 4096 + 1 if OO <= v else OO - (OO - v) * n // 4096
def sc14(v: Nat, n: Nat) -> Nat:
    return OO + (v - OO) * n // 16384 + 1 if OO <= v else OO - (OO - v) * n // 16384
def sc16(v: Nat, n: Nat) -> Nat:
    return OO + (v - OO) * n // 65536 + 1 if OO <= v else OO - (OO - v) * n // 65536
def sc24(v: Nat, n: Nat) -> Nat:
    return OO + (v - OO) * n // 16777216 + 1 if OO <= v else OO - (OO - v) * n // 16777216
def mN(v: Nat, n: Nat) -> Nat:
    return v * n // 4096 + 1
def mU(v: Nat, n: Nat) -> Nat:
    return v * n // 65536 + 1
def mL(v: Nat, n: Nat) -> Nat:
    return v * n // 16777216 + 1
def mD(v: Nat, n: Nat) -> Nat:
    return v * n // 65536
def adf(x: Nat, y: Nat) -> Nat:
    return max(x, y) - min(x, y)
def sdf(x: Nat, y: Nat, p: Nat, q: Nat) -> Nat:
    return OO + q - p if y <= x else OO + p - q
def hyp(x: Nat, y: Nat) -> Nat:
    return max(256 * max(x, y) + 51 * min(x, y), 218 * max(x, y) + 145 * min(x, y)) // 256 + 1
@table(66000)
def rlo(i: Nat) -> Nat:
    return rd(i) if rd(i) * rd(i) * i <= 281474976710656 else 0
@table(66000)
def rhi(i: Nat) -> Nat:
    return rd(i) + 1 if 281474976710656 <= (rd(i) + 1) * (rd(i) + 1) * i else 16777216
def hor(p: Nat, v: Nat, t: Nat) -> Nat:
    return p + sc16(v, t) - OO
def sv(t: Nat, l: Nat, h: Nat, A: Nat, Bp: Nat, Bn: Nat, p0: Nat, p1: Nat, p2: Nat, p3: Nat) -> Nat:
    return mD(A + mD(mD(Bp, l), l), l) + OO - (mU(mU(mU(Bn, h), h), h) + hor(p0, hor(p1, hor(p2, p3, t), t), t))
def slk(t: Nat, Y0: Nat, Y1: Nat, A: Nat, Bp: Nat, Bn: Nat, p0: Nat, p1: Nat, p2: Nat, p3: Nat, R: Nat) -> Nat:
    i = Y0 + mD(Y1, t)
    return sv(t, rlo(i + 3), rhi(i), A, Bp, Bn, p0, p1, p2, p3) if mD(R, R) < i else 0
def curv(h: Nat, t: Nat, w: Nat, X: Nat, A: Nat, Bp: Nat, p2: Nat, p3: Nat) -> Nat:
    return mU(mU(mU(3 * A + 15 * mU(mU(Bp, w), w), w), X), X) + 8 * sc16(sc16(hor(2 * OO - p2, 4 * OO - 3 * p3, t if OO <= p3 else t + h), h), h) - 8 * OO
def erq(q: Nat, E2: Nat, E3: Nat, E4: Nat) -> Nat:
    return mU(mU(mU(mU(E4, q) + E3, q) + E2, q), q)
def ivl(h: Nat, t: Nat, g0: Nat, g1: Nat, Y0: Nat, Y1: Nat, A: Nat, Bp: Nat, Bn: Nat, p0: Nat, p1: Nat, p2: Nat, p3: Nat, R: Nat, T: Nat, E2: Nat, E3: Nat, E4: Nat) -> Nat:
    i = Y0 + mD(Y1, t)
    w = rhi(i)
    X = mU(mU(mU(Y1 + 1, h), w), w)
    return (0 if Y0 + mD(Y1, t + h) + 3 < mD(T, T) or 0 < min(g0, g1) and X <= 262144
        and erq(4294967296 // max(T, mD(i, rlo(i)) - R) + 1, E2, E3, E4) + curv(h, t, w, X, A, Bp, p2, p3) // 32 < min(g0, g1) else 1)
def bis(h: Nat, t: Nat, g0: Nat, g1: Nat, Y0: Nat, Y1: Nat, A: Nat, Bp: Nat, Bn: Nat, p0: Nat, p1: Nat, p2: Nat, p3: Nat, R: Nat, T: Nat, E2: Nat, E3: Nat, E4: Nat) -> Nat:
    g = slk(t + h // 2, Y0, Y1, A, Bp, Bn, p0, p1, p2, p3, R)
    return (0 if (ivl(h // 2, t, g0, g, Y0, Y1, A, Bp, Bn, p0, p1, p2, p3, R, T, E2, E3, E4) == 0 or bis(h // 2, t, g0, g, Y0, Y1, A, Bp, Bn, p0, p1, p2, p3, R, T, E2, E3, E4) == 0)
        and (ivl(h - h // 2, t + h // 2, g, g1, Y0, Y1, A, Bp, Bn, p0, p1, p2, p3, R, T, E2, E3, E4) == 0 or bis(h - h // 2, t + h // 2, g, g1, Y0, Y1, A, Bp, Bn, p0, p1, p2, p3, R, T, E2, E3, E4) == 0) else 1) if 1 < h else 1
def ring0(Y0: Nat, Y1: Nat, A: Nat, Bp: Nat, Bn: Nat, p0: Nat, p1: Nat, p2: Nat, p3: Nat, R: Nat, T: Nat, E2: Nat, E3: Nat, E4: Nat) -> Nat:
    g0 = slk(0, Y0, Y1, A, Bp, Bn, p0, p1, p2, p3, R)
    g1 = slk(65536, Y0, Y1, A, Bp, Bn, p0, p1, p2, p3, R)
    return 0 if 0 < T and (ivl(65536, 0, g0, g1, Y0, Y1, A, Bp, Bn, p0, p1, p2, p3, R, T, E2, E3, E4) == 0 or bis(65536, 0, g0, g1, Y0, Y1, A, Bp, Bn, p0, p1, p2, p3, R, T, E2, E3, E4) == 0) else 1
def pNB(a: Nat, b: Nat, N: Nat) -> Nat:
    nh_a = nh(a)
    nh_b = nh(b)
    nr_a = nr(a)
    nr_b = nr(b)
    nz_a = nz(a)
    nz_b = nz(b)
    dz = adf(nz_a, nz_b) * N
    return (sc24(sc24(sc12(sdf(nr_a, nr_b, nh_a, nh_b), N), (nr_a + nr_b) * N), adf(nr_a, nr_b) * N)
        + sc24(sc12(sc12(sdf(nz_a, nz_b, nB(a), nB(b)), N), N), dz) + sc24(sc24(sc12(nh_a + nh_b - OO, N), dz), dz))
def pair3(a: Nat, b: Nat, N: Nat, p0: Nat, p1: Nat, p2: Nat, p3: Nat) -> Nat:
    nh_a = nh(a)
    nh_b = nh(b)
    nr_a = nr(a)
    nr_b = nr(b)
    ns_a = ns(a)
    ns_b = ns(b)
    nz_a = nz(a)
    nz_b = nz(b)
    D = adf(nr_a, nr_b) * adf(nr_a, nr_b) + adf(nz_a, nz_b) * adf(nz_a, nz_b)
    r = ns_a + ns_b
    W = nW(a) + nW(b)
    B = pNB(a, b, N)
    s = hyp(ns_a * N, ns_b * N)
    S = mL(ns_a * ns_a + ns_b * ns_b, N * N)
    h = mN(adf(nh_a + nh_b, 2 * OO), N)
    return (0 if 0 < N and 2 * OO <= W + nh_a + nh_b and (25 * r * r <= D or ring0(65536, 0, 4096 * (nk(a) + nk(b)) // (5 * r), 0, 0, p0, p1, p2, p3, 0, 65536, 0, 0, 0) == 0)
        and ring0(D * N * N // 4294967296, 4 * nr_a * nr_b * N * N // 4294967296, (W + nh_a + nh_b - 2 * OO) * N // 4096, 3 * OO - B, B - 3 * OO, p0, p1, p2, p3, 2 * r * N // 256 + 1, 3 * r * N // 256,
            mN(mN(nE(a) + nE(b), N), N) + mL(mN(hyp(nRW(a), nRW(b)), N), s), mL(mN(W, N) + 3 * h, S) + 2 * mL(mN(mN(hyp(nRB(a), nRB(b)), N), N), s),
            3 * mL(mL(mN(adf(nh_a, nh_b), N), (nr_a + nr_b) * N) + mN(mN(adf(nB(a), nB(b)), N), N) + 2 * mL(h, r * N), S)) == 0 else 1)
def pair2(a: Nat, b: Nat, p0: Nat, p1: Nat, p2: Nat, p3: Nat) -> Nat:
    return pair3(a, b, 16777216 // max(hyp(nr(a) + nr(b), adf(nz(a), nz(b))), 2 * (ns(a) + ns(b))), p0, p1, p2, p3)
# The proof works for any table ff. It is rebuilt here from Chebyshev coefficients, only to keep data.npz small.
@table(2, 32 * nKb(), 16)
def fchb(s: Nat, a: Nat, n: Nat) -> Nat:
    return 536870912 if n == 0 else fnod(s, a) if n == 1 else 1073741824 + fnod(s, a) * fchb(s, a, n - 1) // 134217728 - (2 * fnod(s, a) + 2 * fchb(s, a, n - 1) + fchb(s, a, n - 2))
@table(32 * nKb(), fn0(0))
def fbas(a: Nat, j: Nat) -> Nat:
    return 536870912 + fchb(0, a, fidx(0, j)) * fchb(1, a, fidx(1, j)) // 268435456 - (fchb(0, a, fidx(0, j)) + fchb(1, a, fidx(1, j)))
def fpar(s: Nat, a: Nat, k: Nat) -> Nat:
    return sum(fbas(a, j) * fcof(s, k, j) for j in range(fn0(fidx(2, k)))) // 2147483648 * fnod(2 + fidx(2, k), a)
def ff0(a: Nat, k: Nat) -> Nat:
    return 32896 if k == 1000 else (fpar(0, a, k) + 65793 * fidx(3, k) - fpar(1, a, k)) // (2 * fidx(3, k))
@table(2176 * nKb())
def fpk(i: Nat) -> Nat:
    return sum(ff0(i // 68, fmp(4 * (i % 68) + j)) * 65536 ** j for j in range(4))
def funp(x: Nat, j: Nat) -> Nat:
    return x % 65536 if j == 0 else x // 65536 % 65536 if j == 1 else x // 4294967296 % 65536 if j == 2 else x // 281474976710656
def ff(a: Nat, k: Nat) -> Nat:
    return funp(fpk(68 * a + k // 4), k % 4)
def fd4(x: Nat, y: Nat) -> Nat:
    return (x % 65536) * (y % 65536) + (x // 65536 % 65536) * (y // 65536 % 65536) + (x // 4294967296 % 65536) * (y // 4294967296 % 65536) + (x // 281474976710656) * (y // 281474976710656)
@table(32 * nKb(), 4)
def fsum(a: Nat, m: Nat) -> Nat:
    return sum(32896 * ff(a, fo(m) + k) for k in range(fn(m)))
def dotp(a: Nat, b: Nat, m: Nat) -> Nat:
    o = fo(m)
    return sum(ff(a, o + k) * ff(b, o + k) for k in range(fn(m))) + 1082146816 * fn(m)
def pair1(a: Nat, b: Nat, x0: Nat, x1: Nat, x2: Nat, x3: Nat, y0: Nat, y1: Nat, y2: Nat, y3: Nat) -> Nat:
    c = nF(a) * nF(b)
    return pair2(a, b, sc14(OO + (x0 + x1 + x2 + x3) - (y0 + y1 + y2 + y3), c) + nu(a) + nu(b) - 2 * OO, sc14(OO + (2 * y1 + 8 * y2 + 18 * y3) - (2 * x1 + 8 * x2 + 18 * x3), c),
        sc14(OO + (8 * x2 + 48 * x3) - (8 * y2 + 48 * y3), c), sc14(OO + 32 * y3 - 32 * x3, c))
def pair0(a: Nat, b: Nat) -> Nat:
    return pair1(a, b, dotp(a, b, 0), dotp(a, b, 1), dotp(a, b, 2), dotp(a, b, 3), fsum(a, 0) + fsum(b, 0), fsum(a, 1) + fsum(b, 1), fsum(a, 2) + fsum(b, 2), fsum(a, 3) + fsum(b, 3))
# The same tests with the data of both nodes as arguments, and the sum of pair0 over four rows, written out for speed.
def pNBv(nr_a: Nat, nz_a: Nat, nh_a: Nat, nB_a: Nat, nr_b: Nat, nz_b: Nat, nh_b: Nat, nB_b: Nat, N: Nat) -> Nat:
    dz = adf(nz_a, nz_b) * N
    return (sc24(sc24(sc12(sdf(nr_a, nr_b, nh_a, nh_b), N), (nr_a + nr_b) * N), adf(nr_a, nr_b) * N)
        + sc24(sc12(sc12(sdf(nz_a, nz_b, nB_a, nB_b), N), N), dz) + sc24(sc24(sc12(nh_a + nh_b - OO, N), dz), dz))
def pair3v(nr_a: Nat, nz_a: Nat, ns_a: Nat, nW_a: Nat, nh_a: Nat, nB_a: Nat, nRW_a: Nat, nRB_a: Nat, nE_a: Nat, nk_a: Nat, nr_b: Nat, nz_b: Nat, ns_b: Nat, nW_b: Nat, nh_b: Nat, nB_b: Nat, nRW_b: Nat, nRB_b: Nat, nE_b: Nat, nk_b: Nat, N: Nat, p0: Nat, p1: Nat, p2: Nat, p3: Nat) -> Nat:
    D = adf(nr_a, nr_b) * adf(nr_a, nr_b) + adf(nz_a, nz_b) * adf(nz_a, nz_b)
    r = ns_a + ns_b
    W = nW_a + nW_b
    B = pNBv(nr_a, nz_a, nh_a, nB_a, nr_b, nz_b, nh_b, nB_b, N)
    s = hyp(ns_a * N, ns_b * N)
    S = mL(ns_a * ns_a + ns_b * ns_b, N * N)
    h = mN(adf(nh_a + nh_b, 2 * OO), N)
    return (0 if 0 < N and 2 * OO <= W + nh_a + nh_b and (25 * r * r <= D or ring0(65536, 0, 4096 * (nk_a + nk_b) // (5 * r), 0, 0, p0, p1, p2, p3, 0, 65536, 0, 0, 0) == 0)
        and ring0(D * N * N // 4294967296, 4 * nr_a * nr_b * N * N // 4294967296, (W + nh_a + nh_b - 2 * OO) * N // 4096, 3 * OO - B, B - 3 * OO, p0, p1, p2, p3, 2 * r * N // 256 + 1, 3 * r * N // 256,
            mN(mN(nE_a + nE_b, N), N) + mL(mN(hyp(nRW_a, nRW_b), N), s), mL(mN(W, N) + 3 * h, S) + 2 * mL(mN(mN(hyp(nRB_a, nRB_b), N), N), s),
            3 * mL(mL(mN(adf(nh_a, nh_b), N), (nr_a + nr_b) * N) + mN(mN(adf(nB_a, nB_b), N), N) + 2 * mL(h, r * N), S)) == 0 else 1)
def pair2v(nr_a: Nat, nz_a: Nat, ns_a: Nat, nW_a: Nat, nh_a: Nat, nB_a: Nat, nRW_a: Nat, nRB_a: Nat, nE_a: Nat, nk_a: Nat, nr_b: Nat, nz_b: Nat, ns_b: Nat, nW_b: Nat, nh_b: Nat, nB_b: Nat, nRW_b: Nat, nRB_b: Nat, nE_b: Nat, nk_b: Nat, p0: Nat, p1: Nat, p2: Nat, p3: Nat) -> Nat:
    return pair3v(nr_a, nz_a, ns_a, nW_a, nh_a, nB_a, nRW_a, nRB_a, nE_a, nk_a, nr_b, nz_b, ns_b, nW_b, nh_b, nB_b, nRW_b, nRB_b, nE_b, nk_b, 16777216 // max(hyp(nr_a + nr_b, adf(nz_a, nz_b)), 2 * (ns_a + ns_b)), p0, p1, p2, p3)
def pair1v(nr_a: Nat, nz_a: Nat, ns_a: Nat, nW_a: Nat, nh_a: Nat, nB_a: Nat, nRW_a: Nat, nRB_a: Nat, nE_a: Nat, nk_a: Nat, nu_a: Nat, nF_a: Nat, nr_b: Nat, nz_b: Nat, ns_b: Nat, nW_b: Nat, nh_b: Nat, nB_b: Nat, nRW_b: Nat, nRB_b: Nat, nE_b: Nat, nk_b: Nat, nu_b: Nat, nF_b: Nat, x0: Nat, x1: Nat, x2: Nat, x3: Nat, y0: Nat, y1: Nat, y2: Nat, y3: Nat) -> Nat:
    c = nF_a * nF_b
    return pair2v(nr_a, nz_a, ns_a, nW_a, nh_a, nB_a, nRW_a, nRB_a, nE_a, nk_a, nr_b, nz_b, ns_b, nW_b, nh_b, nB_b, nRW_b, nRB_b, nE_b, nk_b, sc14(OO + (x0 + x1 + x2 + x3) - (y0 + y1 + y2 + y3), c) + nu_a + nu_b - 2 * OO, sc14(OO + (2 * y1 + 8 * y2 + 18 * y3) - (2 * x1 + 8 * x2 + 18 * x3), c),
        sc14(OO + (8 * x2 + 48 * x3) - (8 * y2 + 48 * y3), c), sc14(OO + 32 * y3 - 32 * x3, c))
def prow(a: Nat, n: Nat) -> Nat:
    fw0_0 = fpk(68 * (a + 0) + 0)
    fw0_1 = fpk(68 * (a + 0) + 1)
    fw0_2 = fpk(68 * (a + 0) + 2)
    fw0_3 = fpk(68 * (a + 0) + 3)
    fw0_4 = fpk(68 * (a + 0) + 4)
    fw0_5 = fpk(68 * (a + 0) + 5)
    … (61 more lines like those above)
    fw0_67 = fpk(68 * (a + 0) + 67)
    fy0_0 = fsum(a + 0, 0)
    fy0_1 = fsum(a + 0, 1)
    fy0_2 = fsum(a + 0, 2)
    fy0_3 = fsum(a + 0, 3)
    nr_0 = nr(a + 0)
    nz_0 = nz(a + 0)
    ns_0 = ns(a + 0)
    nW_0 = nW(a + 0)
    nh_0 = nh(a + 0)
    nB_0 = nB(a + 0)
    nRW_0 = nRW(a + 0)
    nRB_0 = nRB(a + 0)
    nE_0 = nE(a + 0)
    nk_0 = nk(a + 0)
    nu_0 = nu(a + 0)
    nF_0 = nF(a + 0)
    fw1_0 = fpk(68 * (a + 1) + 0)
    fw1_1 = fpk(68 * (a + 1) + 1)
    fw1_2 = fpk(68 * (a + 1) + 2)
    … (68 more lines like those above)
    fy1_3 = fsum(a + 1, 3)
    nr_1 = nr(a + 1)
    nz_1 = nz(a + 1)
    ns_1 = ns(… (the rest is unrolled code or a table)
def tree(n: Nat, t: Nat, x0: Nat, x1: Nat, y0: Nat, y1: Nat) -> Nat:
    return (1 if n == 0 else (0 if nr(cnn(0, t)) == x0 and nr(cnn(3, t)) == x1 and nz(cnn(0, t)) == y0 and nz(cnn(3, t)) == y1 else 1) if t < nC()
        else (0 if 2684354560000 < x0 * x0 + max(y0 - tk(0), tk(0) - y1) * max(y0 - tk(0), tk(0) - y1) else 1) if tk(t) == 0
        else tree(n - 1, tl(t), x0, (x0 + x1) // 2, y0, y1) + tree(n - 1, tr(t), (x0 + x1) // 2, x1, y0, y1) if tk(t) == 1
        else tree(n - 1, tl(t), x0, x1, y0, (y0 + y1) // 2) + tree(n - 1, tr(t), x0, x1, (y0 + y1) // 2, y1))
def xr(a: Nat) -> Real:
    return real(nr(a)) / 4096
def xz(a: Nat) -> Real:
    return real(nz(a)) / 4096 - 400
def vBr(a: Nat) -> Real:
    return 2 * (real(nh(a)) - OO) * xr(a)
def vBz(a: Nat) -> Real:
    return real(nB(a)) - OO
def vf(a: Nat, m: Nat, k: Nat) -> Real:
    return nF(a) * (real(ff(a, fo(m) + k)) - 32896) / 128
@table(32 * nKb())
def vg(a: Nat) -> Real:
    return 9 * (real(nu(a)) - OO) - 0.5 * sum(sum(vf(a, m, k) ** 2 for k in range(fn(m))) for m in range(4))
def tcor(k: Nat, a0: Real, a1: Real, a2: Real, a4: Real) -> Real:
    return a0 - a1 - a2 + a4 if k == 0 else a0 + a1 - a2 - a4 if k == 1 else a0 - a1 + a2 - a4 if k == 2 else a0 + a1 + a2 + a4
def tlow(k: Nat, a0: Real, a1: Real, a2: Real, a3: Real, a4: Real, a5: Real, a6: Real) -> Real:
    return 67108864 * (tcor(k, a0, a1, a2, a4) + (min(a3, 0) + min(a5, 0) - a6))
def thig(k: Nat, a0: Real, a1: Real, a2: Real, a3: Real, a4: Real, a5: Real, a6: Real) -> Real:
    return 67108864 * (tcor(k, a0, a1, a2, a4) + (max(a3, 0) + max(a5, 0) + a6))
assert real(tk(0)) == 1638400 and tree(tl(0), tr(0), 0, tk(1), 0, 2 * tk(0)) == 0 and tk(0) <= tk(1)
assert all(cnn(k, c) < 32 * nKb() and nr(cnn(k, c)) == nr(cnn(3 * (k % 2), c)) and nz(cnn(k, c)) == nz(cnn(3 * (k // 2), c)) and ns(cnn(k, c)) == ns(cnn(0, c)) and 0 < ns(cnn(0, c))
    and (xr(cnn(k, c)) - sum(xr(cnn(j, c)) for j in range(4)) / 4) ** 2 + (xz(cnn(k, c)) - sum(xz(cnn(j, c)) for j in range(4)) / 4) ** 2 <= (real(ns(cnn(0, c))) / 4096) ** 2
    and all((nW(cnn(k, c)) - sum(real(nW(cnn(j, c))) for j in range(4)) / 4) ** 2 <= real(nRW(cnn(l, c))) ** 2
        and (vBr(cnn(k, c)) - sum(vBr(cnn(j, c)) for j in range(4)) / 4) ** 2 + (vBz(cnn(k, c)) - sum(vBz(cnn(j, c)) for j in range(4)) / 4) ** 2 <= real(nRB(cnn(l, c))) ** 2 for l in range(4))
    for c in range(nC()) for k in range(4))
assert fo(0) == 4 * 0 and fn(0) == 4 * 27 and fo(1) == 4 * 27 and fn(1) == 4 * 20 and fo(2) == 4 * 47 and fn(2) == 4 * 14 and fo(3) == 4 * 61 and fn(3) == 4 * 7 and all(prow(32 * A + 4 * j, 32 * A + 32) == 0 for A in range(nKb()) for j in range(8))
# Part 2. Taylor models of the fields. G: all of space, E: outside radius 50, H: the far pair kernel, P: mesh cells, T: the tube around the axis, F: finite elements.
def gs(i: Nat) -> Nat: ...
def eL() -> Nat: ...
def eN() -> Nat: ...
def gr(i: Nat) -> Real: ...
def gz(i: Nat) -> Real: ...
@table((gs(0) + 1) * (gs(1) + 1), 7)
def tG0(c: Nat, k: Nat) -> Real:
    return tgr(k, 1, c // (gs(1) + 1), (gs(0) + 1))
def tG1(c: Nat, k: Nat) -> Real:
    return tgr(k, 2, c % (gs(1) + 1), (gs(1) + 1))
def tG2(c: Nat, k: Nat) -> Real:
    return tsm(k, 2, tG1(c, k))
def tG3(c: Nat, k: Nat) -> Real:
    return tcs(k, 1)
@table((gs(0) + 1) * (gs(1) + 1), 7)
def tG4(c: Nat, k: Nat) -> Real:
    return tsub(k, tG2(c, k), tG3(c, k))
@table((gs(0) + 1) * (gs(1) + 1), 7)
def tG5(c: Nat, k: Nat) -> Real:
    return tmul(k, tG4(c, 0), tG4(c, 1), tG4(c, 2), tG4(c, 3), tG4(c, 4), tG4(c, 5), tG4(c, 6), tG4(c, 0), tG4(c, 1), tG4(c, 2), tG4(c, 3), tG4(c, 4), tG4(c, 5), tG4(c, 6))
@table((gs(0) + 1) * (gs(1) + 1), 7)
def tG6(c: Nat, k: Nat) -> Real:
    return tG3(c, k) + tG5(c, k)
def tG7(c: Nat, k: Nat) -> Real:
    return tsm(k, 8, tG0(c, k))
def tG8(c: Nat, k: Nat) -> Real:
    return tcs(k, 0)
@table((gs(0) + 1) * (gs(1) + 1), 7)
def tG9(c: Nat, k: Nat) -> Real:
    return tG8(c, k) + tG7(c, k)
@table((gs(0) + 1) * (gs(1) + 1), 7)
def tG10(c: Nat, k: Nat) -> Real:
    return tsub(k, tG3(c, k), tG0(c, k))
@table((gs(0) + 1) * (gs(1) + 1), 7)
def tG11(c: Nat, k: Nat) -> Real:
    return tmul(k, tG10(c, 0), tG10(c, 1), tG10(c, 2), tG10(c, 3), tG10(c, 4), tG10(c, 5), tG10(c, 6), tG6(c, 0), tG6(c, 1), tG6(c, 2), tG6(c, 3), tG6(c, 4), tG6(c, 5), tG6(c, 6))
@table((gs(0) + 1) * (gs(1) + 1), 7)
def tG12(c: Nat, k: Nat) -> Real:
    return tsub(k, tG3(c, k), tG5(c, k))
@table((gs(0) + 1) * (gs(1) + 1), 7)
def tG13(c: Nat, k: Nat) -> Real:
    return tmul(k, tG9(c, 0), tG9(c, 1), tG9(c, 2), tG9(c, 3), tG9(c, 4), tG9(c, 5), tG9(c, 6), tG12(c, 0), tG12(c, 1), tG12(c, 2), tG12(c, 3), tG12(c, 4), tG12(c, 5), tG12(c, 6))
@table((gs(0) + 1) * (gs(1) + 1), 7)
def tG14(c: Nat, k: Nat) -> Real:
    return tsm(k, 2, tG4(c, k))
@table((gs(0) + 1) * (gs(1) + 1), 7)
def tG15(c: Nat, k: Nat) -> Real:
    return tmul(k, tG9(c, 0), tG9(c, 1), tG9(c, 2), tG9(c, 3), tG9(c, 4), tG9(c, 5), tG9(c, 6), tG14(c, 0), tG14(c, 1), tG14(c, 2), tG14(c, 3), tG14(c, 4), tG14(c, 5), tG14(c, 6))
@table((gs(0) + 1) * (gs(1) + 1), 7)
def tG16(c: Nat, k: Nat) -> Real:
    return tmul(k, tG9(c, 0), tG9(c, 1), tG9(c, 2), tG9(c, 3), tG9(c, 4), tG9(c, 5), tG9(c, 6), tG6(c, 0), tG6(c, 1), tG6(c, 2), tG6(c, 3), tG6(c, 4), tG6(c, 5), tG6(c, 6))
@table((gs(0) + 1) * (gs(1) + 1), 7)
def tG17(c: Nat, k: Nat) -> Real:
    return tmul(k, tG13(c, 0), tG13(c, 1), tG13(c, 2), tG13(c, 3), tG13(c, 4), tG13(c, 5), tG13(c, 6), tG13(c, 0), tG13(c, 1), tG13(c, 2), tG13(c, 3), tG13(c, 4), tG13(c, 5), tG13(c, 6))
def tG18(c: Nat, k: Nat) -> Real:
    return tcs(k, 0.3)
def tG19(c: Nat, k: Nat) -> Real:
    return tmul(k, tG18(c, 0), tG18(c, 1), tG18(c, 2), tG18(c, 3), tG18(c, 4), tG18(c, 5), tG18(c, 6), tG11(c, 0), tG11(c, 1), tG11(c, 2), tG11(c, 3), tG11(c, 4), tG11(c, 5), tG11(c, 6))
def tG20(c: Nat, k: Nat) -> Real:
    return tG15(c, k) + tG19(c, k)
@table((gs(0) + 1) * (gs(1) + 1), 7)
def tG21(c: Nat, k: Nat) -> Real:
    return tsm(k, 1 / 8, tG20(c, k))
def tG22(c: Nat, k: Nat) -> Real:
    return tsm(k, 4 / 121, tG17(c, k))
@table((gs(0) + 1) * (gs(1) + 1), 7)
def tG23(c: Nat, k: Nat) -> Real:
    return tmul(k, tG11(c, 0), tG11(c, 1), tG11(c, 2), tG11(c, 3), tG11(c, 4), tG11(c, 5), tG11(c, 6), tG11(c, 0), tG11(c, 1), tG11(c, 2), tG11(c, 3), tG11(c, 4), tG11(c, 5), tG11(c, 6))
def tG24(c: Nat, k: Nat) -> Real:
    return tmul(k, tG3(c, 0), tG3(c, 1), tG3(c, 2), tG3(c, 3), tG3(c, 4), tG3(c, 5), tG3(c, 6), tG23(c, 0), tG23(c, 1), tG23(c, 2), tG23(c, 3), tG23(c, 4), tG23(c, 5), tG23(c, 6))
def tG25(c: Nat, k: Nat) -> Real:
    return tG24(c, k) + tG22(c, k)
def tG26(c: Nat, k: Nat) -> Real:
    return tmul(k, tG21(c, 0), tG21(c, 1), tG21(c, 2), tG21(c, 3), tG21(c, 4), tG21(c, 5), tG21(c, 6), tG21(c, 0), tG21(c, 1), tG21(c, 2), tG21(c, 3), tG21(c, 4), tG21(c, 5), tG21(c, 6))
@table((gs(0) + 1) * (gs(1) + 1), 7)
def tG27(c: Nat, k: Nat) -> Real:
    return tG25(c, k) + tG26(c, k)
def tG28(c: Nat, k: Nat) -> Real:
    return tcen(k, tG27(c, k))
def tG29(c: Nat, k: Nat) -> Real:
    return tmul(k, tG28(c, 0), tG28(c, 1), tG28(c, 2), tG28(c, 3), tG28(c, 4), tG28(c, 5), tG28(c, 6), tG28(c, 0), tG28(c, 1), tG28(c, 2), tG28(c, 3), tG28(c, 4), tG28(c, 5), tG28(c, 6))
@table((gs(0) + 1) * (gs(1) + 1), 7)
def tG30(c: Nat, k: Nat) -> Real:
    return trs(k, tG27(c, 0), trad(tG27(c, 1), tG27(c, 2), tG27(c, 3), tG27(c, 4), tG27(c, 5), tG27(c, 6)), tG28(c, k), tG29(c, k))
def tG31(c: Nat, k: Nat) -> Real:
    return tmul(k, tG30(c, 0), tG30(c, 1), tG30(c, 2), tG30(c, 3), tG30(c, 4), tG30(c, 5), tG30(c, 6), tG11(c, 0), tG11(c, 1), tG11(c, 2), tG11(c, 3), tG11(c, 4), tG11(c, 5), tG11(c, 6))
def tG32(c: Nat, k: Nat) -> Real:
    return tcs(k, 1 / 2)
@table((gs(0) + 1) * (gs(1) + 1), 7)
def tG33(c: Nat, k: Nat) -> Real:
    return tsub(k, tG31(c, k), tG32(c, k))
@table((gs(0) + 1) * (gs(1) + 1), 7)
def tG34(c: Nat, k: Nat) -> Real:
    return tmul(k, tG21(c, 0), tG21(c, 1), tG21(c, 2), tG21(c, 3), tG21(c, 4), tG21(c, 5), tG21(c, 6), tG30(c, 0), tG30(c, 1), tG30(c, 2), tG30(c, 3), tG30(c, 4), tG30(c, 5), tG30(c, 6))
def tG35(c: Nat, k: Nat) -> Real:
    return tcen(k, tG33(c, k))
def tG36(c: Nat, k: Nat) -> Real:
    return tcen(k, tG34(c, k))
@table((gs(0) + 1) * (gs(1) + 1), 7)
def tG37(c: Nat, k: Nat) -> Real:
    return tmul(k, tG35(c, 0), tG35(c, 1), tG35(c, 2), tG35(c, 3), tG35(c, 4), tG35(c, 5), tG35(c, 6), tG35(c, 0), tG35(c, 1), tG35(c, 2), tG35(c, 3), tG35(c, 4), tG35(c, 5), tG35(c, 6))
@table((gs(0) + 1) * (gs(1) + 1), 7)
def tG38(c: Nat, k: Nat) -> Real:
    return tmul(k, tG35(c, 0), tG35(c, 1), tG35(c, 2), tG35(c, 3), tG35(c, 4), tG35(c, 5), tG35(c, 6), tG36(c, 0), tG36(c, 1), tG36(c, 2), tG36(c, 3), tG36(c, 4), tG36(c, 5), tG36(c, 6))
@table((gs(0) + 1) * (gs(1) + 1), 7)
def tG39(c: Nat, k: Nat) -> Real:
    return tmul(k, tG36(c, 0), tG36(c, 1), tG36(c, 2), tG36(c, 3), tG36(c, 4), tG36(c, 5), tG36(c, 6), tG36(c, 0), tG36(c, 1), tG36(c, 2), tG36(c, 3), tG36(c, 4), tG36(c, 5), tG36(c, 6))
def tG40(c: Nat, k: Nat) -> Real:
    return tsm(k, cn(1), tG15(c, k))
def tG41(c: Nat, k: Nat) -> Real:
    return tcs(k, cn(0))
# Left out here: 35 repetitive lines, which define tG42, tG43, tG44, tG45, tG46, tG47, tG48, tG49, tG50, tG51, tG52, tG53 and more.

def tG56(c: Nat, k: Nat) -> Real:
    return tpos(k, tG55(c, 0), trad(tG55(c, 1), tG55(c, 2), tG55(c, 3), tG55(c, 4), tG55(c, 5), tG55(c, 6)), tG55(c, k))
def tG57(c: Nat, k: Nat) -> Real:
    return tsm(k, cn(4), tG56(c, k))
def tG58(c: Nat, k: Nat) -> Real:
    return tmul(k, tG49(c, 0), tG49(c, 1), tG49(c, 2), tG49(c, 3), tG49(c, 4), tG49(c, 5), tG49(c, 6), tG11(c, 0), tG11(c, 1), tG11(c, 2), tG11(c, 3), tG11(c, 4), tG11(c, 5), tG11(c, 6))
@table((gs(0) + 1) * (gs(1) + 1), 7)
def tG59(c: Nat, k: Nat) -> Real:
    return tG58(c, k) + tG57(c, k)
def tG60(c: Nat, k: Nat) -> Real:
    return tsm(k, cn(7), tG51(c, k))
def tG61(c: Nat, k: Nat) -> Real:
    return tcs(k, cn(6))
def tG62(c: Nat, k: Nat) -> Real:
    return tmul(k, tG61(c, 0), tG61(c, 1), tG61(c, 2), tG61(c, 3), tG61(c, 4), tG61(c, 5), tG61(c, 6), tG53(c, 0), tG53(c, 1), tG53(c, 2), tG53(c, 3), tG53(c, 4), tG53(c, 5), tG53(c, 6))
@table((gs(0) + 1) * (gs(1) + 1), 7)
def tG63(c: Nat, k: Nat) -> Real:
    return tG62(c, k) + tG60(c, k)
def tG64(c: Nat, k: Nat) -> Real:
    return tsm(k, 0.118 * cn(5), tG51(c, k))
@table((gs(0) + 1) * (gs(1) + 1), 7)
def tG65(c: Nat, k: Nat) -> Real:
    return tG63(c, k) + tG64(c, k)
@table((gs(0) + 1) * (gs(1) + 1), 7)
def tG66(c: Nat, k: Nat) -> Real:
    return tsm(k, 3 * (0.118 * cn(5)), tG16(c, k))
@table((gs(0) + 1) * (gs(1) + 1), 7)
def tG67(c: Nat, k: Nat) -> Real:
    return pcf(0, k, tG33(c, 0), tG34(c, 0), trad(tG33(c, 1), tG33(c, 2), tG33(c, 3), tG33(c, 4), tG33(c, 5), tG33(c, 6)), trad(tG34(c, 1), tG34(c, 2), tG34(c, 3), tG34(c, 4), tG34(c, 5), tG34(c, 6)))
@table((gs(0) + 1) * (gs(1) + 1), 7)
def tG68(c: Nat, k: Nat) -> Real:
    return tpol(k, tG67(c, 0), tG67(c, 1), tG67(c, 2), tG67(c, 3), tG67(c, 4), tG67(c, 5), tG67(c, 6), tG35(c, k), tG36(c, k), tG37(c, k), tG38(c, k), tG39(c, k))
# Left out here: 59 repetitive lines, which define tG69, tG70, tG71, tG72, tG73, tG74, tG75, tG76, tG77, tG78, tG79, tG80 and more.

def tG91(c: Nat, k: Nat) -> Real:
    return tcs(k, -2.683)
# Left out here: 172 repetitive lines, which define tG92, tG93, tG94, tG95, tG96, tG97, tG98, tG99, tG100, tG101, tG102, tG103 and more.

def tG158(c: Nat, k: Nat) -> Real:
    return tsub(k, tG71(c, k), tG157(c, k))
# Left out here: 30 repetitive lines, which define tG159, tG160, tG161, tG162, tG163, tG164, tG165, tG166, tG167, tG168, tG169, tG170 and more.

assert all(trad(tG27(c, 1), tG27(c, 2), tG27(c, 3), tG27(c, 4), tG27(c, 5), tG27(c, 6)) < 0.61 * tG27(c, 0)
    and trad(tG71(c, 1), tG71(c, 2), tG71(c, 3), tG71(c, 4), tG71(c, 5), tG71(c, 6)) < tG71(c, 0)
    and trad(tG73(c, 1), tG73(c, 2), tG73(c, 3), tG73(c, 4), tG73(c, 5), tG73(c, 6)) < tG73(c, 0)
    and trad(tG83(c, 1), tG83(c, 2), tG83(c, 3), tG83(c, 4), tG83(c, 5), tG83(c, 6)) < tG83(c, 0)
    and trad(tG142(c, 1), tG142(c, 2), tG142(c, 3), tG142(c, 4), tG142(c, 5), tG142(c, 6)) < tG142(c, 0)
    and trad(tG143(c, 1), tG143(c, 2), tG143(c, 3), tG143(c, 4), tG143(c, 5), tG143(c, 6)) < tG143(c, 0)
    and trad(tG146(c, 1), tG146(c, 2), tG146(c, 3), tG146(c, 4), tG146(c, 5), tG146(c, 6)) < tG146(c, 0)
    and trad(tG155(c, 1), tG155(c, 2), tG155(c, 3), tG155(c, 4), tG155(c, 5), tG155(c, 6)) < tG155(c, 0)
    and trad(tG156(c, 1), tG156(c, 2), tG156(c, 3), tG156(c, 4), tG156(c, 5), tG156(c, 6)) < tG156(c, 0)
    and trad(tG163(c, 1), tG163(c, 2), tG163(c, 3), tG163(c, 4), tG163(c, 5), tG163(c, 6)) < tG163(c, 0)
    and trad(tG171(c, 1), tG171(c, 2), tG171(c, 3), tG171(c, 4), tG171(c, 5), tG171(c, 6)) < tG171(c, 0) for c in range((gs(0) + 1) * (gs(1) + 1)))
@table((gs(2) + 1) * (gs(3) + 1), 7)
def tE0(c: Nat, k: Nat) -> Real:
    return tgr(k, 1, c // (gs(3) + 1), (gs(2) + 1))
def tE1(c: Nat, k: Nat) -> Real:
    return tgr(k, 2, c % (gs(3) + 1), (gs(3) + 1))
def tE2(c: Nat, k: Nat) -> Real:
    return tsm(k, 2, tE1(c, k))
def tE3(c: Nat, k: Nat) -> Real:
    return tcs(k, 1)
@table((gs(2) + 1) * (gs(3) + 1), 7)
def tE4(c: Nat, k: Nat) -> Real:
    return tsub(k, tE2(c, k), tE3(c, k))
@table((gs(2) + 1) * (gs(3) + 1), 7)
def tE5(c: Nat, k: Nat) -> Real:
    return tmul(k, tE4(c, 0), tE4(c, 1), tE4(c, 2), tE4(c, 3), tE4(c, 4), tE4(c, 5), tE4(c, 6), tE4(c, 0), tE4(c, 1), tE4(c, 2), tE4(c, 3), tE4(c, 4), tE4(c, 5), tE4(c, 6))
@table((gs(2) + 1) * (gs(3) + 1), 7)
def tE6(c: Nat, k: Nat) -> Real:
    return tE3(c, k) + tE5(c, k)
def tE7(c: Nat, k: Nat) -> Real:
    return tsm(k, 10, tE0(c, k))
def tE8(c: Nat, k: Nat) -> Real:
    return tcs(k, 50)
@table((gs(2) + 1) * (gs(3) + 1), 7)
def tE9(c: Nat, k: Nat) -> Real:
    return tE8(c, k) + tE7(c, k)
@table((gs(2) + 1) * (gs(3) + 1), 7)
def tE10(c: Nat, k: Nat) -> Real:
    return tsub(k, tE3(c, k), tE0(c, k))
@table((gs(2) + 1) * (gs(3) + 1), 7)
def tE11(c: Nat, k: Nat) -> Real:
    return tmul(k, tE10(c, 0), tE10(c, 1), tE10(c, 2), tE10(c, 3), tE10(c, 4), tE10(c, 5), tE10(c, 6), tE6(c, 0), tE6(c, 1), tE6(c, 2), tE6(c, 3), tE6(c, 4), tE6(c, 5), tE6(c, 6))
@table((gs(2) + 1) * (gs(3) + 1), 7)
def tE12(c: Nat, k: Nat) -> Real:
    return tsub(k, tE3(c, k), tE5(c, k))
@table((gs(2) + 1) * (gs(3) + 1), 7)
def tE13(c: Nat, k: Nat) -> Real:
    return tmul(k, tE9(c, 0), tE9(c, 1), tE9(c, 2), tE9(c, 3), tE9(c, 4), tE9(c, 5), tE9(c, 6), tE12(c, 0), tE12(c, 1), tE12(c, 2), tE12(c, 3), tE12(c, 4), tE12(c, 5), tE12(c, 6))
@table((gs(2) + 1) * (gs(3) + 1), 7)
def tE14(c: Nat, k: Nat) -> Real:
    return tsm(k, 2, tE4(c, k))
@table((gs(2) + 1) * (gs(3) + 1), 7)
def tE15(c: Nat, k: Nat) -> Real:
    return tmul(k, tE9(c, 0), tE9(c, 1), tE9(c, 2), tE9(c, 3), tE9(c, 4), tE9(c, 5), tE9(c, 6), tE14(c, 0), tE14(c, 1), tE14(c, 2), tE14(c, 3), tE14(c, 4), tE14(c, 5), tE14(c, 6))
def tE16(c: Nat, k: Nat) -> Real:
    return tmul(k, tE9(c, 0), tE9(c, 1), tE9(c, 2), tE9(c, 3), tE9(c, 4), tE9(c, 5), tE9(c, 6), tE6(c, 0), tE6(c, 1), tE6(c, 2), tE6(c, 3), tE6(c, 4), tE6(c, 5), tE6(c, 6))
@table((gs(2) + 1) * (gs(3) + 1), 7)
def tE17(c: Nat, k: Nat) -> Real:
    return tmul(k, tE13(c, 0), tE13(c, 1), tE13(c, 2), tE13(c, 3), tE13(c, 4), tE13(c, 5), tE13(c, 6), tE13(c, 0), tE13(c, 1), tE13(c, 2), tE13(c, 3), tE13(c, 4), tE13(c, 5), tE13(c, 6))
def tE18(c: Nat, k: Nat) -> Real:
    return tcs(k, 0.3)
def tE19(c: Nat, k: Nat) -> Real:
    return tmul(k, tE18(c, 0), tE18(c, 1), tE18(c, 2), tE18(c, 3), tE18(c, 4), tE18(c, 5), tE18(c, 6), tE11(c, 0), tE11(c, 1), tE11(c, 2), tE11(c, 3), tE11(c, 4), tE11(c, 5), tE11(c, 6))
def tE20(c: Nat, k: Nat) -> Real:
    return tE15(c, k) + tE19(c, k)
@table((gs(2) + 1) * (gs(3) + 1), 7)
def tE21(c: Nat, k: Nat) -> Real:
    return tsm(k, 1 / 8, tE20(c, k))
def tE22(c: Nat, k: Nat) -> Real:
    return tsm(k, 4 / 121, tE17(c, k))
@table((gs(2) + 1) * (gs(3) + 1), 7)
def tE23(c: Nat, k: Nat) -> Real:
    return tmul(k, tE11(c, 0), tE11(c, 1), tE11(c, 2), tE11(c, 3), tE11(c, 4), tE11(c, 5), tE11(c, 6), tE11(c, 0), tE11(c, 1), tE11(c, 2), tE11(c, 3), tE11(c, 4), tE11(c, 5), tE11(c, 6))
def tE24(c: Nat, k: Nat) -> Real:
    return tmul(k, tE3(c, 0), tE3(c, 1), tE3(c, 2), tE3(c, 3), tE3(c, 4), tE3(c, 5), tE3(c, 6), tE23(c, 0), tE23(c, 1), tE23(c, 2), tE23(c, 3), tE23(c, 4), tE23(c, 5), tE23(c, 6))
def tE25(c: Nat, k: Nat) -> Real:
    return tE24(c, k) + tE22(c, k)
def tE26(c: Nat, k: Nat) -> Real:
    return tmul(k, tE21(c, 0), tE21(c, 1), tE21(c, 2), tE21(c, 3), tE21(c, 4), tE21(c, 5), tE21(c, 6), tE21(c, 0), tE21(c, 1), tE21(c, 2), tE21(c, 3), tE21(c, 4), tE21(c, 5), tE21(c, 6))
@table((gs(2) + 1) * (gs(3) + 1), 7)
def tE27(c: Nat, k: Nat) -> Real:
    return tE25(c, k) + tE26(c, k)
def tE28(c: Nat, k: Nat) -> Real:
    return tcen(k, tE27(c, k))
def tE29(c: Nat, k: Nat) -> Real:
    return tmul(k, tE28(c, 0), tE28(c, 1), tE28(c, 2), tE28(c, 3), tE28(c, 4), tE28(c, 5), tE28(c, 6), tE28(c, 0), tE28(c, 1), tE28(c, 2), tE28(c, 3), tE28(c, 4), tE28(c, 5), tE28(c, 6))
@table((gs(2) + 1) * (gs(3) + 1), 7)
def tE30(c: Nat, k: Nat) -> Real:
    return trs(k, tE27(c, 0), trad(tE27(c, 1), tE27(c, 2), tE27(c, 3), tE27(c, 4), tE27(c, 5), tE27(c, 6)), tE28(c, k), tE29(c, k))
def tE31(c: Nat, k: Nat) -> Real:
    return tmul(k, tE30(c, 0), tE30(c, 1), tE30(c, 2), tE30(c, 3), tE30(c, 4), tE30(c, 5), tE30(c, 6), tE11(c, 0), tE11(c, 1), tE11(c, 2), tE11(c, 3), tE11(c, 4), tE11(c, 5), tE11(c, 6))
def tE32(c: Nat, k: Nat) -> Real:
    return tcs(k, 1 / 2)
@table((gs(2) + 1) * (gs(3) + 1), 7)
def tE33(c: Nat, k: Nat) -> Real:
    return tsub(k, tE31(c, k), tE32(c, k))
@table((gs(2) + 1) * (gs(3) + 1), 7)
def tE34(c: Nat, k: Nat) -> Real:
    return tmul(k, tE21(c, 0), tE21(c, 1), tE21(c, 2), tE21(c, 3), tE21(c, 4), tE21(c, 5), tE21(c, 6), tE30(c, 0), tE30(c, 1), tE30(c, 2), tE30(c, 3), tE30(c, 4), tE30(c, 5), tE30(c, 6))
def tE35(c: Nat, k: Nat) -> Real:
    return tcen(k, tE33(c, k))
def tE36(c: Nat, k: Nat) -> Real:
    return tcen(k, tE34(c, k))
@table((gs(2) + 1) * (gs(3) + 1), 7)
def tE37(c: Nat, k: Nat) -> Real:
    return tmul(k, tE35(c, 0), tE35(c, 1), tE35(c, 2), tE35(c, 3), tE35(c, 4), tE35(c, 5), tE35(c, 6), tE35(c, 0), tE35(c, 1), tE35(c, 2), tE35(c, 3), tE35(c, 4), tE35(c, 5), tE35(c, 6))
@table((gs(2) + 1) * (gs(3) + 1), 7)
def tE38(c: Nat, k: Nat) -> Real:
    return tmul(k, tE35(c, 0), tE35(c, 1), tE35(c, 2), tE35(c, 3), tE35(c, 4), tE35(c, 5), tE35(c, 6), tE36(c, 0), tE36(c, 1), tE36(c, 2), tE36(c, 3), tE36(c, 4), tE36(c, 5), tE36(c, 6))
@table((gs(2) + 1) * (gs(3) + 1), 7)
def tE39(c: Nat, k: Nat) -> Real:
    return tmul(k, tE36(c, 0), tE36(c, 1), tE36(c, 2), tE36(c, 3), tE36(c, 4), tE36(c, 5), tE36(c, 6), tE36(c, 0), tE36(c, 1), tE36(c, 2), tE36(c, 3), tE36(c, 4), tE36(c, 5), tE36(c, 6))
@table((gs(2) + 1) * (gs(3) + 1), 7)
def tE40(c: Nat, k: Nat) -> Real:
    return pcf(0, k, tE33(c, 0), tE34(c, 0), trad(tE33(c, 1), tE33(c, 2), tE33(c, 3), tE33(c, 4), tE33(c, 5), tE33(c, 6)), trad(tE34(c, 1), tE34(c, 2), tE34(c, 3), tE34(c, 4), tE34(c, 5), tE34(c, 6)))
@table((gs(2) + 1) * (gs(3) + 1), 7)
def tE41(c: Nat, k: Nat) -> Real:
    return tpol(k, tE40(c, 0), tE40(c, 1), tE40(c, 2), tE40(c, 3), tE40(c, 4), tE40(c, 5), tE40(c, 6), tE35(c, k), tE36(c, k), tE37(c, k), tE38(c, k), tE39(c, k))
# Left out here: 57 repetitive lines, which define tE42, tE43, tE44, tE45, tE46, tE47, tE48, tE49, tE50, tE51, tE52, tE53 and more.

def tE63(c: Nat, k: Nat) -> Real:
    return tcs(k, -2.683)
# Left out here: 195 repetitive lines, which define tE64, tE65, tE66, tE67, tE68, tE69, tE70, tE71, tE72, tE73, tE74, tE75 and more.

def tE139(c: Nat, k: Nat) -> Real:
    return terr(k, 1 / 2, 1 / 2)
@table((gs(2) + 1) * (gs(3) + 1), 7)
def tE140(c: Nat, k: Nat) -> Real:
    return tsm(k, cn(11), tE139(c, k))
# Left out here: 96 repetitive lines, which define tE141, tE142, tE143, tE144, tE145, tE146, tE147, tE148, tE149, tE150, tE151, tE152 and more.

def tE181(c: Nat, k: Nat) -> Real:
    return tsub(k, tE177(c, k), tE180(c, k))
@table((gs(2) + 1) * (gs(3) + 1), 7)
def tE182(c: Nat, k: Nat) -> Real:
    return tmul(k, tE172(c, 0), tE172(c, 1), tE172(c, 2), tE172(c, 3), tE172(c, 4), tE172(c, 5), tE172(c, 6), tE172(c, 0), tE172(c, 1), tE172(c, 2), tE172(c, 3), tE172(c, 4), tE172(c, 5), tE172(c, 6))
def tE183(c: Nat, k: Nat) -> Real:
    return tmul(k, tE55(c, 0), tE55(c, 1), tE55(c, 2), tE55(c, 3), tE55(c, 4), tE55(c, 5), tE55(c, 6), tE182(c, 0), tE182(c, 1), tE182(c, 2), tE182(c, 3), tE182(c, 4), tE182(c, 5), tE182(c, 6))
@table((gs(2) + 1) * (gs(3) + 1), 7)
def tE184(c: Nat, k: Nat) -> Real:
    return tE181(c, k) + tE183(c, k)
@table((gs(2) + 1) * (gs(3) + 1), 7)
def tE185(c: Nat, k: Nat) -> Real:
    return pcf(4, k, tE33(c, 0), tE34(c, 0), trad(tE33(c, 1), tE33(c, 2), tE33(c, 3), tE33(c, 4), tE33(c, 5), tE33(c, 6)), trad(tE34(c, 1), tE34(c, 2), tE34(c, 3), tE34(c, 4), tE34(c, 5), tE34(c, 6)))
@table((gs(2) + 1) * (gs(3) + 1), 7)
def tE186(c: Nat, k: Nat) -> Real:
    return tpol(k, tE185(c, 0), tE185(c, 1), tE185(c, 2), tE185(c, 3), tE185(c, 4), tE185(c, 5), tE185(c, 6), tE35(c, k), tE36(c, k), tE37(c, k), tE38(c, k), tE39(c, k))
def tE187(c: Nat, k: Nat) -> Real:
    return tmul(k, tE27(c, 0), tE27(c, 1), tE27(c, 2), tE27(c, 3), tE27(c, 4), tE27(c, 5), tE27(c, 6), tE186(c, 0), tE186(c, 1), tE186(c, 2), tE186(c, 3), tE186(c, 4), tE186(c, 5), tE186(c, 6))
def tE188(c: Nat, k: Nat) -> Real:
    return tcs(k, cn(10))
# Left out here: 178 repetitive lines, which define tE189, tE190, tE191, tE192, tE193, tE194, tE195, tE196, tE197, tE198, tE199, tE200 and more.

def tE262(c: Nat, k: Nat) -> Real:
    return tsm(k, cn(12), tE261(c, k))
# Left out here: 23 repetitive lines, which define tE263, tE264, tE265, tE266, tE267, tE268, tE269, tE270, tE271, tE272.

@table((gs(2) + 1) * (gs(3) + 1), 7)
def tE273(c: Nat, k: Nat) -> Real:
    return tsm(k, -1, tE272(c, k))
assert all(trad(tE27(c, 1), tE27(c, 2), tE27(c, 3), tE27(c, 4), tE27(c, 5), tE27(c, 6)) < 0.61 * tE27(c, 0)
    and trad(tE55(c, 1), tE55(c, 2), tE55(c, 3), tE55(c, 4), tE55(c, 5), tE55(c, 6)) < tE55(c, 0)
    and trad(tE175(c, 1), tE175(c, 2), tE175(c, 3), tE175(c, 4), tE175(c, 5), tE175(c, 6)) < tE175(c, 0)
    and trad(tE112(c, 1), tE112(c, 2), tE112(c, 3), tE112(c, 4), tE112(c, 5), tE112(c, 6)) < tE112(c, 0)
    and trad(tE198(c, 1), tE198(c, 2), tE198(c, 3), tE198(c, 4), tE198(c, 5), tE198(c, 6)) < 0.61 * tE198(c, 0)
    and trad(tE215(c, 1), tE215(c, 2), tE215(c, 3), tE215(c, 4), tE215(c, 5), tE215(c, 6)) < 0.61 * tE215(c, 0)
    and trad(tE232(c, 1), tE232(c, 2), tE232(c, 3), tE232(c, 4), tE232(c, 5), tE232(c, 6)) < 0.61 * tE232(c, 0)
    and trad(tE249(c, 1), tE249(c, 2), tE249(c, 3), tE249(c, 4), tE249(c, 5), tE249(c, 6)) < 0.61 * tE249(c, 0)
    and trad(tE205(c, 1), tE205(c, 2), tE205(c, 3), tE205(c, 4), tE205(c, 5), tE205(c, 6)) < tE205(c, 0)
    and trad(tE222(c, 1), tE222(c, 2), tE222(c, 3), tE222(c, 4), tE222(c, 5), tE222(c, 6)) < tE222(c, 0)
    and trad(tE239(c, 1), tE239(c, 2), tE239(c, 3), tE239(c, 4), tE239(c, 5), tE239(c, 6)) < tE239(c, 0)
    and trad(tE256(c, 1), tE256(c, 2), tE256(c, 3), tE256(c, 4), tE256(c, 5), tE256(c, 6)) < tE256(c, 0)
    and trad(tE266(c, 1), tE266(c, 2), tE266(c, 3), tE266(c, 4), tE266(c, 5), tE266(c, 6)) < tE266(c, 0)
    and trad(tE273(c, 1), tE273(c, 2), tE273(c, 3), tE273(c, 4), tE273(c, 5), tE273(c, 6)) < tE273(c, 0) for c in range((gs(2) + 1) * (gs(3) + 1)))
@table((gs(4) + 1) * (gs(5) + 1), 7)
def tH0(c: Nat, k: Nat) -> Real:
    return tgr(k, 1, c // (gs(5) + 1), (gs(4) + 1))
@table((gs(4) + 1) * (gs(5) + 1), 7)
def tH1(c: Nat, k: Nat) -> Real:
    return tgr(k, 2, c % (gs(5) + 1), (gs(5) + 1))
def tH2(c: Nat, k: Nat) -> Real:
    return tcs(k, 1)
@table((gs(4) + 1) * (gs(5) + 1), 7)
def tH3(c: Nat, k: Nat) -> Real:
    return tsub(k, tH2(c, k), tH0(c, k))
@table((gs(4) + 1) * (gs(5) + 1), 7)
def tH4(c: Nat, k: Nat) -> Real:
    return tmul(k, tH0(c, 0), tH0(c, 1), tH0(c, 2), tH0(c, 3), tH0(c, 4), tH0(c, 5), tH0(c, 6), tH1(c, 0), tH1(c, 1), tH1(c, 2), tH1(c, 3), tH1(c, 4), tH1(c, 5), tH1(c, 6))
def tH5(c: Nat, k: Nat) -> Real:
    return tsm(k, 2, tH4(c, k))
@table((gs(4) + 1) * (gs(5) + 1), 7)
def tH6(c: Nat, k: Nat) -> Real:
    return tH3(c, k) + tH5(c, k)
@table((gs(4) + 1) * (gs(5) + 1), 7)
def tH7(c: Nat, k: Nat) -> Real:
    return tH3(c, k) + tH4(c, k)
def tH8(c: Nat, k: Nat) -> Real:
    return tmul(k, tH1(c, 0), tH1(c, 1), tH1(c, 2), tH1(c, 3), tH1(c, 4), tH1(c, 5), tH1(c, 6), tH7(c, 0), tH7(c, 1), tH7(c, 2), tH7(c, 3), tH7(c, 4), tH7(c, 5), tH7(c, 6))
def tH9(c: Nat, k: Nat) -> Real:
    return tsm(k, 2, tH8(c, k))
@table((gs(4) + 1) * (gs(5) + 1), 7)
def tH10(c: Nat, k: Nat) -> Real:
    return tsub(k, tH2(c, k), tH9(c, k))
@table((gs(4) + 1) * (gs(5) + 1), 7)
def tH11(c: Nat, k: Nat) -> Real:
    return tmul(k, tH6(c, 0), tH6(c, 1), tH6(c, 2), tH6(c, 3), tH6(c, 4), tH6(c, 5), tH6(c, 6), tH6(c, 0), tH6(c, 1), tH6(c, 2), tH6(c, 3), tH6(c, 4), tH6(c, 5), tH6(c, 6))
def tH12(c: Nat, k: Nat) -> Real:
    return tcen(k, tH11(c, k))
def tH13(c: Nat, k: Nat) -> Real:
    return tmul(k, tH12(c, 0), tH12(c, 1), tH12(c, 2), tH12(c, 3), tH12(c, 4), tH12(c, 5), tH12(c, 6), tH12(c, 0), tH12(c, 1), tH12(c, 2), tH12(c, 3), tH12(c, 4), tH12(c, 5), tH12(c, 6))
@table((gs(4) + 1) * (gs(5) + 1), 7)
def tH14(c: Nat, k: Nat) -> Real:
    return trs(k, tH11(c, 0), trad(tH11(c, 1), tH11(c, 2), tH11(c, 3), tH11(c, 4), tH11(c, 5), tH11(c, 6)), tH12(c, k), tH13(c, k))
def tH15(c: Nat, k: Nat) -> Real:
    return tmul(k, tH3(c, 0), tH3(c, 1), tH3(c, 2), tH3(c, 3), tH3(c, 4), tH3(c, 5), tH3(c, 6), tH14(c, 0), tH14(c, 1), tH14(c, 2), tH14(c, 3), tH14(c, 4), tH14(c, 5), tH14(c, 6))
@table((gs(4) + 1) * (gs(5) + 1), 7)
def tH16(c: Nat, k: Nat) -> Real:
    return tsel(k, tH11(c, 0), trad(tH11(c, 1), tH11(c, 2), tH11(c, 3), tH11(c, 4), tH11(c, 5), tH11(c, 6)), tH15(c, k), 1)
@table((gs(4) + 1) * (gs(5) + 1), 7)
def tH17(c: Nat, k: Nat) -> Real:
    return tmul(k, tH0(c, 0), tH0(c, 1), tH0(c, 2), tH0(c, 3), tH0(c, 4), tH0(c, 5), tH0(c, 6), tH0(c, 0), tH0(c, 1), tH0(c, 2), tH0(c, 3), tH0(c, 4), tH0(c, 5), tH0(c, 6))
def tH18(c: Nat, k: Nat) -> Real:
    return tmul(k, tH17(c, 0), tH17(c, 1), tH17(c, 2), tH17(c, 3), tH17(c, 4), tH17(c, 5), tH17(c, 6), tH0(c, 0), tH0(c, 1), tH0(c, 2), tH0(c, 3), tH0(c, 4), tH0(c, 5), tH0(c, 6))
def tH19(c: Nat, k: Nat) -> Real:
    return tH2(c, k) + tH18(c, k)
def tH20(c: Nat, k: Nat) -> Real:
    return tsm(k, 0.941, tH19(c, k))
@table((gs(4) + 1) * (gs(5) + 1), 7)
def tH21(c: Nat, k: Nat) -> Real:
    return tH2(c, k) + tH0(c, k)
@table((gs(4) + 1) * (gs(5) + 1), 7)
def tH22(c: Nat, k: Nat) -> Real:
    return tH21(c, k) + tH17(c, k)
@table((gs(4) + 1) * (gs(5) + 1), 7)
def tH23(c: Nat, k: Nat) -> Real:
    return tmul(k, tH22(c, 0), tH22(c, 1), tH22(c, 2), tH22(c, 3), tH22(c, 4), tH22(c, 5), tH22(c, 6), tH21(c, 0), tH21(c, 1), tH21(c, 2), tH21(c, 3), tH21(c, 4), tH21(c, 5), tH21(c, 6))
@table((gs(4) + 1) * (gs(5) + 1), 7)
def tH24(c: Nat, k: Nat) -> Real:
    return tmul(k, tH16(c, 0), tH16(c, 1), tH16(c, 2), tH16(c, 3), tH16(c, 4), tH16(c, 5), tH16(c, 6), tH16(c, 0), tH16(c, 1), tH16(c, 2), tH16(c, 3), tH16(c, 4), tH16(c, 5), tH16(c, 6))
def tH25(c: Nat, k: Nat) -> Real:
    return tmul(k, tH23(c, 0), tH23(c, 1), tH23(c, 2), tH23(c, 3), tH23(c, 4), tH23(c, 5), tH23(c, 6), tH24(c, 0), tH24(c, 1), tH24(c, 2), tH24(c, 3), tH24(c, 4), tH24(c, 5), tH24(c, 6))
def tH26(c: Nat, k: Nat) -> Real:
    return tsm(k, 0.059, tH25(c, k))
def tH27(c: Nat, k: Nat) -> Real:
    return tsub(k, tH20(c, k), tH26(c, k))
def tH28(c: Nat, k: Nat) -> Real:
    return tH2(c, k) + tH17(c, k)
def tH29(c: Nat, k: Nat) -> Real:
    return tsm(k, 0.7559, tH28(c, k))
def tH30(c: Nat, k: Nat) -> Real:
    return tsm(k, 0.8593, tH10(c, k))
@table((gs(4) + 1) * (gs(5) + 1), 7)
def tH31(c: Nat, k: Nat) -> Real:
    return tmul(k, tH10(c, 0), tH10(c, 1), tH10(c, 2), tH10(c, 3), tH10(c, 4), tH10(c, 5), tH10(c, 6), tH10(c, 0), tH10(c, 1), tH10(c, 2), tH10(c, 3), tH10(c, 4), tH10(c, 5), tH10(c, 6))
def tH32(c: Nat, k: Nat) -> Real:
    return tsm(k, 3 / 2, tH31(c, k))
def tH33(c: Nat, k: Nat) -> Real:
    return tcs(k, 1 / 2)
def tH34(c: Nat, k: Nat) -> Real:
    return tsub(k, tH32(c, k), tH33(c, k))
def tH35(c: Nat, k: Nat) -> Real:
    return tsm(k, 0.3793, tH34(c, k))
def tH36(c: Nat, k: Nat) -> Real:
    return tH30(c, k) + tH35(c, k)
def tH37(c: Nat, k: Nat) -> Real:
    return tmul(k, tH31(c, 0), tH31(c, 1), tH31(c, 2), tH31(c, 3), tH31(c, 4), tH31(c, 5), tH31(c, 6), tH10(c, 0), tH10(c, 1), tH10(c, 2), tH10(c, 3), tH10(c, 4), tH10(c, 5), tH10(c, 6))
def tH38(c: Nat, k: Nat) -> Real:
    return tsm(k, 5 / 2, tH37(c, k))
def tH39(c: Nat, k: Nat) -> Real:
    return tsm(k, 3 / 2, tH10(c, k))
def tH40(c: Nat, k: Nat) -> Real:
    return tsub(k, tH38(c, k), tH39(c, k))
def tH41(c: Nat, k: Nat) -> Real:
    return tsm(k, 0.1083, tH40(c, k))
@table((gs(4) + 1) * (gs(5) + 1), 7)
def tH42(c: Nat, k: Nat) -> Real:
    return tH36(c, k) + tH41(c, k)
def tH43(c: Nat, k: Nat) -> Real:
    return tmul(k, tH0(c, 0), tH0(c, 1), tH0(c, 2), tH0(c, 3), tH0(c, 4), tH0(c, 5), tH0(c, 6), tH42(c, 0), tH42(c, 1), tH42(c, 2), tH42(c, 3), tH42(c, 4), tH42(c, 5), tH42(c, 6))
@table((gs(4) + 1) * (gs(5) + 1), 7)
def tH44(c: Nat, k: Nat) -> Real:
    return tH29(c, k) + tH43(c, k)
def tH45(c: Nat, k: Nat) -> Real:
    return tmul(k, tH6(c, 0), tH6(c, 1), tH6(c, 2), tH6(c, 3), tH6(c, 4), tH6(c, 5), tH6(c, 6), tH44(c, 0), tH44(c, 1), tH44(c, 2), tH44(c, 3), tH44(c, 4), tH44(c, 5), tH44(c, 6))
@table((gs(4) + 1) * (gs(5) + 1), 7)
def tH46(c: Nat, k: Nat) -> Real:
    return tsub(k, tH27(c, k), tH45(c, k))
assert all(trad(tH46(c, 1), tH46(c, 2), tH46(c, 3), tH46(c, 4), tH46(c, 5), tH46(c, 6)) < tH46(c, 0) for c in range((gs(4) + 1) * (gs(5) + 1)))
@table(nC(), 7)
def tP0(c: Nat, k: Nat) -> Real:
    return tvar(k, 1, xr(cnn(0, c)), xr(cnn(3, c)))
@table(nC(), 7)
def tP1(c: Nat, k: Nat) -> Real:
    return tvar(k, 2, xz(cnn(0, c)), xz(cnn(3, c)))
@table(nC(), 7)
def tP2(c: Nat, k: Nat) -> Real:
    return tmul(k, tP0(c, 0), tP0(c, 1), tP0(c, 2), tP0(c, 3), tP0(c, 4), tP0(c, 5), tP0(c, 6), tP0(c, 0), tP0(c, 1), tP0(c, 2), tP0(c, 3), tP0(c, 4), tP0(c, 5), tP0(c, 6))
def tP3(c: Nat, k: Nat) -> Real:
    return tcs(k, 0.3)
def tP4(c: Nat, k: Nat) -> Real:
    return tP1(c, k) + tP3(c, k)
@table(nC(), 7)
def tP5(c: Nat, k: Nat) -> Real:
    return tsm(k, 1 / 8, tP4(c, k))
def tP6(c: Nat, k: Nat) -> Real:
    return tsm(k, 4 / 121, tP2(c, k))
def tP7(c: Nat, k: Nat) -> Real:
    return tcs(k, 1)
def tP8(c: Nat, k: Nat) -> Real:
    return tP7(c, k) + tP6(c, k)
def tP9(c: Nat, k: Nat) -> Real:
    return tmul(k, tP5(c, 0), tP5(c, 1), tP5(c, 2), tP5(c, 3), tP5(c, 4), tP5(c, 5), tP5(c, 6), tP5(c, 0), tP5(c, 1), tP5(c, 2), tP5(c, 3), tP5(c, 4), tP5(c, 5), tP5(c, 6))
@table(nC(), 7)
def tP10(c: Nat, k: Nat) -> Real:
    return tP8(c, k) + tP9(c, k)
def tP11(c: Nat, k: Nat) -> Real:
    return tcen(k, tP10(c, k))
def tP12(c: Nat, k: Nat) -> Real:
    return tmul(k, tP11(c, 0), tP11(c, 1), tP11(c, 2), tP11(c, 3), tP11(c, 4), tP11(c, 5), tP11(c, 6), tP11(c, 0), tP11(c, 1), tP11(c, 2), tP11(c, 3), tP11(c, 4), tP11(c, 5), tP11(c, 6))
@table(nC(), 7)
def tP13(c: Nat, k: Nat) -> Real:
    return trs(k, tP10(c, 0), trad(tP10(c, 1), tP10(c, 2), tP10(c, 3), tP10(c, 4), tP10(c, 5), tP10(c, 6)), tP11(c, k), tP12(c, k))
def tP14(c: Nat, k: Nat) -> Real:
    return tcs(k, 1 / 2)
@table(nC(), 7)
def tP15(c: Nat, k: Nat) -> Real:
    return tsub(k, tP13(c, k), tP14(c, k))
# Left out here: 31 repetitive lines, which define tP16, tP17, tP18, tP19, tP20, tP21, tP22, tP23, tP24, tP25, tP26, tP27.

@table(nC(), 7)
def tP28(c: Nat, k: Nat) -> Real:
    return tsel(k, tP23(c, 0), trad(tP23(c, 1), tP23(c, 2), tP23(c, 3), tP23(c, 4), tP23(c, 5), tP23(c, 6)), tP27(c, k), sqrt(tP23(c, 0) + trad(tP23(c, 1), tP23(c, 2), tP23(c, 3), tP23(c, 4), tP23(c, 5), tP23(c, 6))))
@table(nC(), 7)
def tP29(c: Nat, k: Nat) -> Real:
    return pcf(0, k, tP15(c, 0), tP16(c, 0), trad(tP15(c, 1), tP15(c, 2), tP15(c, 3), tP15(c, 4), tP15(c, 5), tP15(c, 6)), trad(tP16(c, 1), tP16(c, 2), tP16(c, 3), tP16(c, 4), tP16(c, 5), tP16(c, 6)))
@table(nC(), 7)
def tP30(c: Nat, k: Nat) -> Real:
    return tpol(k, tP29(c, 0), tP29(c, 1), tP29(c, 2), tP29(c, 3), tP29(c, 4), tP29(c, 5), tP29(c, 6), tP17(c, k), tP18(c, k), tP19(c, k), tP20(c, k), tP21(c, k))
@table(nC(), 7)
def tP31(c: Nat, k: Nat) -> Real:
    return tmul(k, tP10(c, 0), tP10(c, 1), tP10(c, 2), tP10(c, 3), tP10(c, 4), tP10(c, 5), tP10(c, 6), tP13(c, 0), tP13(c, 1), tP13(c, 2), tP13(c, 3), tP13(c, 4), tP13(c, 5), tP13(c, 6))
@table(nC(), 7)
def tP32(c: Nat, k: Nat) -> Real:
    return tmul(k, tP10(c, 0), tP10(c, 1), tP10(c, 2), tP10(c, 3), tP10(c, 4), tP10(c, 5), tP10(c, 6), tP31(c, 0), tP31(c, 1), tP31(c, 2), tP31(c, 3), tP31(c, 4), tP31(c, 5), tP31(c, 6))
@table(nC(), 7)
def tP33(c: Nat, k: Nat) -> Real:
    return tmul(k, tP32(c, 0), tP32(c, 1), tP32(c, 2), tP32(c, 3), tP32(c, 4), tP32(c, 5), tP32(c, 6), tP30(c, 0), tP30(c, 1), tP30(c, 2), tP30(c, 3), tP30(c, 4), tP30(c, 5), tP30(c, 6))
def tP34(c: Nat, k: Nat) -> Real:
    return tsm(k, cn(1), tP1(c, k))
def tP35(c: Nat, k: Nat) -> Real:
    return tcs(k, cn(0))
def tP36(c: Nat, k: Nat) -> Real:
    return tP35(c, k) + tP34(c, k)
def tP37(c: Nat, k: Nat) -> Real:
    return tsm(k, cn(2), tP22(c, k))
def tP38(c: Nat, k: Nat) -> Real:
    return tsm(k, cn(3), tP2(c, k))
def tP39(c: Nat, k: Nat) -> Real:
    return tP37(c, k) + tP38(c, k)
def tP40(c: Nat, k: Nat) -> Real:
    return tP36(c, k) + tP39(c, k)
@table(nC(), 7)
def tP41(c: Nat, k: Nat) -> Real:
    return tmul(k, tP28(c, 0), tP28(c, 1), tP28(c, 2), tP28(c, 3), tP28(c, 4), tP28(c, 5), tP28(c, 6), tP28(c, 0), tP28(c, 1), tP28(c, 2), tP28(c, 3), tP28(c, 4), tP28(c, 5), tP28(c, 6))
def tP42(c: Nat, k: Nat) -> Real:
    return tmul(k, tP41(c, 0), tP41(c, 1), tP41(c, 2), tP41(c, 3), tP41(c, 4), tP41(c, 5), tP41(c, 6), tP28(c, 0), tP28(c, 1), tP28(c, 2), tP28(c, 3), tP28(c, 4), tP28(c, 5), tP28(c, 6))
def tP43(c: Nat, k: Nat) -> Real:
    return tcs(k, 64)
@table(nC(), 7)
def tP44(c: Nat, k: Nat) -> Real:
    return tsub(k, tP42(c, k), tP43(c, k))
def tP45(c: Nat, k: Nat) -> Real:
    return tpos(k, tP44(c, 0), trad(tP44(c, 1), tP44(c, 2), tP44(c, 3), tP44(c, 4), tP44(c, 5), tP44(c, 6)), tP44(c, k))
def tP46(c: Nat, k: Nat) -> Real:
    return tsm(k, cn(4), tP45(c, k))
def tP47(c: Nat, k: Nat) -> Real:
    return tP40(c, k) + tP46(c, k)
def tP48(c: Nat, k: Nat) -> Real:
    return tsm(k, 1 / 2, tP47(c, k))
@table(nC(), 7)
def tP49(c: Nat, k: Nat) -> Real:
    return tsub(k, tP33(c, k), tP48(c, k))
@table(nC(), 7)
def tP50(c: Nat, k: Nat) -> Real:
    return pcf(1, k, tP15(c, 0), tP16(c, 0), trad(tP15(c, 1), tP15(c, 2), tP15(c, 3), tP15(c, 4), tP15(c, 5), tP15(c, 6)), trad(tP16(c, 1), tP16(c, 2), tP16(c, 3), tP16(c, 4), tP16(c, 5), tP16(c, 6)))
@table(nC(), 7)
def tP51(c: Nat, k: Nat) -> Real:
    return tpol(k, tP50(c, 0), tP50(c, 1), tP50(c, 2), tP50(c, 3), tP50(c, 4), tP50(c, 5), tP50(c, 6), tP17(c, k), tP18(c, k), tP19(c, k), tP20(c, k), tP21(c, k))
@table(nC(), 7)
def tP52(c: Nat, k: Nat) -> Real:
    return tmul(k, tP32(c, 0), tP32(c, 1), tP32(c, 2), tP32(c, 3), tP32(c, 4), tP32(c, 5), tP32(c, 6), tP51(c, 0), tP51(c, 1), tP51(c, 2), tP51(c, 3), tP51(c, 4), tP51(c, 5), tP51(c, 6))
@table(nC(), 7)
def tP53(c: Nat, k: Nat) -> Real:
    return tmul(k, tP52(c, 0), tP52(c, 1), tP52(c, 2), tP52(c, 3), tP52(c, 4), tP52(c, 5), tP52(c, 6), tP0(c, 0), tP0(c, 1), tP0(c, 2), tP0(c, 3), tP0(c, 4), tP0(c, 5), tP0(c, 6))
def tP54(c: Nat, k: Nat) -> Real:
    return tcs(k, 2.266)
@table(nC(), 7)
def tP55(c: Nat, k: Nat) -> Real:
    return tsub(k, tP1(c, k), tP54(c, k))
def tP56(c: Nat, k: Nat) -> Real:
    return tcs(k, -2.683)
# Left out here: 56 repetitive lines, which define tP57, tP58, tP59, tP60, tP61, tP62, tP63, tP64, tP65, tP66, tP67, tP68 and more.

assert all(trad(tP10(c, 1), tP10(c, 2), tP10(c, 3), tP10(c, 4), tP10(c, 5), tP10(c, 6)) < 0.61 * tP10(c, 0)
    and all(nW(cnn(k, c)) <= tlow(k, tP33(c, 0), tP33(c, 1), tP33(c, 2), tP33(c, 3), tP33(c, 4), tP33(c, 5), tP33(c, 6)) and nk(cnn(k, c)) <= tlow(k, tP49(c, 0), tP49(c, 1), tP49(c, 2), tP49(c, 3), tP49(c, 4), tP49(c, 5), tP49(c, 6))
    and max(vBr(cnn(k, c)) - tlow(k, tP53(c, 0), tP53(c, 1), tP53(c, 2), tP53(c, 3), tP53(c, 4), tP53(c, 5), tP53(c, 6)), thig(k, tP53(c, 0), tP53(c, 1), tP53(c, 2), tP53(c, 3), tP53(c, 4), tP53(c, 5), tP53(c, 6)) - vBr(cnn(k, c)))
    + max(vBz(cnn(k, c)) - tlow(k, tP73(c, 0), tP73(c, 1), tP73(c, 2), tP73(c, 3), tP73(c, 4), tP73(c, 5), tP73(c, 6)), thig(k, tP73(c, 0), tP73(c, 1), tP73(c, 2), tP73(c, 3), tP73(c, 4), tP73(c, 5), tP73(c, 6)) - vBz(cnn(k, c))) <= nE(cnn(k, c))
    and thig(k, tP76(c, 0), tP76(c, 1), tP76(c, 2), tP76(c, 3), tP76(c, 4), tP76(c, 5), tP76(c, 6)) <= vg(cnn(k, c)) for k in range(4)) for c in range(nC()))
@table(eL(), 7)
def tT0(j: Nat, k: Nat) -> Real:
    return tvar(k, 1, 0, gr(0))
@table(eL(), 7)
def tT1(j: Nat, k: Nat) -> Real:
    return tvar(k, 2, gz(j), gz(j + 1))
@table(eL(), 7)
def tT2(j: Nat, k: Nat) -> Real:
    return tmul(k, tT0(j, 0), tT0(j, 1), tT0(j, 2), tT0(j, 3), tT0(j, 4), tT0(j, 5), tT0(j, 6), tT0(j, 0), tT0(j, 1), tT0(j, 2), tT0(j, 3), tT0(j, 4), tT0(j, 5), tT0(j, 6))
def tT3(j: Nat, k: Nat) -> Real:
    return tcs(k, 0.3)
def tT4(j: Nat, k: Nat) -> Real:
    return tT1(j, k) + tT3(j, k)
@table(eL(), 7)
def tT5(j: Nat, k: Nat) -> Real:
    return tsm(k, 1 / 8, tT4(j, k))
def tT6(j: Nat, k: Nat) -> Real:
    return tsm(k, 4 / 121, tT2(j, k))
def tT7(j: Nat, k: Nat) -> Real:
    return tcs(k, 1)
def tT8(j: Nat, k: Nat) -> Real:
    return tT7(j, k) + tT6(j, k)
def tT9(j: Nat, k: Nat) -> Real:
    return tmul(k, tT5(j, 0), tT5(j, 1), tT5(j, 2), tT5(j, 3), tT5(j, 4), tT5(j, 5), tT5(j, 6), tT5(j, 0), tT5(j, 1), tT5(j, 2), tT5(j, 3), tT5(j, 4), tT5(j, 5), tT5(j, 6))
@table(eL(), 7)
def tT10(j: Nat, k: Nat) -> Real:
    return tT8(j, k) + tT9(j, k)
def tT11(j: Nat, k: Nat) -> Real:
    return tcen(k, tT10(j, k))
def tT12(j: Nat, k: Nat) -> Real:
    return tmul(k, tT11(j, 0), tT11(j, 1), tT11(j, 2), tT11(j, 3), tT11(j, 4), tT11(j, 5), tT11(j, 6), tT11(j, 0), tT11(j, 1), tT11(j, 2), tT11(j, 3), tT11(j, 4), tT11(j, 5), tT11(j, 6))
@table(eL(), 7)
def tT13(j: Nat, k: Nat) -> Real:
    return trs(k, tT10(j, 0), trad(tT10(j, 1), tT10(j, 2), tT10(j, 3), tT10(j, 4), tT10(j, 5), tT10(j, 6)), tT11(j, k), tT12(j, k))
def tT14(j: Nat, k: Nat) -> Real:
    return tcs(k, 1 / 2)
@table(eL(), 7)
def tT15(j: Nat, k: Nat) -> Real:
    return tsub(k, tT13(j, k), tT14(j, k))
@table(eL(), 7)
def tT16(j: Nat, k: Nat) -> Real:
    return tmul(k, tT5(j, 0), tT5(j, 1), tT5(j, 2), tT5(j, 3), tT5(j, 4), tT5(j, 5), tT5(j, 6), tT13(j, 0), tT13(j, 1), tT13(j, 2), tT13(j, 3), tT13(j, 4), tT13(j, 5), tT13(j, 6))
def tT17(j: Nat, k: Nat) -> Real:
    return tcen(k, tT15(j, k))
def tT18(j: Nat, k: Nat) -> Real:
    return tcen(k, tT16(j, k))
@table(eL(), 7)
def tT19(j: Nat, k: Nat) -> Real:
    return tmul(k, tT17(j, 0), tT17(j, 1), tT17(j, 2), tT17(j, 3), tT17(j, 4), tT17(j, 5), tT17(j, 6), tT17(j, 0), tT17(j, 1), tT17(j, 2), tT17(j, 3), tT17(j, 4), tT17(j, 5), tT17(j, 6))
@table(eL(), 7)
def tT20(j: Nat, k: Nat) -> Real:
    return tmul(k, tT17(j, 0), tT17(j, 1), tT17(j, 2), tT17(j, 3), tT17(j, 4), tT17(j, 5), tT17(j, 6), tT18(j, 0), tT18(j, 1), tT18(j, 2), tT18(j, 3), tT18(j, 4), tT18(j, 5), tT18(j, 6))
@table(eL(), 7)
def tT21(j: Nat, k: Nat) -> Real:
    return tmul(k, tT18(j, 0), tT18(j, 1), tT18(j, 2), tT18(j, 3), tT18(j, 4), tT18(j, 5), tT18(j, 6), tT18(j, 0), tT18(j, 1), tT18(j, 2), tT18(j, 3), tT18(j, 4), tT18(j, 5), tT18(j, 6))
@table(eL(), 7)
def tT22(j: Nat, k: Nat) -> Real:
    return pcf(0, k, tT15(j, 0), tT16(j, 0), trad(tT15(j, 1), tT15(j, 2), tT15(j, 3), tT15(j, 4), tT15(j, 5), tT15(j, 6)), trad(tT16(j, 1), tT16(j, 2), tT16(j, 3), tT16(j, 4), tT16(j, 5), tT16(j, 6)))
@table(eL(), 7)
def tT23(j: Nat, k: Nat) -> Real:
    return tpol(k, tT22(j, 0), tT22(j, 1), tT22(j, 2), tT22(j, 3), tT22(j, 4), tT22(j, 5), tT22(j, 6), tT17(j, k), tT18(j, k), tT19(j, k), tT20(j, k), tT21(j, k))
# Left out here: 32 repetitive lines, which define tT24, tT25, tT26, tT27, tT28, tT29, tT30, tT31, tT32, tT33, tT34.

def tT35(j: Nat, k: Nat) -> Real:
    return tsm(k, 2, tT34(j, k))
def tT36(j: Nat, k: Nat) -> Real:
    return tT30(j, k) + tT35(j, k)
@table(eL(), 7)
def tT37(j: Nat, k: Nat) -> Real:
    return tT27(j, k) + tT36(j, k)
@table(eL(), 7)
def tT38(j: Nat, k: Nat) -> Real:
    return pcf(8, k, tT15(j, 0), tT16(j, 0), trad(tT15(j, 1), tT15(j, 2), tT15(j, 3), tT15(j, 4), tT15(j, 5), tT15(j, 6)), trad(tT16(j, 1), tT16(j, 2), tT16(j, 3), tT16(j, 4), tT16(j, 5), tT16(j, 6)))
@table(eL(), 7)
def tT39(j: Nat, k: Nat) -> Real:
    return tpol(k, tT38(j, 0), tT38(j, 1), tT38(j, 2), tT38(j, 3), tT38(j, 4), tT38(j, 5), tT38(j, 6), tT17(j, k), tT18(j, k), tT19(j, k), tT20(j, k), tT21(j, k))
@table(eL(), 7)
def tT40(j: Nat, k: Nat) -> Real:
    return tmul(k, tT10(j, 0), tT10(j, 1), tT10(j, 2), tT10(j, 3), tT10(j, 4), tT10(j, 5), tT10(j, 6), tT39(j, 0), tT39(j, 1), tT39(j, 2), tT39(j, 3), tT39(j, 4), tT39(j, 5), tT39(j, 6))
def tT41(j: Nat, k: Nat) -> Real:
    return tsm(k, 1 / 2, tT40(j, k))
def tT42(j: Nat, k: Nat) -> Real:
    return tcs(k, 2.266)
@table(eL(), 7)
def tT43(j: Nat, k: Nat) -> Real:
    return tsub(k, tT1(j, k), tT42(j, k))
def tT44(j: Nat, k: Nat) -> Real:
    return tcs(k, -2.683)
# Left out here: 189 repetitive lines, which define tT45, tT46, tT47, tT48, tT49, tT50, tT51, tT52, tT53, tT54, tT55, tT56 and more.

def tT117(j: Nat, k: Nat) -> Real:
    return tsm(k, cn(13) ** 2, tT2(j, k))
@table(eL(), 7)
def tT118(j: Nat, k: Nat) -> Real:
    return tT7(j, k) + tT117(j, k)
def tT119(j: Nat, k: Nat) -> Real:
    return tcen(k, tT118(j, k))
def tT120(j: Nat, k: Nat) -> Real:
    return tmul(k, tT119(j, 0), tT119(j, 1), tT119(j, 2), tT119(j, 3), tT119(j, 4), tT119(j, 5), tT119(j, 6), tT119(j, 0), tT119(j, 1), tT119(j, 2), tT119(j, 3), tT119(j, 4), tT119(j, 5), tT119(j, 6))
@table(eL(), 7)
def tT121(j: Nat, k: Nat) -> Real:
    return trs(k, tT118(j, 0), trad(tT118(j, 1), tT118(j, 2), tT118(j, 3), tT118(j, 4), tT118(j, 5), tT118(j, 6)), tT119(j, k), tT120(j, k))
def tT122(j: Nat, k: Nat) -> Real:
    return tsm(k, cn(11), tT121(j, k))
# Left out here: 46 repetitive lines, which define tT123, tT124, tT125, tT126, tT127, tT128, tT129, tT130, tT131, tT132, tT133, tT134 and more.

@table(eL(), 7)
def tT142(j: Nat, k: Nat) -> Real:
    return tsm(k, 2, tT141(j, k))
# Left out here: 45 repetitive lines, which define tT143, tT144, tT145, tT146, tT147, tT148, tT149, tT150, tT151, tT152, tT153, tT154 and more.

def tT162(j: Nat, k: Nat) -> Real:
    return tsub(k, tT158(j, k), tT161(j, k))
# Left out here: 37 repetitive lines, which define tT163, tT164, tT165, tT166, tT167, tT168, tT169, tT170, tT171, tT172, tT173, tT174 and more.

@table(eL(), 7)
def tT178(j: Nat, k: Nat) -> Real:
    return tsel(k, tT173(j, 0), trad(tT173(j, 1), tT173(j, 2), tT173(j, 3), tT173(j, 4), tT173(j, 5), tT173(j, 6)), tT177(j, k), 1)
# Left out here: 136 repetitive lines, which define tT179, tT180, tT181, tT182, tT183, tT184, tT185, tT186, tT187, tT188, tT189, tT190 and more.

def tT233(j: Nat, k: Nat) -> Real:
    return tcs(k, cn(10))
# Left out here: 48 repetitive lines, which define tT234, tT235, tT236, tT237, tT238, tT239, tT240, tT241, tT242, tT243, tT244, tT245 and more.

assert all(trad(tT10(j, 1), tT10(j, 2), tT10(j, 3), tT10(j, 4), tT10(j, 5), tT10(j, 6)) < 0.61 * tT10(j, 0)
    and trad(tT118(j, 1), tT118(j, 2), tT118(j, 3), tT118(j, 4), tT118(j, 5), tT118(j, 6)) < 0.61 * tT118(j, 0)
    and trad(tT37(j, 1), tT37(j, 2), tT37(j, 3), tT37(j, 4), tT37(j, 5), tT37(j, 6)) < tT37(j, 0)
    and trad(tT156(j, 1), tT156(j, 2), tT156(j, 3), tT156(j, 4), tT156(j, 5), tT156(j, 6)) < tT156(j, 0)
    and trad(tT90(j, 1), tT90(j, 2), tT90(j, 3), tT90(j, 4), tT90(j, 5), tT90(j, 6)) < tT90(j, 0)
    and trad(tT181(j, 1), tT181(j, 2), tT181(j, 3), tT181(j, 4), tT181(j, 5), tT181(j, 6)) < tT181(j, 0)
    and trad(tT197(j, 1), tT197(j, 2), tT197(j, 3), tT197(j, 4), tT197(j, 5), tT197(j, 6)) < tT197(j, 0)
    and trad(tT213(j, 1), tT213(j, 2), tT213(j, 3), tT213(j, 4), tT213(j, 5), tT213(j, 6)) < tT213(j, 0)
    and trad(tT229(j, 1), tT229(j, 2), tT229(j, 3), tT229(j, 4), tT229(j, 5), tT229(j, 6)) < tT229(j, 0)
    and trad(tT255(j, 1), tT255(j, 2), tT255(j, 3), tT255(j, 4), tT255(j, 5), tT255(j, 6)) < tT255(j, 0) for j in range(eL()))
@table(eL(), eN(), 7)
def tF0(j: Nat, i: Nat, k: Nat) -> Real:
    return tvar(k, 1, gr(i), gr(i + 1))
@table(eL(), eN(), 7)
def tF1(j: Nat, i: Nat, k: Nat) -> Real:
    return tvar(k, 2, gz(j), gz(j + 1))
@table(eL(), eN(), 7)
def tF2(j: Nat, i: Nat, k: Nat) -> Real:
    return tmul(k, tF0(j, i, 0), tF0(j, i, 1), tF0(j, i, 2), tF0(j, i, 3), tF0(j, i, 4), tF0(j, i, 5), tF0(j, i, 6), tF0(j, i, 0), tF0(j, i, 1), tF0(j, i, 2), tF0(j, i, 3), tF0(j, i, 4), tF0(j, i, 5), tF0(j, i, 6))
def tF3(j: Nat, i: Nat, k: Nat) -> Real:
    return tcs(k, 0.3)
def tF4(j: Nat, i: Nat, k: Nat) -> Real:
    return tF1(j, i, k) + tF3(j, i, k)
@table(eL(), eN(), 7)
def tF5(j: Nat, i: Nat, k: Nat) -> Real:
    return tsm(k, 1 / 8, tF4(j, i, k))
def tF6(j: Nat, i: Nat, k: Nat) -> Real:
    return tsm(k, 4 / 121, tF2(j, i, k))
def tF7(j: Nat, i: Nat, k: Nat) -> Real:
    return tcs(k, 1)
def tF8(j: Nat, i: Nat, k: Nat) -> Real:
    return tF7(j, i, k) + tF6(j, i, k)
def tF9(j: Nat, i: Nat, k: Nat) -> Real:
    return tmul(k, tF5(j, i, 0), tF5(j, i, 1), tF5(j, i, 2), tF5(j, i, 3), tF5(j, i, 4), tF5(j, i, 5), tF5(j, i, 6), tF5(j, i, 0), tF5(j, i, 1), tF5(j, i, 2), tF5(j, i, 3), tF5(j, i, 4), tF5(j, i, 5), tF5(j, i, 6))
@table(eL(), eN(), 7)
def tF10(j: Nat, i: Nat, k: Nat) -> Real:
    return tF8(j, i, k) + tF9(j, i, k)
def tF11(j: Nat, i: Nat, k: Nat) -> Real:
    return tcen(k, tF10(j, i, k))
def tF12(j: Nat, i: Nat, k: Nat) -> Real:
    return tmul(k, tF11(j, i, 0), tF11(j, i, 1), tF11(j, i, 2), tF11(j, i, 3), tF11(j, i, 4), tF11(j, i, 5), tF11(j, i, 6), tF11(j, i, 0), tF11(j, i, 1), tF11(j, i, 2), tF11(j, i, 3), tF11(j, i, 4), tF11(j, i, 5), tF11(j, i, 6))
@table(eL(), eN(), 7)
def tF13(j: Nat, i: Nat, k: Nat) -> Real:
    return trs(k, tF10(j, i, 0), trad(tF10(j, i, 1), tF10(j, i, 2), tF10(j, i, 3), tF10(j, i, 4), tF10(j, i, 5), tF10(j, i, 6)), tF11(j, i, k), tF12(j, i, k))
def tF14(j: Nat, i: Nat, k: Nat) -> Real:
    return tcs(k, 1 / 2)
@table(eL(), eN(), 7)
def tF15(j: Nat, i: Nat, k: Nat) -> Real:
    return tsub(k, tF13(j, i, k), tF14(j, i, k))
@table(eL(), eN(), 7)
def tF16(j: Nat, i: Nat, k: Nat) -> Real:
    return tmul(k, tF5(j, i, 0), tF5(j, i, 1), tF5(j, i, 2), tF5(j, i, 3), tF5(j, i, 4), tF5(j, i, 5), tF5(j, i, 6), tF13(j, i, 0), tF13(j, i, 1), tF13(j, i, 2), tF13(j, i, 3), tF13(j, i, 4), tF13(j, i, 5), tF13(j, i, 6))
def tF17(j: Nat, i: Nat, k: Nat) -> Real:
    return tcen(k, tF15(j, i, k))
def tF18(j: Nat, i: Nat, k: Nat) -> Real:
    return tcen(k, tF16(j, i, k))
@table(eL(), eN(), 7)
def tF19(j: Nat, i: Nat, k: Nat) -> Real:
    return tmul(k, tF17(j, i, 0), tF17(j, i, 1), tF17(j, i, 2), tF17(j, i, 3), tF17(j, i, 4), tF17(j, i, 5), tF17(j, i, 6), tF17(j, i, 0), tF17(j, i, 1), tF17(j, i, 2), tF17(j, i, 3), tF17(j, i, 4), tF17(j, i, 5), tF17(j, i, 6))
@table(eL(), eN(), 7)
def tF20(j: Nat, i: Nat, k: Nat) -> Real:
    return tmul(k, tF17(j, i, 0), tF17(j, i, 1), tF17(j, i, 2), tF17(j, i, 3), tF17(j, i, 4), tF17(j, i, 5), tF17(j, i, 6), tF18(j, i, 0), tF18(j, i, 1), tF18(j, i, 2), tF18(j, i, 3), tF18(j, i, 4), tF18(j, i, 5), tF18(j, i, 6))
@table(eL(), eN(), 7)
def tF21(j: Nat, i: Nat, k: Nat) -> Real:
    return tmul(k, tF18(j, i, 0), tF18(j, i, 1), tF18(j, i, 2), tF18(j, i, 3), tF18(j, i, 4), tF18(j, i, 5), tF18(j, i, 6), tF18(j, i, 0), tF18(j, i, 1), tF18(j, i, 2), tF18(j, i, 3), tF18(j, i, 4), tF18(j, i, 5), tF18(j, i, 6))
@table(eL(), eN(), 7)
def tF22(j: Nat, i: Nat, k: Nat) -> Real:
    return pcf(0, k, tF15(j, i, 0), tF16(j, i, 0), trad(tF15(j, i, 1), tF15(j, i, 2), tF15(j, i, 3), tF15(j, i, 4), tF15(j, i, 5), tF15(j, i, 6)), trad(tF16(j, i, 1), tF16(j, i, 2), tF16(j, i, 3), tF16(j, i, 4), tF16(j, i, 5), tF16(j, i, 6)))
@table(eL(), eN(), 7)
def tF23(j: Nat, i: Nat, k: Nat) -> Real:
    return tpol(k, tF22(j, i, 0), tF22(j, i, 1), tF22(j, i, 2), tF22(j, i, 3), tF22(j, i, 4), tF22(j, i, 5), tF22(j, i, 6), tF17(j, i, k), tF18(j, i, k), tF19(j, i, k), tF20(j, i, k), tF21(j, i, k))
# Left out here: 32 repetitive lines, which define tF24, tF25, tF26, tF27, tF28, tF29, tF30, tF31, tF32, tF33, tF34.

def tF35(j: Nat, i: Nat, k: Nat) -> Real:
    return tsm(k, 2, tF34(j, i, k))
def tF36(j: Nat, i: Nat, k: Nat) -> Real:
    return tF30(j, i, k) + tF35(j, i, k)
@table(eL(), eN(), 7)
def tF37(j: Nat, i: Nat, k: Nat) -> Real:
    return tF27(j, i, k) + tF36(j, i, k)
@table(eL(), eN(), 7)
def tF38(j: Nat, i: Nat, k: Nat) -> Real:
    return pcf(8, k, tF15(j, i, 0), tF16(j, i, 0), trad(tF15(j, i, 1), tF15(j, i, 2), tF15(j, i, 3), tF15(j, i, 4), tF15(j, i, 5), tF15(j, i, 6)), trad(tF16(j, i, 1), tF16(j, i, 2), tF16(j, i, 3), tF16(j, i, 4), tF16(j, i, 5), tF16(j, i, 6)))
@table(eL(), eN(), 7)
def tF39(j: Nat, i: Nat, k: Nat) -> Real:
    return tpol(k, tF38(j, i, 0), tF38(j, i, 1), tF38(j, i, 2), tF38(j, i, 3), tF38(j, i, 4), tF38(j, i, 5), tF38(j, i, 6), tF17(j, i, k), tF18(j, i, k), tF19(j, i, k), tF20(j, i, k), tF21(j, i, k))
@table(eL(), eN(), 7)
def tF40(j: Nat, i: Nat, k: Nat) -> Real:
    return tmul(k, tF10(j, i, 0), tF10(j, i, 1), tF10(j, i, 2), tF10(j, i, 3), tF10(j, i, 4), tF10(j, i, 5), tF10(j, i, 6), tF39(j, i, 0), tF39(j, i, 1), tF39(j, i, 2), tF39(j, i, 3), tF39(j, i, 4), tF39(j, i, 5), tF39(j, i, 6))
def tF41(j: Nat, i: Nat, k: Nat) -> Real:
    return tsm(k, 1 / 2, tF40(j, i, k))
def tF42(j: Nat, i: Nat, k: Nat) -> Real:
    return tcs(k, 2.266)
@table(eL(), eN(), 7)
def tF43(j: Nat, i: Nat, k: Nat) -> Real:
    return tsub(k, tF1(j, i, k), tF42(j, i, k))
def tF44(j: Nat, i: Nat, k: Nat) -> Real:
    return tcs(k, -2.683)
# Left out here: 140 repetitive lines, which define tF45, tF46, tF47, tF48, tF49, tF50, tF51, tF52, tF53, tF54, tF55, tF56 and more.

def tF97(j: Nat, i: Nat, k: Nat) -> Real:
    return tcs(k, cn(10))
# Left out here: 34 repetitive lines, which define tF98, tF99, tF100, tF101, tF102, tF103, tF104, tF105, tF106, tF107, tF108, tF109 and more.

@table(eL(), eN(), 7)
def tF112(j: Nat, i: Nat, k: Nat) -> Real:
    return tsel(k, tF107(j, i, 0), trad(tF107(j, i, 1), tF107(j, i, 2), tF107(j, i, 3), tF107(j, i, 4), tF107(j, i, 5), tF107(j, i, 6)), tF111(j, i, k), 1)
# Left out here: 151 repetitive lines, which define tF113, tF114, tF115, tF116, tF117, tF118, tF119, tF120, tF121, tF122, tF123, tF124 and more.

def tF175(j: Nat, i: Nat, k: Nat) -> Real:
    return tsm(k, cn(12), tF174(j, i, k))
def tF176(j: Nat, i: Nat, k: Nat) -> Real:
    return tsub(k, tF99(j, i, k), tF175(j, i, k))
def tF177(j: Nat, i: Nat, k: Nat) -> Real:
    return tsm(k, cn(13) ** 2, tF2(j, i, k))
# Left out here: 132 repetitive lines, which define tF178, tF179, tF180, tF181, tF182, tF183, tF184, tF185, tF186, tF187, tF188, tF189 and more.

@table(eL(), eN(), 7)
def tF232(j: Nat, i: Nat, k: Nat) -> Real:
    return tsm(k, 2, tF231(j, i, k))
# Left out here: 47 repetitive lines, which define tF233, tF234, tF235, tF236, tF237, tF238, tF239, tF240, tF241, tF242, tF243, tF244 and more.

assert all(trad(tF10(j, i, 1), tF10(j, i, 2), tF10(j, i, 3), tF10(j, i, 4), tF10(j, i, 5), tF10(j, i, 6)) < 0.61 * tF10(j, i, 0)
    and trad(tF0(j, i, 1), tF0(j, i, 2), tF0(j, i, 3), tF0(j, i, 4), tF0(j, i, 5), tF0(j, i, 6)) < 0.61 * tF0(j, i, 0)
    and trad(tF178(j, i, 1), tF178(j, i, 2), tF178(j, i, 3), tF178(j, i, 4), tF178(j, i, 5), tF178(j, i, 6)) < 0.61 * tF178(j, i, 0)
    and trad(tF115(j, i, 1), tF115(j, i, 2), tF115(j, i, 3), tF115(j, i, 4), tF115(j, i, 5), tF115(j, i, 6)) < tF115(j, i, 0)
    and trad(tF133(j, i, 1), tF133(j, i, 2), tF133(j, i, 3), tF133(j, i, 4), tF133(j, i, 5), tF133(j, i, 6)) < tF133(j, i, 0)
    and trad(tF151(j, i, 1), tF151(j, i, 2), tF151(j, i, 3), tF151(j, i, 4), tF151(j, i, 5), tF151(j, i, 6)) < tF151(j, i, 0)
    and trad(tF169(j, i, 1), tF169(j, i, 2), tF169(j, i, 3), tF169(j, i, 4), tF169(j, i, 5), tF169(j, i, 6)) < tF169(j, i, 0) for j in range(eL()) for i in range(eN()))
def fco(e: Nat, j: Nat, i: Nat, k: Nat) -> Real:
    return tF185(j, i, k) if e == 0 else tF244(j, i, k) if e == 1 else tF245(j, i, k) if e == 2 else tF246(j, i, k) if e == 3 else tF247(j, i, k) if e == 4 else tF248(j, i, k) if e == 5 else tF250(j, i, k)
# Part 3. The one-electron inequality, by nonconforming finite elements. Cell (j, i) is [gr(i), gr(i + 1)] x [gz(j), gz(j + 1)].
def eM() -> Nat: ...
def cd(k: Nat, j: Nat, i: Nat) -> Real: ...
def eko(k: Nat, j: Nat, i: Nat) -> Real: ...
# The proof works for any function sdat. It is stored as differences of integers, only to keep data.npz small.
def sby(k: Nat, s: Nat, d: Nat, u: Nat, j: Nat) -> Nat: ...
def sdg(j: Nat, u: Nat) -> Real: ...
def spr(s: Nat, j: Nat, u: Nat, v: Nat) -> Real: ...
def squ(s: Nat) -> Real: ...
def szig(r: Nat) -> Nat:
    return 1099511627776 + r // 2 if r % 2 == 0 else 1099511627776 - (r + 1) // 2
@table(2, eN() + eM(), eN() + 1, eL())
def sint(s: Nat, d: Nat, u: Nat, j: Nat) -> Nat:
    return (1099511627776 if u == 0 or j == 0 else szig(sum(sby(k, s, d, u - 1, j) * 256 ** k for k in range(4))) + sint(s, d, u - 1, j) + sint(s, d, u, j - 1) - sint(s, d, u - 1, j - 1) - 1099511627776)
def slow(s: Nat, j: Nat, u: Nat, v: Nat) -> Real:
    return (real(sint(s, u - v, u + 1, j) if u < eN() else sint(s, u, v + 1, j)) - 1099511627776 if v < eN() else spr(s, j, u - eN(), v - eN())) * squ(s) * sdg(j, u) * sdg(j, v)
def sdat(s: Nat, j: Nat, u: Nat, v: Nat) -> Real:
    return slow(s, j, max(u, v), min(u, v))
def tmid(a0: Real, a3: Real, a5: Real) -> Real:
    return a0 + (a3 + a5) / 2
def teps(a3: Real, a4: Real, a5: Real, a6: Real) -> Real:
    return abs(a3) / 2 + abs(a4) + abs(a5) / 2 + a6
def fep(e: Nat, j: Nat, i: Nat) -> Real:
    return teps(fco(e, j, i, 3), fco(e, j, i, 4), fco(e, j, i, 5), fco(e, j, i, 6))
@table(eL(), eN(), 3, 7)
def mco(j: Nat, i: Nat, d: Nat, e: Nat) -> Real:
    return fco(e, j, i, d) if 0 < d else tmid(fco(e, j, i, 0), fco(e, j, i, 3), fco(e, j, i, 5)) - (fep(0, j, i) + fep(1, j, i) / sqrt(gr(i + 1)) + fep(2, j, i) if e == 0
        else fep(3, j, i) + fep(1, j, i) * sqrt(gr(i + 1)) + fep(4, j, i) if e == 3 else fep(5, j, i) + fep(2, j, i) + fep(4, j, i) if e == 5 else fep(6, j, i) if e == 6 else 0)
def hwr(i: Nat) -> Real:
    return (gr(i + 1) - gr(i)) / 2
def hwz(j: Nat) -> Real:
    return (gz(j + 1) - gz(j)) / 2
def are2(j: Nat, i: Nat) -> Real:
    return (gr(i + 1) - gr(i)) * (gz(j + 1) - gz(j))
def ix3(p: Nat, q: Nat) -> Nat:
    return p + q + min(min(p, q), 1)
def nco(j: Nat, i: Nat, e: Nat) -> Real:
    return mco(j, i, 0, e) - cd(e, j, i) - (cd(6, j, i) * hwr(i) ** 2 / 2 if e == 3 else cd(6, j, i) * hwz(j) ** 2 / 2 if e == 5 else 0)
def tco(j: Nat, i: Nat, e: Nat) -> Real:
    return mco(j, i, 0, e) - (-cd(6, j, i) if e == 0 else cd(6, j, i) * hwr(i) ** 2 / 2 + cd(7, j, i) if e == 3 else cd(6, j, i) * hwz(j) ** 2 / 2 + cd(8, j, i) if e == 5 else 0)
def blk(j: Nat, i: Nat, x: Real, y: Real, p: Nat, q: Nat) -> Real:
    e = ix3(p % 3, q % 3)
    return cd(e, j, i) if p < 3 and q < 3 else x * mco(j, i, 1, e) + y * mco(j, i, 2, e) + (0 if p < 3 or q < 3 else tco(j, i, e))
def lam6(j: Nat, i: Nat) -> Real:
    return abs(mco(j, i, 1, 6)) + abs(mco(j, i, 2, 6))
def aco(j: Nat, i: Nat) -> Real:
    return mco(j, i, 0, 6) - lam6(j, i) ** 2 / (mco(j, i, 0, 6) - lam6(j, i))
def kup(c: Nat, n: Real, p: Real, q: Real, r: Real, s: Real, t: Real, u: Real, v: Real) -> Real:
    return (p + u if c == 0 or c == 24 else 2 * (u - p) if c == 4 else q + v if c == 6 or c == 12 else 2 * (v - q) if c == 7 else r if c == 1 or c == 14 else -r if c == 2 or c == 9
        else -s - 4 * u if c == 3 else s - 4 * u if c == 19 else -t - 4 * v if c == 8 else t - 4 * v if c == 13 else n + 4 * u + 4 * v if c == 18 else 0)
def kco(j: Nat, i: Nat, a: Nat, b: Nat) -> Real:
    return kup(5 * a + b, nco(j, i, 0), nco(j, i, 3) / (4 * hwr(i) ** 2), nco(j, i, 5) / (4 * hwz(j) ** 2), nco(j, i, 4) / (2 * hwr(i) * hwz(j)), nco(j, i, 1) / hwr(i), nco(j, i, 2) / hwz(j),
        3 * cd(7, j, i) / (4 * hwr(i) ** 2), 3 * cd(8, j, i) / (4 * hwz(j) ** 2))
# s = 0 is the part of the orbital that is symmetric around the axis, and s = 1 the rest. sch holds the Schur complements between strips.
def lcl(s: Nat, j: Nat, i: Nat, a: Nat, b: Nat) -> Real:
    return are2(j, i) * (kco(j, i, a, b) + (s * aco(j, i) if a == 3 and b == 3 else 0))
def sch(s: Nat, j: Nat, u: Nat, v: Nat) -> Real:
    return sdat(s, j, u, v) if 0 < j and j < eL() else (cn(14) if j == 0 else -1) if u == v and eN() <= u else 0
def eks(s: Nat, k: Nat, j: Nat, i: Nat) -> Real:
    return are2(j, i) * eko(k, j, i) if s == 0 else 0
@table(2, eL(), eM(), 4 * (eN() + eM()))
def phk(s: Nat, j: Nat, k: Nat, p: Nat) -> Real:
    return (eks(s, k, j, p // 4) if p % 4 == 3 and p // 4 < eN() else 0) + (1 if p == 4 * (eN() + k) + 1 else 0) - (1 if p == 4 * (eN() + k) + 2 else 0)
def band(s: Nat, j: Nat, p: Nat, q: Nat) -> Real:
    return sum(lcl(s, j, t, p - 4 * t, q - 4 * t) if (4 * t <= p and p < 4 * t + 5) and (4 * t <= q and q < 4 * t + 5) else 0 for t in range(eN())) if p < q + 5 and q < p + 5 else 0
def strp(s: Nat, j: Nat, p: Nat, q: Nat) -> Real:
    return (band(s, j, p, q) + (sch(s, j, p // 4, q // 4) if p % 4 == 1 and q % 4 == 1 else 0) - (sch(s, j + 1, p // 4, q // 4) if p % 4 == 2 and q % 4 == 2 else 0)
        + cn(14) * sum(phk(s, j, k, p) * phk(s, j, k, q) for k in range(eM())) + (1 if p == q and 4 * eN() < p and (p % 4 == 0 or p % 4 == 3) else 0))
assert (0 < eL() and 0 < eM() and 0 < gr(0) and 50 <= gr(eN()) and gz(0) <= -50 and 50 <= gz(eL()) and all(gr(i) < gr(i + 1) for i in range(eN())) and all(gz(j) < gz(j + 1) for j in range(eL())) and 0 <= cn(11)
    and 2 * sum(sum(sum(are2(j, i) * eko(k, j, i) ** 2 * (2 / (gr(i) + gr(i + 1)) + ((gr(i + 1) - gr(i)) / (gr(i) + gr(i + 1))) ** 2 / gr(i) / 3) for i in range(eN())) for j in range(eL())) for k in range(eM())) < 10 * cn(10))
assert all((0 <= cd(6, j, i) and 0 <= cd(7, j, i) and 0 <= cd(8, j, i) and 0 <= aco(j, i)) and lam6(j, i) < mco(j, i, 0, 6)
    and all(psd(6, lambda p, q: blk(j, i, 2 * real(x) - 1, 2 * real(y) - 1, p, q)) for x in range(2) for y in range(2)) for j in range(eL()) for i in range(eN()))
assert all(psd(4 * (eN() + eM()), lambda p, q: strp(s, j, p, q)) for j in range(eL()) for s in range(2))
assert 0 <= cn(2) and 0 <= cn(3) and 0 <= cn(4) and 0 <= cn(5) and 0 <= cn(7) and cn(8) <= 6.12965 * cn(5) and 10462 * cn(5) + 10 * cn(9) <= (6.12965 * cn(5) - cn(8)) * 160000
assert 6.781269263 <= cn(12)
```

## Proof

Comments that start with `-->` or `/->` are Lean's own output: what is new in the first goal and its hypotheses before the next tactic, apart from very long entries. In them, … is a subterm that hasn't changed since that goal or hypothesis was last shown.

```lean
open MeasureTheory Function Filter Topology
open scoped ContDiff RealInnerProductSpace
set_option autoImplicit false
noncomputable section

section PartA1
section calculus
variable {E F : Type} [NormedAddCommGroup E] [NormedSpace ℝ E] [NormedAddCommGroup F] [NormedSpace ℝ F]
def dv (v : E) (f : E → ℝ) (x : E) : ℝ := fderiv ℝ f x v
structure Tst (f : E → ℝ) : Prop where
  sm : ContDiff ℝ ∞ f
  cs : HasCompactSupport f
lemma ContDiff.dif {f : E → F} (h : ContDiff ℝ ∞ f) : Differentiable ℝ f := h.differentiable (by simp)
lemma smooth_dv {f : E → ℝ} (h : ContDiff ℝ ∞ f) (v : E) : ContDiff ℝ ∞ (dv v f) :=
  (h.fderiv_right (by simp)).clm_apply contDiff_const
@[fun_prop] lemma smooth_dv' {f : E → ℝ} {g : F → E} (h : ContDiff ℝ ∞ f) (hg : ContDiff ℝ ∞ g) (v : E) :
    ContDiff ℝ ∞ (fun x => dv v f (g x)) := (smooth_dv h v).comp hg
@[fun_prop] lemma cont_dv {X : Type} [TopologicalSpace X] {f : E → ℝ} {g : X → E} (h : ContDiff ℝ ∞ f) (hg : Continuous g) (v : E) :
    Continuous (fun x => dv v f (g x)) := (smooth_dv h v).continuous.comp hg
lemma has_dv {f : E → ℝ} (h : ContDiff ℝ ∞ f) (v x : E) : HasDerivAt (fun t : ℝ => f (x + t • v)) (dv v f x) 0 :=
  (h.dif x).hasFDerivAt.hasLineDerivAt v
lemma dv_eq {f : E → ℝ} (h : ContDiff ℝ ∞ f) {v x : E} {a : ℝ} (h2 : HasDerivAt (fun t : ℝ => f (x + t • v)) a 0) : dv v f x = a :=
  (has_dv h v x).unique h2
lemma dv_line {f : E → ℝ} {g : F → ℝ} (h : ContDiff ℝ ∞ f) (hg : ContDiff ℝ ∞ g) {v x : E} {u y : F}
    (h2 : ∀ t : ℝ, f (x + t • v) = g (y + t • u)) : dv v f x = dv u g y :=
  dv_eq h (by simpa only [h2] using has_dv hg u y)
@[simp] lemma dv_const (c : ℝ) (v x : E) : dv v (fun _ => c) x = 0 := by simp [dv]
lemma dv_add {f g : E → ℝ} (h : ContDiff ℝ ∞ f) (hg : ContDiff ℝ ∞ g) (v x : E) :
    dv v (fun x => f x + g x) x = dv v f x + dv v g x := dv_eq (h.add hg) ((has_dv h v x).add (has_dv hg v x))
lemma dv_sub {f g : E → ℝ} (h : ContDiff ℝ ∞ f) (hg : ContDiff ℝ ∞ g) (v x : E) :
    dv v (fun x => f x - g x) x = dv v f x - dv v g x := dv_eq (h.sub hg) ((has_dv h v x).sub (has_dv hg v x))
lemma dv_mul {f g : E → ℝ} (h : ContDiff ℝ ∞ f) (hg : ContDiff ℝ ∞ g) (v x : E) :
    dv v (fun x => f x * g x) x = dv v f x * g x + f x * dv v g x :=
  dv_eq (h.mul hg) (by simpa using (has_dv h v x).fun_mul (has_dv hg v x))
lemma dv_cmul {g : E → ℝ} (c : ℝ) (hg : ContDiff ℝ ∞ g) (v x : E) :
    dv v (fun x => c * g x) x = c * dv v g x := by rw [dv_mul contDiff_const hg]; /-> ⊢ dv v (fun x => c) x * g x + c * dv v g x = c * dv v g x -/ simp
lemma dv_sum {ι : Type} (s : Finset ι) {f : ι → E → ℝ} (h : ∀ i, ContDiff ℝ ∞ (f i)) (v x : E) :
    dv v (fun x => ∑ i ∈ s, f i x) x = ∑ i ∈ s, dv v (f i) x :=
  dv_eq (ContDiff.sum fun i _ => h i) (HasDerivAt.fun_sum fun i _ => has_dv (h i) v x)
lemma dv_scale {f : E → ℝ} (h : ContDiff ℝ ∞ f) (c : ℝ) (v x : E) :
    dv v (fun x => f (c • x)) x = c * dv v f (c • x) := by
  rw [dv_line (u := c • v) (y := c • x) (by fun_prop) h (fun t => by rw [smul_add, smul_comm])]; simp [dv]
lemma dv_out {f : E → ℝ} {x : E} (h : x ∉ tsupport f) : f x = 0 ∧ ∀ v, dv v f x = 0 :=
  ⟨image_eq_zero_of_notMem_tsupport h, fun v => by simp [dv, fderiv_of_notMem_tsupport ℝ h]⟩
lemma Tst.d {f : E → ℝ} (h : Tst f) (v : E) : Tst (dv v f) := ⟨smooth_dv h.sm v, h.cs.fderiv_apply ℝ v⟩
lemma Tst.mul {f g : E → ℝ} (h : Tst f) (hg : ContDiff ℝ ∞ g) : Tst (fun x => g x * f x) := ⟨hg.mul h.sm, h.cs.mul_left⟩
def InB (R : ℝ) (f : E → ℝ) : Prop := ∀ x, R < ‖x‖ → f x = 0
lemma Tst.inB {f : E → ℝ} (h : Tst f) : ∃ R > 0, InB R f := by
  obtain ⟨R, h0, hR⟩ := h.cs.exists_pos_le_norm
  --> R : ℝ;  h0 : 0 < R;  hR : ∀ (x : E), R ≤ ‖x‖ → f x = 0
  exact ⟨R, h0, fun x hx => hR x hx.le⟩
omit [NormedSpace ℝ E] in
lemma InB.ts {f : E → ℝ} {R : ℝ} (h : InB R f) : tsupport f ⊆ Metric.closedBall 0 R :=
  closure_minimal (fun x hx => by by_contra hh; exact hx (h x (by simpa using hh))) Metric.isClosed_closedBall
lemma InB.tst [FiniteDimensional ℝ E] {f : E → ℝ} {R : ℝ} (h : InB R f) (hf : ContDiff ℝ ∞ f) : Tst f :=
  ⟨hf, (isCompact_closedBall 0 R).of_isClosed_subset (isClosed_tsupport f) h.ts⟩
lemma Tst.comp [FiniteDimensional ℝ F] {f : E → ℝ} (h : Tst f) {T : F → E} (hT : ContDiff ℝ ∞ T) (h2 : ∀ x, ‖x‖ ≤ ‖T x‖) :
    Tst (fun x => f (T x)) := by
  obtain ⟨R, _, hR⟩ := h.inB
  --> R : ℝ;  left✝ : R > 0;  hR : InB R f
  exact InB.tst (R := R) (fun x hx => hR _ (hx.trans_le (h2 x))) (h.sm.comp hT)
end calculus

section hasint
variable {X : Type} [MeasureSpace X] {F G : X → ℝ} {a b : ℝ}
structure HI (F : X → ℝ) (a : ℝ) : Prop where
  int : Integrable F
  eq : ∫ x, F x = a
lemma MeasureTheory.Integrable.hi (h : Integrable F) : HI F (∫ x, F x) := ⟨h, rfl⟩
lemma HI.add (h : HI F a) (g : HI G b) : HI (fun x => F x + G x) (a + b) := ⟨h.1.add g.1, by rw [integral_add h.1 g.1, h.2, g.2]⟩
lemma HI.sub (h : HI F a) (g : HI G b) : HI (fun x => F x - G x) (a - b) := ⟨h.1.sub g.1, by rw [integral_sub h.1 g.1, h.2, g.2]⟩
lemma HI.mul (h : HI F a) (c : ℝ) : HI (fun x => c * F x) (c * a) := ⟨h.1.const_mul c, by rw [integral_const_mul, h.2]⟩
lemma HI.sum {ι : Type} (s : Finset ι) {F : ι → X → ℝ} {a : ι → ℝ} (h : ∀ i, HI (F i) (a i)) :
    HI (fun x => ∑ i ∈ s, F i x) (∑ i ∈ s, a i) := …  -- left out, as it's much like another proof
lemma HI.le (h : HI F a) (g : HI G b) (H : ∀ x, F x ≤ G x) : a ≤ b := by rw [← h.2, ← g.2]; exact integral_mono h.1 g.1 H
lemma HI.le_ae (h : HI F a) (g : HI G b) (H : ∀ᵐ x, F x ≤ G x) : a ≤ b := by rw [← h.2, ← g.2]; exact integral_mono_ae h.1 g.1 H
lemma HI.nn (h : HI F a) (H : ∀ x, 0 ≤ F x) : 0 ≤ a := by rw [← h.2]; exact integral_nonneg H
lemma HI.congr (h : HI F a) (H : ∀ x, F x = G x) : HI G a := by rwa [← funext H]
end hasint

section li
variable {E : Type} [NormedAddCommGroup E] [NormedSpace ℝ E] [FiniteDimensional ℝ E] [MeasureSpace E] [BorelSpace E]
  [(volume : Measure E).IsAddHaarMeasure] {F G : E → ℝ}
structure LI (F : E → ℝ) : Prop where
  li : LocallyIntegrable F
lemma LI.c (h : Continuous F) : LI F := ⟨h.locallyIntegrable⟩
lemma LI.add (h : LI F) (g : LI G) : LI (fun x => F x + G x) := ⟨h.1.add g.1⟩
lemma LI.sub (h : LI F) (g : LI G) : LI (fun x => F x - G x) := ⟨h.1.sub g.1⟩
lemma LI.ml (h : Continuous F) (g : LI G) : LI (fun x => F x * G x) := ⟨g.1.continuous_mul h⟩
lemma LI.mr (h : Continuous F) (g : LI G) : LI (fun x => G x * F x) := ⟨g.1.mul_continuous h⟩
lemma LI.div (c : ℝ) (g : LI G) : LI (fun x => G x / c) := LI.mr continuous_const g
lemma LI.sum {ι : Type} {s : Finset ι} {F : ι → E → ℝ} (h : ∀ i, LI (F i)) : LI (fun x => ∑ i ∈ s, F i x) :=
  ⟨locallyIntegrable_finsetSum _ fun i _ => (h i).1⟩
lemma Tst.int {f : E → ℝ} (h : Tst f) (hF : LI F) (h0 : ∀ x, f x = 0 → (∀ v, dv v f x = 0) → F x = 0) : Integrable F :=
  (hF.1.integrableOn_isCompact h.cs).integrable_of_forall_notMem_eq_zero fun x hx => h0 x (dv_out hx).1 (dv_out hx).2
def ms (f : E → ℝ) : ℝ := ∫ x, f x ^ 2
lemma ms_nn (f : E → ℝ) : 0 ≤ ms f := integral_nonneg fun _ => sq_nonneg _
lemma Tst.hms {f : E → ℝ} (h : Tst f) : HI (fun x => f x ^ 2) (ms f) :=
  (h.int (F := fun x => f x ^ 2) (.c (h.sm.continuous.pow 2)) (by intro x a _; simp [a])).hi
lemma Tst.i {f : E → ℝ} (h : Tst f) : Integrable f := h.int (.c h.sm.continuous) fun _ a _ => a
lemma Tst.hdv {f : E → ℝ} (h : Tst f) (v : E) : HI (dv v f) 0 := by
  refine ⟨(h.d v).i, ?_⟩
  --> ⊢ ∫ (x : E), dv v f x = 0
  have := integral_mul_fderiv_eq_neg_fderiv_mul_of_integrable (μ := volume) (f := fun _ : E => (1:ℝ)) (g := f) (v := v) (by simp)
    ((h.d v).i.const_mul 1) (h.i.const_mul 1) (by simp) (fun x _ => h.sm.dif x)
  --> this : ∫ (x : E), 1 * (fderiv ℝ f x) v = -∫ (x : E), (fderiv ℝ (fun x => 1) x) v * f x
  simpa [dv] using this
lemma Tst.ms0 {f : E → ℝ} (h : Tst f) (h0 : ms f = 0) : f = fun _ => 0 := by
  have := (integral_eq_zero_iff_of_nonneg (fun _ => sq_nonneg _) h.hms.1).1 h0
  --> this : (fun x => f x ^ 2) =ᵐ[volume] 0
  have := ((h.sm.continuous.pow 2).ae_eq_iff_eq volume continuous_const).1 this
  --> this : f ^ 2 = fun x => Real.zero✝
  ext x; /-> x : E  ⊢ f x = 0 -/ exact (pow_eq_zero_iff two_ne_zero).1 (congrFun this x)
end li

abbrev Cf (N : ℕ) := Fin N → Space
def e3 (k : Fin 3) : Space := EuclideanSpace.single k 1
def ee {N : ℕ} (i : Fin N) (k : Fin 3) : Cf N := Pi.single i (e3 k)
def ins {N : ℕ} (i : Fin (N+1)) (p : Space) (y : Cf N) : Cf (N+1) := i.insertNth p y
section cf
variable {N : ℕ}
@[simp] lemma ins_same (i : Fin (N+1)) (p y) : ins i p y i = p := by simp [ins]
@[simp] lemma ins_above (i : Fin (N+1)) (p y j) : ins i p y (i.succAbove j) = y j := by simp [ins]
@[simp] lemma upd_ins (i : Fin (N+1)) (p q y) : update (ins i p y) i q = ins i q y := by simp [ins]
def insE (i : Fin (N+1)) : Space × Cf N ≃ᵐ Cf (N+1) := (MeasurableEquiv.piFinSuccAbove (fun _ => Space) i).symm
lemma ins_mp (i : Fin (N+1)) : MeasurePreserving (insE i) (volume.prod volume) volume :=
  (volume_preserving_piFinSuccAbove (fun _ => Space) i).symm
lemma ins_int (i : Fin (N+1)) {F : Cf (N+1) → ℝ} : Integrable (fun z : Space × Cf N => F (ins i z.1 z.2)) (volume.prod volume) ↔ Integrable F :=
  (ins_mp i).integrable_comp_emb (insE i).measurableEmbedding
lemma HI.fub1 (i : Fin (N+1)) {F : Cf (N+1) → ℝ} {a} (h : HI F a) : HI (fun p => ∫ y, F (ins i p y)) a :=
  ⟨((ins_int i).2 h.1).integral_prod_left, (integral_prod _ ((ins_int i).2 h.1)).symm.trans (((ins_mp i).integral_comp' F).trans h.2)⟩
lemma HI.fub2 (i : Fin (N+1)) {F : Cf (N+1) → ℝ} {a} (h : HI F a) : HI (fun y => ∫ p, F (ins i p y)) a :=
  ⟨((ins_int i).2 h.1).integral_prod_right, (integral_prod_symm _ ((ins_int i).2 h.1)).symm.trans (((ins_mp i).integral_comp' F).trans h.2)⟩
lemma HI.slice (i : Fin N) {F : Cf N → ℝ} {a} (h : HI F a) (H : ∀ x, 0 ≤ ∫ p, F (update x i p)) : 0 ≤ a := by
  cases N with
  --> i : Fin 0;  F : Cf 0 → ℝ;  H : ∀ (x : Fin 0 → Space), 0 ≤ ∫ (p : Space), F (update x i p)
  | zero => exact i.elim0
  --> i : Fin (N + 1);  F : Cf (N + 1) → ℝ
  --> H : ∀ (x : Fin (N + 1) → Space), 0 ≤ ∫ (p : Space), F (update x i p)
  | succ N => exact (h.fub2 i).nn fun y => by simpa using H (ins i 0 y)
lemma cf_le {x : Cf N} {M} {y : Cf M} (h : ∀ i, ∃ j, x i = y j) : ‖x‖ ≤ ‖y‖ :=
  (pi_norm_le_iff_of_nonneg (norm_nonneg _)).2 fun i => by obtain ⟨j, h⟩ := h i; rw [h]; /-> j : Fin M;  h : x i = y j  ⊢ ‖y j‖ ≤ ‖y‖ -/ exact norm_le_pi_norm y j
lemma LI.lift {k : Space → ℝ} (hk : LI k) (i : Fin (N+1)) (h : Cf N → Space) (hh : Continuous h) :
    LI (fun x : Cf (N+1) => k (x i - h (fun j => x (i.succAbove j)))) := by
  refine ⟨locallyIntegrable_iff.2 fun K hK => ?_⟩
  --> K : Set (Cf (N + 1));  hK : IsCompact K
  --> ⊢ IntegrableOn (fun x => k (x i - h fun j => x (i.succAbove j))) K volume
  have K1 := hK.image (f := fun x : Cf (N+1) => fun j => x (i.succAbove j)) (by fun_prop)
  --> K1 : IsCompact ((fun x j => x (i.succAbove j)) '' K)
  have K2 := hK.image (f := fun x : Cf (N+1) => x i - h fun j => x (i.succAbove j)) (by fun_prop)
  --> K2 : IsCompact ((fun x => x i - h fun j => x (i.succAbove j)) '' K)
  have I1 := ((locallyIntegrable_const (μ := volume) (1:ℝ)).integrableOn_isCompact K1).integrable_indicator K1.measurableSet
  --> I1 : Integrable (((fun x j => x (i.succAbove j)) '' K).indicator fun x => 1) volume
  have I2 := (hk.1.integrableOn_isCompact K2).integrable_indicator K2.measurableSet
  --> I2 : Integrable (((fun x => x i - h fun j => x (i.succAbove j)) '' K).indicator k) volume
  have mp := (MeasurePreserving.id (volume : Measure (Cf N))).skew_product (μc := volume) (μd := volume) (g := fun y (p : Space) => p - h y)
    (by apply Continuous.measurable; fun_prop) (.of_forall fun y => map_sub_right_eq_self _ _)
  --> mp : MeasurePreserving (fun p => (id p.1, p.2 - h p.1)) (volume.prod volume) (volume.prod volume)
  have I := (mp.integrable_comp_of_integrable (I1.mul_prod I2)).swap
  --> I : Integrable (((fun z => ((fun x j => x (i.succAbove j)) '' K).indicator (fun x => 1) z.1 * ((fun x => x i - h fun j => x (i.succAbove j)) '' K).indicator k z.2) ∘ fun p => (id p.1, p.2 - h p.1)) ∘ Prod.swap) (volume.prod volume)
  have I3 := ((ins_mp i).symm _).integrable_comp_of_integrable I
  --> I3 : Integrable ((((fun z => ((fun x j => x (i.succAbove j)) '' K).indicator (fun x => 1) z.1 * ((fun x => x i - h fun j => x (i.succAbove j)) '' K).indicator k z.2) ∘ fun p => (id p.1, p.2 - h p.1)) ∘ Prod.swap) ∘ ⇑(insE i).symm) volume
  refine I3.integrableOn.congr_fun (fun x hx => ?_) hK.measurableSet
  --> x : Cf (N + 1);  hx : x ∈ K
  --> ⊢ ((((fun z => ((fun x j => x (i.succAbove j)) '' K).indicator (fun x => 1) z.1 * ((fun x => x i - h fun j => x (i.succAbove j)) '' K).indicator k z.2) ∘ fun p => (id p.1, p.2 - h p.1)) ∘ Prod.swap) ∘ ⇑(insE i).symm) x = …
  change Set.indicator _ _ (fun j => x (i.succAbove j)) * Set.indicator _ k (x i - h fun j => x (i.succAbove j)) = _
  --> ⊢ (… (fun x => 1) fun j => x (i.succAbove j)) * … k … = k (x i - h fun j => x (i.succAbove j))
  rw [Set.indicator_of_mem (by exact ⟨x, hx, rfl⟩), Set.indicator_of_mem (by exact ⟨x, hx, rfl⟩), one_mul]
lemma LI.one {k : Space → ℝ} (hk : LI k) (i : Fin N) : LI (fun x : Cf N => k (x i)) := by
  cases N with
  --> i : Fin 0
  | zero => exact i.elim0
  --> i : Fin (N + 1)
  | succ N => simpa using hk.lift i (fun _ => 0) continuous_const
lemma LI.two {k : Space → ℝ} (hk : LI k) (i j : Fin N) : LI (fun x : Cf N => k (x i - x j)) := by
  cases N with
  --> i j : Fin 0
  | zero => exact i.elim0
  | succ N =>
    --> i j : Fin (N + 1)
    obtain rfl | ⟨j, rfl⟩ := Fin.eq_self_or_eq_succAbove i j
    --> ⊢ LI fun x => k (x j - x j)
    · simp only [sub_self]; /-> ⊢ LI fun x => k 0 -/ exact .c continuous_const
    --> j : Fin N  ⊢ LI fun x => k (x i - x (i.succAbove j))
    · exact hk.lift i (fun y => y j) (by fun_prop)
lemma LI.shift {k : Space → ℝ} (hk : LI k) (a : Space) : LI (fun x => k (x - a)) := by
  refine ⟨(locallyIntegrable_map_homeomorph (Homeomorph.subRight a)).1 ?_⟩
  have : Measure.map (Homeomorph.subRight a) volume = volume := map_sub_right_eq_self _ _
  rw [this]; exact hk.1
lemma li_inv : LI (fun x : Space => 1 / ‖x‖) :=
  ⟨locallyIntegrable_of_norm_le_rpow (C := 1) (α := 1) (by simp) (by simp) (.of_forall fun x => by simp [Real.rpow_neg_one])
    (Measurable.aestronglyMeasurable (by fun_prop))⟩
lemma Tst.upd {ψ : Cf N → ℝ} (h : Tst ψ) (x i) : Tst (fun p => ψ (update x i p)) :=
  h.comp (contDiff_update _ x i) fun p => by simpa using norm_le_pi_norm (update x i p) i
lemma dv_upd {ψ : Cf N → ℝ} (h : Tst ψ) (x i k p) : dv (e3 k) (fun p => ψ (update x i p)) p = dv (ee i k) ψ (update x i p) :=
  dv_line (h.upd x i).sm h.sm fun t => by
    --> ⊢ ψ (update x i (p + t • e3 k)) = ψ (update x i p + t • ee i k)
    congr 1; funext j; by_cases h : j = i
    --> j : Fin N;  h : j = i  ⊢ update x i (p + t • e3 k) j = (update x i p + t • ee i k) j
    · subst h; /-> h : Tst ψ  ⊢ update x j (p + t • e3 k) j = (update x j p + t • ee j k) j -/ simp [ee]
    --> j : Fin N;  h : ¬j = i  ⊢ update x i (p + t • e3 k) j = (update x i p + t • ee i k) j
    · simp [ee, h]
lemma Tst.ins {ψ : Cf (N+1) → ℝ} (h : Tst ψ) (i p) : Tst (fun y => ψ (ins i p y)) := by
  refine h.comp (contDiff_pi.2 fun j => ?_) fun y => cf_le fun j => ⟨i.succAbove j, by simp⟩
  obtain rfl | ⟨j, rfl⟩ := Fin.eq_self_or_eq_succAbove i j <;> simp <;> fun_prop
lemma dv_ins {ψ : Cf (N+1) → ℝ} (h : Tst ψ) (i p j k y) : dv (ee j k) (fun y => ψ (ins i p y)) y = dv (ee (i.succAbove j) k) ψ (ins i p y) :=
  dv_line (h.ins i p).sm h.sm fun t => by
    --> ⊢ ψ (ins i p (y + t • ee j k)) = ψ (ins i p y + t • ee (i.succAbove j) k)
    congr 1; funext l
    --> l : Fin (N + 1)  ⊢ ins i p (y + t • ee j k) l = (ins i p y + t • ee (i.succAbove j) k) l
    obtain rfl | ⟨l, rfl⟩ := Fin.eq_self_or_eq_succAbove i l <;> simp [ee, Pi.single_apply]
lemma dv_one {w : Space → ℝ} (h : ContDiff ℝ ∞ w) (i j : Fin N) (k) (x : Cf N) :
    dv (ee i k) (fun x => w (x j)) x = if j = i then dv (e3 k) w (x j) else 0 := by
  rw [dv_line (f := fun x : Cf N => w (x j)) (v := ee i k) (x := x) (u := ee i k j) (y := x j) (by fun_prop) h fun t => rfl]
  --> ⊢ dv (ee i k j) w (x j) = if j = i then dv (e3 k) w (x j) else 0
  by_cases h : j = i <;> simp [ee, h, dv]

def zn : ℕ → ℝ | 0 => 2.266 | 1 => -2.683 | 2 => -5.932 | _ => 4.916
def qn : ℕ → ℝ | 0 => 4/9 | 1 => 3/9 | _ => 1/9
lemma qn_nn (k) : 0 ≤ qn k := by unfold qn; /-> ⊢ 0 ≤ match k with | 0 => 4 / 9 | 1 => 3 / 9 | x => 1 / 9 -/ split <;> norm_num
def Rn (k : ℕ) : Space := !₂[0, 0, zn k]
def Vn (p : Space) : ℝ := ∑ k ∈ Finset.range 4, qn k * (1 / ‖p - Rn k‖)
lemma Vn_nn (p) : 0 ≤ Vn p := Finset.sum_nonneg fun k _ => mul_nonneg (qn_nn k) (by positivity)
def Ree (x : Cf N) : ℝ := (∑ i, ∑ j, 1 / ‖x i - x j‖) / 2
def Ven (x : Cf N) : ℝ := ∑ i, Vn (x i)
def kin (ψ : Cf N → ℝ) (x : Cf N) : ℝ := ∑ i, ∑ k, dv (ee i k) ψ x ^ 2
lemma Ree_nn (x : Cf N) : 0 ≤ Ree x := by unfold Ree; /-> ⊢ 0 ≤ (∑ i, ∑ j, 1 / ‖x i - x j‖) / 2 -/ positivity
lemma Ven_nn (x : Cf N) : 0 ≤ Ven x := Finset.sum_nonneg fun _ _ => Vn_nn _
lemma kin_nn (ψ) (x : Cf N) : 0 ≤ kin ψ x := by unfold kin; /-> ⊢ 0 ≤ ∑ i, ∑ k, dv (ee i k) ψ x ^ 2 -/ positivity
def den (Z e : ℝ) (ψ : Cf N → ℝ) (x : Cf N) : ℝ := kin ψ x / 2 + (Ree x - Z * Ven x - e) * ψ x ^ 2
def qf (Z e : ℝ) (ψ : Cf N → ℝ) : ℝ := ∫ x, den Z e ψ x
lemma li_Vn : LI Vn := LI.sum fun k => .ml continuous_const (li_inv.shift _)
lemma li_Ree : LI (Ree (N := N)) := .div 2 (.sum fun i => .sum fun j => li_inv.two i j)
lemma li_Ven : LI (Ven (N := N)) := .sum fun i => li_Vn.one i
lemma li_den {ψ : Cf N → ℝ} (h : Tst ψ) (Z e) : LI (den Z e ψ) := by
  have := h.sm
  --> this : ContDiff ℝ ∞ ψ
  exact .add (.c (by unfold kin; fun_prop)) (.mr (by fun_prop) ((li_Ree.sub (.ml continuous_const li_Ven)).sub (.c continuous_const)))
lemma Tst.hq {ψ : Cf N → ℝ} (h : Tst ψ) (Z e) : HI (den Z e ψ) (qf Z e ψ) :=
  (h.int (li_den h Z e) fun x a b => by simp [den, kin, a, b]).hi
lemma qf_shift {ψ : Cf N → ℝ} (h : Tst ψ) (Z e e') : qf Z e ψ = qf Z e' ψ + (e' - e) * ms ψ :=
  (((h.hq Z e').add (h.hms.mul (e' - e))).congr fun x => by unfold den; ring).2
lemma den_cmul {ψ : Cf N → ℝ} (h : Tst ψ) (Z e c x) : den Z e (fun x => c * ψ x) x = c ^ 2 * den Z e ψ x := by
  simp only [den, kin, dv_cmul c h.sm, mul_pow, ← Finset.mul_sum]; /-> ⊢ (c ^ 2 * ∑ i, ∑ i_1, dv (ee i i_1) ψ x ^ 2) / 2 + (Ree x - Z * Ven x - e) * (c ^ 2 * ψ x ^ 2) = c ^ 2 * ((∑ i, ∑ k, dv (ee i k) ψ x ^ 2) / 2 + (Ree x - Z * Ven x - e) * ψ x ^ 2) -/ ring
lemma qf_cmul {ψ : Cf N → ℝ} (h : Tst ψ) (Z e c) : qf Z e (fun x => c * ψ x) = c ^ 2 * qf Z e ψ := by
  simp only [qf, den_cmul h, integral_const_mul]
lemma nsq (p : Space) : ‖p‖ ^ 2 = p 0 ^ 2 + p 1 ^ 2 + p 2 ^ 2 := by simp [EuclideanSpace.norm_sq_eq, Fin.sum_univ_three]
lemma inn (p q : Space) : ⟪p, q⟫ = p 0 * q 0 + p 1 * q 1 + p 2 * q 2 := by
  simp [PiLp.inner_apply, Fin.sum_univ_three, mul_comm]
@[fun_prop] lemma smooth_co (k : Fin 3) : ContDiff ℝ ∞ (fun p : Space => p k) := (EuclideanSpace.proj (𝕜 := ℝ) k).contDiff
lemma dv_co (k : Fin 3) (v p : Space) : dv v (fun p : Space => p k) p = v k :=
  dv_eq (smooth_co k) (by simpa using (hasDerivAt_id (0:ℝ)).mul_const (v k))

lemma hardy {φ : Space → ℝ} (h : Tst φ) (a : Space) {c : ℝ} (hc : 0 ≤ c) :
    2 * c * ∫ p, 1 / ‖p - a‖ * φ p ^ 2 ≤ ∑ k, ms (dv (e3 k) φ) + c ^ 2 * ms φ := by
  have hs := h.sm
  --> hs : ContDiff ℝ ∞ φ
  have key (η : ℝ) (hη : 0 < η) : 2 * c * ∫ p, 1 / √(‖p - a‖ ^ 2 + η) * φ p ^ 2 ≤ ∑ k, ms (dv (e3 k) φ) + c ^ 2 * ms φ := by
    obtain ⟨u, hu⟩ : ∃ u : Space → ℝ, ∀ p, 1 / √(‖p - a‖ ^ 2 + η) = u p := ⟨_, fun _ => rfl⟩
    have us : ContDiff ℝ ∞ u := by
      rw [← funext hu]
      --> ⊢ ContDiff ℝ ∞ fun x => 1 / √(‖x - a‖ ^ 2 + η)
      exact contDiff_const.div ((((contDiff_id.sub contDiff_const).norm_sq ℝ).add contDiff_const).sqrt fun _ => by positivity) fun _ => by positivity
    have u0 (p) : 0 < u p := by rw [← hu]; /-> ⊢ 0 < 1 / √(‖p - a‖ ^ 2 + η) -/ positivity
    have u1 (p) : u p * u p * (∑ k, (p k - a k) * (p k - a k) + η) = 1 := by
      have : ∑ k, (p k - a k) * (p k - a k) = ‖p - a‖ ^ 2 := by rw [nsq]; /-> ⊢ … = (p - a).ofLp 0 ^ 2 + (p - a).ofLp 1 ^ 2 + (p - a).ofLp 2 ^ 2 -/ simp [Fin.sum_univ_three, sq]
      rw [← hu, div_mul_div_comm, Real.mul_self_sqrt (by positivity), this]; /-> ⊢ 1 * 1 / (‖p - a‖ ^ 2 + η) * (‖p - a‖ ^ 2 + η) = 1 -/ field_simp
    have u2 (p k) : dv (e3 k) u p = -(p k - a k) * u p ^ 3 := by
      have := congrArg (fun f => dv (e3 k) f p) (funext u1)
      --> this : dv (e3 k) (fun x => u x * u x * (∑ k, (x.ofLp k - a.ofLp k) * (x.ofLp k - a.ofLp k) + η)) p = dv (e3 k) (fun x => 1) p
      simp (disch := fun_prop) only [dv_mul, dv_add] at this
      --> this : (dv (e3 k) u p * u p + u p * dv (e3 k) u p) * (∑ x, (p.ofLp x - a.ofLp x) * (p.ofLp x - a.ofLp x) + η) + u p * u p * (dv (e3 k) (fun x => ∑ x_1, (x.ofLp x_1 - a.ofLp x_1) * (x.ofLp x_1 - a.ofLp x_1)) p + dv (e3 k) (fun x => η) p) = dv (e3 k) (fun x => 1) p
      rw [dv_sum _ (by fun_prop)] at this
      --> this : … + u p * u p * (∑ i, dv (e3 k) (fun x => (x.ofLp i - a.ofLp i) * (x.ofLp i - a.ofLp i)) p + dv (e3 k) (fun x => η) p) = dv (e3 k) (fun x => 1) p
      simp (disch := fun_prop) only [dv_mul, dv_sub, dv_co, dv_const] at this
      --> this : … + u p * u p * (∑ x, (((e3 k).ofLp x - 0) * (p.ofLp x - a.ofLp x) + (p.ofLp x - a.ofLp x) * ((e3 k).ofLp x - 0)) + 0) = 0
      simp [e3, Finset.sum_add_distrib] at this
      --> this : (dv (EuclideanSpace.single k 1) u p * u p + u p * dv (EuclideanSpace.single k 1) u p) * … + u p * u p * (p.ofLp k - a.ofLp k + (p.ofLp k - a.ofLp k)) = 0
      unfold e3
      --> ⊢ dv (EuclideanSpace.single k 1) u p = -(p.ofLp k - a.ofLp k) * u p ^ 3
      linear_combination u p / 2 * this - dv (EuclideanSpace.single k 1) u p * u1 p
    simp only [hu]
    --> ⊢ 2 * c * ∫ (p : Space), u p * φ p ^ 2 ≤ ∑ k, ms (dv (e3 k) φ) + c ^ 2 * ms φ
    have I := (h.int (F := fun p => u p * φ p ^ 2) (.c (by fun_prop)) (by intro x a _; simp [a])).hi
    --> I : HI (fun p => u p * φ p ^ 2) (∫ (x : Space), u x * φ x ^ 2)
    have D := HI.sum Finset.univ fun k : Fin 3 => (h.mul (g := fun p => (p k - a k) * u p * φ p) (by fun_prop)).hdv (e3 k)
    --> D : HI (fun x => ∑ i, dv (e3 i) (fun x => (x.ofLp i - a.ofLp i) * u x * φ x * φ x) x) (∑ i, 0)
    refine ((I.mul (2 * c)).le (((HI.sum Finset.univ fun k => (h.d (e3 k)).hms).add (h.hms.mul (c ^ 2))).add (D.mul c)) fun p => ?_).trans (by simp)
    --> p : Space
    --> ⊢ 2 * c * (u p * φ p ^ 2) ≤ ∑ i, dv (e3 i) φ p ^ 2 + c ^ 2 * φ p ^ 2 + c * ∑ i, dv (e3 i) (fun x => (x.ofLp i - a.ofLp i) * u x * φ x * φ x) p
    simp (disch := fun_prop) only [dv_mul, dv_sub, dv_co, dv_const, u2]
    --> ⊢ 2 * c * (u p * φ p ^ 2) ≤ … + c * ∑ x, (((((e3 x).ofLp x - 0) * u p + (p.ofLp x - a.ofLp x) * (-(p.ofLp x - a.ofLp x) * u p ^ 3)) * φ p + (p.ofLp x - a.ofLp x) * u p * dv (e3 x) φ p) * φ p + (p.ofLp x - a.ofLp x) * u p * φ p * dv (e3 x) φ p)
    have e1 (k) : e3 k k = 1 := by simp [e3]
    have h1 : 0 ≤ ∑ k, (dv (e3 k) φ p + c * (p k - a k) * u p * φ p) ^ 2 := by positivity
    have h2 : 0 ≤ (c ^ 2 + c * u p) * φ p ^ 2 * (u p ^ 2 * η) := by have := u0 p; /-> this : 0 < u p -/ positivity
    have h3 := u1 p
    --> h3 : u p * u p * (∑ k, (p.ofLp k - a.ofLp k) * (p.ofLp k - a.ofLp k) + η) = 1
    simp only [e1, Fin.sum_univ_three] at h1 h3 ⊢
    --> h1 : 0 ≤ (dv (e3 0) φ p + c * (p.ofLp 0 - a.ofLp 0) * u p * φ p) ^ 2 + (dv (e3 1) φ p + c * (p.ofLp 1 - a.ofLp 1) * u p * φ p) ^ 2 + (dv (e3 2) φ p + c * (p.ofLp 2 - a.ofLp 2) * u p * φ p) ^ 2
    --> h3 : u p * u p * ((p.ofLp 0 - a.ofLp 0) * (p.ofLp 0 - a.ofLp 0) + (p.ofLp 1 - a.ofLp 1) * (p.ofLp 1 - a.ofLp 1) + (p.ofLp 2 - a.ofLp 2) * (p.ofLp 2 - a.ofLp 2) + η) = 1
    --> ⊢ (long)
    linear_combination h1 + h2 + (c ^ 2 + c * u p) * φ p ^ 2 * h3
  refine le_of_tendsto (x := 𝓝[>] (0:ℝ)) (Tendsto.const_mul _ ?_) (eventually_nhdsWithin_of_forall key)
  --> ⊢ Tendsto (fun x => ∫ (p : Space), 1 / √(‖p - a‖ ^ 2 + x) * φ p ^ 2) (𝓝[>] 0) (𝓝 (∫ (p : Space), 1 / ‖p - a‖ * φ p ^ 2))
  have ae : ∀ᵐ p : Space, 0 < ‖p - a‖ := (Measure.ae_ne volume a).mono fun p h => norm_pos_iff.2 (sub_ne_zero.2 h)
  refine tendsto_integral_filter_of_dominated_convergence (fun p => 1 / ‖p - a‖ * φ p ^ 2) (.of_forall fun η => ?_) ?_
    (h.int (.mr (by fun_prop) (li_inv.shift a)) (by intro x a _; simp [a])) (ae.mono fun p hp => ?_)
  --> η : ℝ  ⊢ AEStronglyMeasurable (fun p => 1 / √(‖p - a‖ ^ 2 + η) * φ p ^ 2) volume
  · have := hs.continuous; /-> this : Continuous φ -/ exact Measurable.aestronglyMeasurable (by fun_prop)
  --> ⊢ ∀ᶠ (n : ℝ) in 𝓝[>] 0, ∀ᵐ (a_1 : Space), ‖1 / √(‖a_1 - a‖ ^ 2 + n) * φ a_1 ^ 2‖ ≤ 1 / ‖a_1 - a‖ * φ a_1 ^ 2
  · refine eventually_nhdsWithin_of_forall fun η (hη : 0 < η) => ae.mono fun p hp => ?_
    --> η : ℝ;  hη : 0 < η;  p : Space;  hp : 0 < ‖p - a‖
    --> ⊢ ‖1 / √(‖p - a‖ ^ 2 + η) * φ p ^ 2‖ ≤ 1 / ‖p - a‖ * φ p ^ 2
    rw [Real.norm_of_nonneg (by positivity)]; gcongr; /-> ⊢ ‖p - a‖ ≤ √(‖p - a‖ ^ 2 + η) -/ exact Real.le_sqrt_of_sq_le (by linarith)
  --> p : Space;  hp : 0 < ‖p - a‖
  --> ⊢ Tendsto (fun n => 1 / √(‖p - a‖ ^ 2 + n) * φ p ^ 2) (𝓝[>] 0) (𝓝 (1 / ‖p - a‖ * φ p ^ 2))
  · refine ((tendsto_const_nhds.div ?_ hp.ne').mul_const _).mono_left nhdsWithin_le_nhds
    --> ⊢ Tendsto (fun n => √(‖p - a‖ ^ 2 + n)) (𝓝 0) (𝓝 ‖p - a‖)
    exact Continuous.tendsto' (by fun_prop) _ _ (by simp)

lemma nn_nn (ψ : Cf N → ℝ) : 0 ≤ qf (-1) (-1) ψ :=
  integral_nonneg fun x => add_nonneg (div_nonneg (kin_nn _ _) (by norm_num)) (mul_nonneg (by linarith [Ree_nn x, Ven_nn x]) (sq_nonneg _))
lemma coerc (N : ℕ) {Z : ℝ} (hZ : 0 ≤ Z) (e : ℝ) : ∃ C ≥ 0, ∀ ψ : Cf N → ℝ, Tst ψ → qf (-1) (-1) ψ ≤ 2 * qf Z e ψ + C * ms ψ := by
  refine ⟨|N * (2 * Z + 1) ^ 2 / 2 + 2 * e + 1|, abs_nonneg _, fun ψ h => ?_⟩
  --> ψ : Cf N → ℝ;  h : Tst ψ
  --> ⊢ qf (-1) (-1) ψ ≤ 2 * qf Z e ψ + |↑N * (2 * Z + 1) ^ 2 / 2 + 2 * e + 1| * ms ψ
  have hs := h.sm
  --> hs : ContDiff ℝ ∞ ψ
  set c := 2 * Z + 1 with hc
  --> ⊢ qf (-1) (-1) ψ ≤ 2 * qf Z e ψ + |↑N * c ^ 2 / 2 + 2 * e + 1| * ms ψ
  have I (i : Fin N) (n : ℕ) := (h.int (F := fun x => ∑ k, dv (ee i k) ψ x ^ 2 + c ^ 2 * ψ x ^ 2 - 2 * c * (1 / ‖x i - Rn n‖ * ψ x ^ 2))
    (.sub (.c (by fun_prop)) (.ml continuous_const (.mr (by fun_prop) ((li_inv.shift _).one i)))) (by intro x a b; simp [a, b])).hi
  --> I : ∀ (i : Fin N) (n : ℕ), HI (fun x => ∑ k, dv (ee i k) ψ x ^ 2 + c ^ 2 * ψ x ^ 2 - 2 * c * (1 / ‖x i - Rn n‖ * ψ x ^ 2)) (∫ (x : Cf N), ∑ k, dv (ee i k) ψ x ^ 2 + c ^ 2 * ψ x ^ 2 - 2 * c * (1 / ‖x i - Rn n‖ * ψ x ^ 2))
  have J (i : Fin N) (n : ℕ) := (I i n).slice i fun x => by
    --> i : Fin N;  n : ℕ;  x : Fin N → Space
    --> ⊢ 0 ≤ ∫ (p : Space), ∑ k, dv (ee i k) ψ (update x i p) ^ 2 + c ^ 2 * ψ (update x i p) ^ 2 - 2 * c * (1 / ‖update x i p i - Rn n‖ * ψ (update x i p) ^ 2)
    have g := h.upd x i
    --> g : Tst fun p => ψ (update x i p)
    have := ((HI.sum Finset.univ fun k => (g.d (e3 k)).hms).add (g.hms.mul (c ^ 2))).sub
      ((g.int (F := fun p => 1 / ‖p - Rn n‖ * ψ (update x i p) ^ 2) (.mr (g.sm.continuous.pow 2) (li_inv.shift _)) (by intro x a _; simp [a])).hi.mul (2 * c))
    --> this : HI (fun x_1 => ∑ i_1, dv (e3 i_1) (fun p => ψ (update x i p)) x_1 ^ 2 + c ^ 2 * ψ (update x i x_1) ^ 2 - 2 * c * (1 / ‖x_1 - Rn n‖ * ψ (update x i x_1) ^ 2)) ((∑ i_1, ms (dv (e3 i_1) fun p => ψ (update x i p)) + c ^ 2 * ms fun p => ψ (update x i p)) - 2 * c * ∫ (x_1 : Space), 1 / ‖x_1 - Rn n‖ * ψ (update x i x_1) ^ 2)
    simp only [update_self, ← dv_upd h]
    --> ⊢ 0 ≤ ∫ (p : Space), ∑ x_1, dv (e3 x_1) (fun p => ψ (update x i p)) p ^ 2 + c ^ 2 * ψ (update x i p) ^ 2 - 2 * c * (1 / ‖p - Rn n‖ * ψ (update x i p) ^ 2)
    rw [this.2]; /-> ⊢ 0 ≤ (∑ i_1, ms (dv (e3 i_1) fun p => ψ (update x i p)) + c ^ 2 * ms fun p => ψ (update x i p)) - 2 * c * ∫ (x_1 : Space), 1 / ‖x_1 - Rn n‖ * ψ (update x i x_1) ^ 2 -/ exact sub_nonneg.2 (hardy g _ (by linarith))
  --> J : ∀ (i : Fin N) (n : ℕ), 0 ≤ ∫ (x : Cf N), ∑ k, dv (ee i k) ψ x ^ 2 + c ^ 2 * ψ x ^ 2 - 2 * c * (1 / ‖x i - Rn n‖ * ψ x ^ 2)
  have K := HI.sum Finset.univ fun i => HI.sum (Finset.range 4) fun n => (I i n).mul (qn n)
  --> K : HI (fun x => ∑ i, ∑ i_1 ∈ Finset.range 4, qn i_1 * (∑ k, dv (ee i k) ψ x ^ 2 + c ^ 2 * ψ x ^ 2 - 2 * c * (1 / ‖x i - Rn i_1‖ * ψ x ^ 2))) (∑ i, ∑ i_1 ∈ Finset.range 4, qn i_1 * ∫ (x : Cf N), ∑ k, dv (ee i k) ψ x ^ 2 + c ^ 2 * ψ x ^ 2 - 2 * c * (1 / ‖x i - Rn i_1‖ * ψ x ^ 2))
  have K0 := Finset.sum_nonneg fun i (_ : i ∈ Finset.univ) => Finset.sum_nonneg fun n (_ : n ∈ Finset.range 4) => mul_nonneg (qn_nn n) (J i n)
  --> K0 : 0 ≤ ∑ i, ∑ i_1 ∈ Finset.range 4, qn i_1 * ∫ (x : Cf N), ∑ k, dv (ee i k) ψ x ^ 2 + c ^ 2 * ψ x ^ 2 - 2 * c * (1 / ‖x i - Rn i_1‖ * ψ x ^ 2)
  have := ((h.hq (-1) (-1)).add (K.mul (1/2))).le (((h.hq Z e).mul 2).add (h.hms.mul (N * c ^ 2 / 2 + 2 * e + 1))) fun x => by
    --> x : Cf N
    --> ⊢ den (-1) (-1) ψ x + 1 / 2 * ∑ i, ∑ i_1 ∈ Finset.range 4, qn i_1 * (∑ k, dv (ee i k) ψ x ^ 2 + c ^ 2 * ψ x ^ 2 - 2 * c * (1 / ‖x i - Rn i_1‖ * ψ x ^ 2)) ≤ 2 * den Z e ψ x + (↑N * c ^ 2 / 2 + 2 * e + 1) * ψ x ^ 2
    have (p : Space) (A : ℝ) : ∑ n ∈ Finset.range 4, qn n * (A - 2 * c * (1 / ‖p - Rn n‖ * ψ x ^ 2)) = A - 2 * c * ψ x ^ 2 * Vn p := by
      simp only [Vn, Finset.sum_range_succ, Finset.sum_range_zero, qn]; /-> ⊢ 0 + 4 / 9 * (A - 2 * c * (1 / ‖p - Rn 0‖ * ψ x ^ 2)) + 3 / 9 * (A - 2 * c * (1 / ‖p - Rn 1‖ * ψ x ^ 2)) + 1 / 9 * (A - 2 * c * (1 / ‖p - Rn 2‖ * ψ x ^ 2)) + 1 / 9 * (A - 2 * c * (1 / ‖p - Rn 3‖ * ψ x ^ 2)) = A - 2 * c * ψ x ^ 2 * (0 + 4 / 9 * (1 / ‖p - Rn 0‖) + 3 / 9 * (1 / ‖p - Rn 1‖) + 1 / 9 * (1 / ‖p - Rn 2‖) + 1 / 9 * (1 / ‖p - Rn 3‖)) -/ ring
    simp only [this, den, kin, Ven, Finset.sum_sub_distrib, Finset.sum_add_distrib, ← Finset.mul_sum, Finset.sum_const, Finset.card_univ, Fintype.card_fin, nsmul_eq_mul]
    --> ⊢ (∑ i, ∑ k, dv (ee i k) ψ x ^ 2) / 2 + (Ree x - -1 * ∑ i, Vn (x i) - -1) * ψ x ^ 2 + 1 / 2 * (∑ i, ∑ k, dv (ee i k) ψ x ^ 2 + c ^ 2 * (↑N * ψ x ^ 2) - 2 * c * ψ x ^ 2 * ∑ i, Vn (x i)) ≤ 2 * ((∑ i, ∑ k, dv (ee i k) ψ x ^ 2) / 2 + (Ree x - Z * ∑ i, Vn (x i) - e) * ψ x ^ 2) + …
    rw [hc]; /-> ⊢ … + 1 / 2 * (∑ i, ∑ k, dv (ee i k) ψ x ^ 2 + (2 * Z + 1) ^ 2 * (↑N * ψ x ^ 2) - 2 * (2 * Z + 1) * ψ x ^ 2 * ∑ i, Vn (x i)) ≤ … + (↑N * (2 * Z + 1) ^ 2 / 2 + 2 * e + 1) * ψ x ^ 2 -/ linear_combination mul_nonneg (Ree_nn x) (sq_nonneg (ψ x))
  --> this : qf (-1) (-1) ψ + 1 / 2 * ∑ i, ∑ i_1 ∈ Finset.range 4, qn i_1 * ∫ (x : Cf N), ∑ k, dv (ee i k) ψ x ^ 2 + c ^ 2 * ψ x ^ 2 - 2 * c * (1 / ‖x i - Rn i_1‖ * ψ x ^ 2) ≤ 2 * qf Z e ψ + (↑N * c ^ 2 / 2 + 2 * e + 1) * ms ψ
  linarith [mul_le_mul_of_nonneg_right (le_abs_self (N * c ^ 2 / 2 + 2 * e + 1)) (ms_nn ψ)]

def Anti (s : Fin N → Prop) (ψ : Cf N → ℝ) : Prop := ∀ i j, i ≠ j → (s i ↔ s j) → ∀ x, ψ (x ∘ Equiv.swap i j) = -ψ x
lemma Anti.mul {s} {ψ G : Cf N → ℝ} (h : Anti s ψ) (hG : ∀ x (σ : Equiv.Perm (Fin N)), G (x ∘ σ) = G x) : Anti s fun x => G x * ψ x :=
  fun i j a b x => by simp only [hG, h i j a b]; /-> ⊢ G x * -ψ x = -(G x * ψ x) -/ ring
def LB (Z : ℝ) (s : Fin N → Prop) (e : ℝ) : Prop := ∀ ψ, Tst ψ → Anti s ψ → 0 ≤ qf Z e ψ
def IsGE (Z : ℝ) (s : Fin N → Prop) (E : ℝ) : Prop := LB Z s E ∧ ∀ ε > 0, ∃ ψ, Tst ψ ∧ Anti s ψ ∧ qf Z E ψ < ε * ms ψ
lemma qf_ms0 {ψ : Cf N → ℝ} (h : Tst ψ) (h0 : ms ψ = 0) (Z e) : qf Z e ψ = 0 := by
  rw [h.ms0 h0]; /-> ⊢ (qf Z e fun x => 0) = 0 -/ simp [qf, den, kin]
lemma ms_pos {ψ : Cf N → ℝ} (h : Tst ψ) {Z e ε} (h0 : qf Z e ψ < ε * ms ψ) : 0 < ms ψ :=
  (ms_nn ψ).lt_of_ne' fun a => by simp [a, qf_ms0 h a] at h0
lemma exists_inf {Z : ℝ} (hZ : 0 ≤ Z) (P : (Cf N → ℝ) → Prop) (h : ∃ ψ, Tst ψ ∧ P ψ ∧ 0 < ms ψ) :
    ∃ E, (∀ ψ, Tst ψ → P ψ → 0 ≤ qf Z E ψ) ∧ ∀ ε > 0, ∃ ψ, Tst ψ ∧ P ψ ∧ qf Z E ψ < ε * ms ψ := by
  let S := {e | ∃ ψ, Tst ψ ∧ P ψ ∧ 0 < ms ψ ∧ qf Z 0 ψ = e * ms ψ}
  have m (ψ) (a : Tst ψ) (b : P ψ) (c : 0 < ms ψ) : qf Z 0 ψ / ms ψ ∈ S := ⟨ψ, a, b, c, by field_simp⟩
  obtain ⟨C, _, hC⟩ := coerc N hZ 0
  --> C : ℝ;  left✝ : C ≥ 0;  hC : ∀ (ψ : Cf N → ℝ), Tst ψ → qf (-1) (-1) ψ ≤ 2 * qf Z 0 ψ + C * ms ψ
  have bd : BddBelow S := ⟨-C / 2, by rintro e ⟨ψ, a, b, c, d⟩; /-> e : ℝ;  ψ : Cf N → ℝ;  a : Tst ψ;  b : P ψ;  c : 0 < ms ψ;  d : qf Z 0 ψ = e * ms ψ  ⊢ -C / 2 ≤ e -/ nlinarith [hC ψ a, nn_nn ψ]⟩
  refine ⟨sInf S, fun ψ a b => ?_, fun ε hε => ?_⟩
  --> ψ : Cf N → ℝ;  a : Tst ψ;  b : P ψ  ⊢ 0 ≤ qf Z (sInf S) ψ
  · obtain c | c := (ms_nn ψ).eq_or_lt
    --> c : 0 = ms ψ
    · rw [qf_ms0 a c.symm]
    --> c : 0 < ms ψ
    · have := (le_div_iff₀ c).1 (csInf_le bd (m ψ a b c)); rw [qf_shift a Z _ 0]; /-> this : sInf S * ms ψ ≤ qf Z 0 ψ  ⊢ 0 ≤ qf Z 0 ψ + (0 - sInf S) * ms ψ -/ linarith
  --> ε : ℝ;  hε : ε > 0  ⊢ ∃ ψ, Tst ψ ∧ P ψ ∧ qf Z (sInf S) ψ < ε * ms ψ
  · obtain ⟨ψ, a, b, c⟩ := h
    --> ψ : Cf N → ℝ;  a : Tst ψ;  b : P ψ;  c : 0 < ms ψ
    obtain ⟨e, ⟨ψ, a, b, c, d⟩, he⟩ := Real.lt_sInf_add_pos ⟨_, m ψ a b c⟩ hε
    --> a✝ : Tst ψ✝;  b✝ : P ψ✝;  c✝ : 0 < ms ψ✝;  e : ℝ;  he : e < sInf S + ε;  d : qf Z 0 ψ = e * ms ψ
    exact ⟨ψ, a, b, by rw [qf_shift a Z _ 0]; /-> ⊢ qf Z 0 ψ + (0 - sInf S) * ms ψ < ε * ms ψ -/ nlinarith⟩
lemma half_sum (f : Fin N → Fin N → ℝ) (h : ∀ i j, f i j = f j i) (h0 : ∀ i, f i i = 0) :
    ∑ i, ∑ j ∈ Finset.Iio i, f i j = (∑ i, ∑ j, f i j) / 2 := …  -- left out, as it's proved elsewhere
lemma energy_eq (Z up) (ψ : Cf N → ℝ) : (molecule N up (scaled Z)).energy ψ = qf Z (-nuclearRepulsion (scaled Z)) ψ := by
  unfold Particles.energy qf; congr 1; funext x
  --> x : Fin N → Space
  --> ⊢ kinetic (molecule N up (scaled Z)).mass ψ x + (molecule N up (scaled Z)).potential x * ψ x ^ 2 = den Z (-nuclearRepulsion (scaled Z)) ψ x
  have a (p : Space) : ((scaled Z).map fun n => n.1 / ‖p - n.2‖).sum = Z * Vn p := by
    simp [scaled, nuclei, Vn, Finset.sum_range_succ, qn, Rn, zn]; /-> ⊢ Z * 4 / 9 / ‖p - !₂[0, 0, 2.266]‖ + (Z * 3 / 9 / ‖p - !₂[0, 0, -2.683]‖ + (Z / 9 / ‖p - !₂[0, 0, -5.932]‖ + Z / 9 / ‖p - !₂[0, 0, 4.916]‖)) = Z * (4 / 9 * ‖p - !₂[0, 0, 2.266]‖⁻¹ + 3 / 9 * ‖p - !₂[0, 0, -2.683]‖⁻¹ + 9⁻¹ * ‖p - !₂[0, 0, -5.932]‖⁻¹ + 9⁻¹ * ‖p - !₂[0, 0, 4.916]‖⁻¹) -/ ring
  simp only [molecule, kinetic, coulomb, a, Finset.sum_sub_distrib, den, kin, dv, ee, e3, ← Finset.sum_div, ← Finset.mul_sum, Ven, Ree]
  --> ⊢ (∑ i, ∑ i_1, (fderiv ℝ ψ x) (Pi.single i (EuclideanSpace.single i_1 1)) ^ 2) / (2 * 1) + (∑ x_1, ∑ j < x_1, 1 / ‖x x_1 - x j‖ - Z * ∑ i, Vn (x i) + nuclearRepulsion (scaled Z)) * ψ x ^ 2 = (∑ i, ∑ k, (fderiv ℝ ψ x) (Pi.single i (EuclideanSpace.single k 1)) ^ 2) / 2 + ((∑ i, ∑ j, 1 / ‖x i - x j‖) / 2 - Z * ∑ i, Vn (x i) - -nuclearRepulsion (scaled Z)) * ψ x ^ 2
  rw [half_sum (fun i j => 1 / ‖x i - x j‖) (fun i j => by rw [norm_sub_rev]) (by simp)]; /-> ⊢ … + (… + nuclearRepulsion (scaled Z)) * ψ x ^ 2 = (∑ i, ∑ k, (fderiv ℝ ψ x) (Pi.single i (EuclideanSpace.single k 1)) ^ 2) / 2 + ((∑ i, ∑ j, 1 / ‖x i - x j‖) / 2 - Z * ∑ i, Vn (x i) - -nuclearRepulsion (scaled Z)) * ψ x ^ 2 -/ ring
lemma IsGE.eq {Z E} {up : ℕ} (h : IsGE Z (fun i : Fin N => i.val < up) E) :
    (molecule N up (scaled Z)).groundEnergy = E + nuclearRepulsion (scaled Z) := by
  have k (w) (hw : E + nuclearRepulsion (scaled Z) < w) : ∃ a ∈ (molecule N up (scaled Z)).energy '' {ψ | (molecule N up (scaled Z)).IsState ψ}, a < w := by
    obtain ⟨ψ, a, b, c⟩ := h.2 _ (sub_pos.2 hw)
    --> ψ : Cf N → ℝ;  a : Tst ψ;  b : Anti (fun i => ↑i < up) ψ
    --> c : qf Z E ψ < (w - (E + nuclearRepulsion (scaled Z))) * ms ψ
    have p := ms_pos a c
    --> p : 0 < ms ψ
    obtain ⟨t, ht⟩ : ∃ t : ℝ, t ^ 2 = (ms ψ)⁻¹ := ⟨_, Real.sq_sqrt (by positivity)⟩
    have a' := a.mul (contDiff_const (c := t))
    --> a' : Tst fun x => t * ψ x
    have m : ms (fun x => t * ψ x) = 1 := by simp only [ms, mul_pow, integral_const_mul]; rw [ht]; /-> ⊢ (ms ψ)⁻¹ * ∫ (a : Cf N), ψ a ^ 2 = 1 -/ exact inv_mul_cancel₀ p.ne'
    refine ⟨_, ⟨_, ⟨a'.1, a'.2, b.mul (G := fun _ => t) fun _ _ => rfl, m⟩, rfl⟩, ?_⟩
    --> ⊢ ((molecule N up (scaled Z)).energy fun x => t * ψ x) < w
    rw [energy_eq, qf_shift a' Z _ E, m, qf_cmul a, ht]
    --> ⊢ (ms ψ)⁻¹ * qf Z E ψ + (E - -nuclearRepulsion (scaled Z)) * 1 < w
    have := (inv_mul_lt_iff₀' p).2 c; /-> this : (ms ψ)⁻¹ * qf Z E ψ < w - (E + nuclearRepulsion (scaled Z)) -/ linarith
  refine csInf_eq_of_forall_ge_of_forall_gt_exists_lt ((k _ (lt_add_one _)).imp fun _ h => h.1) ?_ k
  --> ⊢ ∀ a ∈ (molecule N up (scaled Z)).energy '' {ψ | (molecule N up (scaled Z)).IsState ψ}, E + nuclearRepulsion (scaled Z) ≤ a
  rintro _ ⟨ψ, ⟨a, b, c, d⟩, rfl⟩
  --> ψ : (Fin N → Space) → ℝ;  a : ContDiff ℝ ∞ ψ;  b : HasCompactSupport ψ
  --> c : (molecule N up (scaled Z)).Allowed ψ;  d : ∫ (x : Fin N → Space), ψ x ^ 2 = 1
  --> ⊢ E + nuclearRepulsion (scaled Z) ≤ (molecule N up (scaled Z)).energy ψ
  rw [energy_eq, qf_shift ⟨a, b⟩ Z _ E, ms, d]; /-> ⊢ E + nuclearRepulsion (scaled Z) ≤ qf Z E ψ + (E - -nuclearRepulsion (scaled Z)) * 1 -/ linarith [h.1 ψ ⟨a, b⟩ c]

def rest (Z e : ℝ) (i : Fin N) (ψ : Cf N → ℝ) (x : Cf N) : ℝ :=
  den Z e ψ x - ((∑ k, dv (ee i k) ψ x ^ 2) / 2 + (∑ j, 1 / ‖x i - x j‖ - Z * Vn (x i)) * ψ x ^ 2)
lemma rest_ins {ψ : Cf (N+1) → ℝ} (h : Tst ψ) (Z e i p y) : rest Z e i ψ (ins i p y) = den Z e (fun y => ψ (ins i p y)) y := by
  simp only [rest, den, kin, dv_ins h, Ree, Ven, Fin.sum_univ_succAbove _ i, ins_same, ins_above, Finset.sum_add_distrib, sub_self, norm_zero, div_zero, norm_sub_rev _ p]
  ring
lemma Anti.ins {s} {ψ : Cf (N+1) → ℝ} (h : Anti s ψ) (i p) : Anti (fun j => s (Fin.succAbove i j)) fun y => ψ (ins i p y) := by
  intro a b ab sab y
  dsimp only
  rw [← h (i.succAbove a) (i.succAbove b) (by simpa) sab]; congr 1; funext l
  obtain rfl | ⟨l, rfl⟩ := Fin.eq_self_or_eq_succAbove i l
  · simp [Equiv.swap_apply_def]
  · simp [(Fin.succAbove_right_injective (p := i)).swap_apply]
lemma rest_nn {Z e s} {i : Fin (N+1)} (H : LB Z (fun j => s (i.succAbove j)) e) {ψ} (h : Tst ψ) (ha : Anti s ψ)
    {w : Space → ℝ} (hw : Continuous w) (w0 : ∀ p, 0 ≤ w p) : ∃ a ≥ 0, HI (fun x => w (x i) * rest Z e i ψ x) a := by
  have hs := h.sm
  --> hs : ContDiff ℝ ∞ ψ
  have I := (h.int (F := fun x => w (x i) * rest Z e i ψ x) (.ml (by fun_prop) ((li_den h Z e).sub (.add (.c (by fun_prop))
    (.mr (by fun_prop) (.sub (.sum fun j => li_inv.two i j) (.ml continuous_const (li_Vn.one i)))))))
    fun x a b => by simp [rest, den, kin, a, b]).hi
  --> I : HI (fun x => w (x i) * rest Z e i ψ x) (∫ (x : Cf (N + 1)), w (x i) * rest Z e i ψ x)
  refine ⟨_, (I.fub1 i).nn fun p => ?_, I⟩
  --> p : Space  ⊢ 0 ≤ ∫ (y : Cf N), w (ins i p y i) * rest Z e i ψ (ins i p y)
  simp only [ins_same, rest_ins h, integral_const_mul]
  --> ⊢ 0 ≤ w p * ∫ (a : Cf N), den Z e (fun y => ψ (ins i p y)) a
  exact mul_nonneg (w0 p) (H _ (h.ins i p) (ha.ins i p))
lemma Tst.perm {ψ : Cf N → ℝ} (h : Tst ψ) (σ : Equiv.Perm (Fin N)) : Tst fun x : Cf N => ψ (x ∘ σ) :=
  h.comp (contDiff_pi.2 fun j => by simp; fun_prop) fun y => cf_le fun j => ⟨σ.symm j, by simp⟩
lemma qf_perm {ψ : Cf N → ℝ} (h : Tst ψ) (σ : Equiv.Perm (Fin N)) (Z e) : qf Z e (fun x : Cf N => ψ (x ∘ σ)) = qf Z e ψ := by
  have mp := (volume_measurePreserving_piCongrLeft (fun _ : Fin N => Space) σ).symm.integral_comp' (den Z e ψ)
  --> mp : ∫ (x : Fin N → Space), den Z e ψ ((MeasurableEquiv.piCongrLeft (fun x => Space) σ).symm x) = ∫ (y : Fin N → Space), den Z e ψ y
  unfold qf; rw [← mp]; congr 1; funext x
  --> x : Cf N
  --> ⊢ den Z e (fun x => ψ (x ∘ ⇑σ)) x = den Z e ψ ((MeasurableEquiv.piCongrLeft (fun x => Space) σ).symm x)
  change _ = den Z e ψ (x ∘ σ)
  --> ⊢ den Z e (fun x => ψ (x ∘ ⇑σ)) x = den Z e ψ (x ∘ ⇑σ)
  have a (i k) : dv (ee (σ i) k) (fun x : Cf N => ψ (x ∘ σ)) x = dv (ee i k) ψ (x ∘ σ) :=
    dv_line (h.perm σ).sm h.sm fun t => by congr 1; funext j; /-> i : Fin N;  k : Fin 3;  t : ℝ;  j : Fin N  ⊢ ((x + t • ee (σ i) k) ∘ ⇑σ) j = (x ∘ ⇑σ + t • ee i k) j -/ simp [ee, Pi.single_apply]
  have b : Ree (x ∘ σ) = Ree x := by
    unfold Ree; congr 1; /-> ⊢ ∑ i, ∑ j, 1 / ‖(x ∘ ⇑σ) i - (x ∘ ⇑σ) j‖ = ∑ i, ∑ j, 1 / ‖x i - x j‖ -/ exact Fintype.sum_equiv σ _ _ fun i => Fintype.sum_equiv σ _ _ fun j => rfl
  have c : Ven (x ∘ σ) = Ven x := Fintype.sum_equiv σ _ _ fun j => rfl
  unfold den kin; rw [b, c, ← Equiv.sum_comp σ]; /-> ⊢ (∑ i, ∑ k, dv (ee (σ i) k) (fun x => ψ (x ∘ ⇑σ)) x ^ 2) / 2 + (Ree x - Z * Ven x - e) * (fun x => ψ (x ∘ ⇑σ)) x ^ 2 = (∑ i, ∑ k, dv (ee i k) ψ (x ∘ ⇑σ) ^ 2) / 2 + (Ree x - Z * Ven x - e) * ψ (x ∘ ⇑σ) ^ 2 -/ simp only [a]
lemma LB.perm {Z e} {s s' : Fin N → Prop} (H : LB Z s e) (σ : Equiv.Perm (Fin N)) (h : ∀ i j, (s (σ i) ↔ s (σ j)) → (s' i ↔ s' j)) : LB Z s' e := by
  intro ψ a b
  --> ψ : Cf N → ℝ;  a : Tst ψ;  b : Anti s' ψ  ⊢ 0 ≤ qf Z e ψ
  rw [← qf_perm a σ]
  --> ⊢ 0 ≤ qf Z e fun x => ψ (x ∘ ⇑σ)
  refine H _ (a.perm σ) fun i j ij sij x => ?_
  --> i j : Fin N;  ij : i ≠ j;  sij : s i ↔ s j;  x : Fin N → Space
  --> ⊢ ψ ((x ∘ ⇑(Equiv.swap i j)) ∘ ⇑σ) = -ψ (x ∘ ⇑σ)
  obtain ⟨i, rfl⟩ := σ.surjective i
  --> ij : σ i ≠ j;  sij : s (σ i) ↔ s j  ⊢ ψ ((x ∘ ⇑(Equiv.swap (σ i) j)) ∘ ⇑σ) = -ψ (x ∘ ⇑σ)
  obtain ⟨j, rfl⟩ := σ.surjective j
  --> ij : σ i ≠ σ j;  sij : s (σ i) ↔ s (σ j)  ⊢ ψ ((x ∘ ⇑(Equiv.swap (σ i) (σ j))) ∘ ⇑σ) = -ψ (x ∘ ⇑σ)
  rw [← b i j (by simpa using ij) (h i j sij)]; congr 1; funext l; /-> l : Fin N  ⊢ ((x ∘ ⇑(Equiv.swap (σ i) (σ j))) ∘ ⇑σ) l = ((x ∘ ⇑σ) ∘ ⇑(Equiv.swap i j)) l -/ simp [σ.injective.swap_apply]
end cf
end PartA1

section PartA2
section zhislin
variable {N : ℕ}
lemma Rn_le (k) : ‖Rn k‖ ≤ 6 := by
  refine abs_le_of_sq_le_sq' ?_ (by norm_num) |>.2
  --> ⊢ ‖Rn k‖ ^ 2 ≤ 6 ^ 2
  rw [nsq]; simp [Rn]; unfold zn; /-> ⊢ (match k with | 0 => 2.266 | 1 => -2.683 | 2 => -5.932 | x => 4.916) ^ 2 ≤ 6 ^ 2 -/ split <;> norm_num
lemma qn_sum (c : ℝ) : ∑ k ∈ Finset.range 4, qn k * c = c := by simp [Finset.sum_range_succ, qn]; /-> ⊢ 4 / 9 * c + 3 / 9 * c + 9⁻¹ * c + 9⁻¹ * c = c -/ ring
lemma bump (a : Space) {r R : ℝ} (h : 0 < r) (h2 : r < R) : ∃ c : Space → ℝ, Tst c ∧ (∀ p, 0 ≤ c p ∧ c p ≤ 1) ∧
    (∀ p, ‖p - a‖ ≤ r → c p = 1) ∧ ∀ p, R ≤ ‖p - a‖ → c p = 0 := by
  let c : ContDiffBump a := ⟨r, R, h, h2⟩
  exact ⟨c, ⟨c.contDiff, c.hasCompactSupport⟩, fun p => ⟨c.nonneg, c.le_one⟩, fun p h => c.one_of_mem_closedBall (mem_closedBall_iff_norm.2 h),
    fun p h => c.zero_of_le_dist (by rwa [dist_eq_norm])⟩
lemma bumpfar : ∃ C : ℝ, ∀ r > 0, ∃ u : Space → ℝ, Tst u ∧ 0 < ms u ∧ ∑ k, ms (dv (e3 k) u) = C * r ^ 2 * ms u ∧
    ∀ p, u p ≠ 0 → 1 ≤ r * ‖p‖ ∧ r * ‖p‖ ≤ 3 := by
  obtain ⟨a, ha⟩ := exists_norm_eq Space (c := 2) (by norm_num)
  --> a : Space;  ha : ‖a‖ = 2
  obtain ⟨c, ct, _, c1, c0⟩ := bump a (r := 1/2) (R := 1) (by norm_num) (by norm_num)
  --> c : Space → ℝ;  ct : Tst c;  left✝ : ∀ (p : Space), 0 ≤ c p ∧ c p ≤ 1
  --> c1 : ∀ (p : Space), ‖p - a‖ ≤ 1 / 2 → c p = 1;  c0 : ∀ (p : Space), 1 ≤ ‖p - a‖ → c p = 0
  have m : 0 < ms c := (ms_nn c).lt_of_ne' fun h => by have := c1 a (by simp); /-> h : ms c = 0;  this : c a = 1  ⊢ False -/ simp [ct.ms0 h] at this
  refine ⟨(∑ k, ms (dv (e3 k) c)) / ms c, fun r hr => ?_⟩
  --> r : ℝ;  hr : r > 0
  --> ⊢ ∃ u, Tst u ∧ 0 < ms u ∧ ∑ k, ms (dv (e3 k) u) = (∑ k, ms (dv (e3 k) c)) / ms c * r ^ 2 * ms u ∧ …
  have sc (f : Space → ℝ) : ms (fun p => f (r • p)) = (r ^ 3)⁻¹ * ms f := by
    simpa [ms] using Measure.integral_comp_smul_of_nonneg volume (fun p => f p ^ 2) r (hR := hr.le)
  refine ⟨fun p => c (r • p), ⟨ct.sm.comp (by fun_prop), ct.cs.comp_smul hr.ne'⟩, by rw [sc]; positivity, ?_, fun p hp => ?_⟩
  --> ⊢ ∑ k, ms (dv (e3 k) fun p => c (r • p)) = (∑ k, ms (dv (e3 k) c)) / ms c * r ^ 2 * ms fun p => c (r • p)
  · have this (k : Fin 3) : ms (dv (e3 k) fun p => c (r • p)) = r ^ 2 * ((r ^ 3)⁻¹ * ms (dv (e3 k) c)) := by
      rw [← sc]; /-> ⊢ ms (dv (e3 k) fun p => c (r • p)) = r ^ 2 * ms fun p => dv (e3 k) c (r • p) -/ simp only [ms, dv_scale ct.sm, mul_pow, integral_const_mul]
    simp only [this, ← Finset.mul_sum]; rw [sc]; /-> ⊢ r ^ 2 * ((r ^ 3)⁻¹ * ∑ i, ms (dv (e3 i) c)) = (∑ i, ms (dv (e3 i) c)) / ms c * r ^ 2 * ((r ^ 3)⁻¹ * ms c) -/ field_simp
  --> p : Space;  hp : (fun p => c (r • p)) p ≠ 0
  · have := abs_le.1 ((abs_norm_sub_norm_le _ _).trans (not_le.1 (mt (c0 _) hp)).le)
    --> this : -1 ≤ ‖r • p‖ - ‖a‖ ∧ ‖r • p‖ - ‖a‖ ≤ 1
    rw [norm_smul, Real.norm_of_nonneg hr.le, ha] at this
    --> this : -1 ≤ r * ‖p‖ - 2 ∧ r * ‖p‖ - 2 ≤ 1
    constructor <;> linarith [this.1, this.2]
lemma sq_disj {ι : Type} [Fintype ι] (a : ι → ℝ) (h : ∀ i j, j ≠ i → a i = 0 ∨ a j = 0) : (∑ i, a i) ^ 2 = ∑ i, a i ^ 2 := …  -- left out, as it's much like another proof
lemma antisym {Z e r R : ℝ} (hr : 0 < r) (rR : r * R < 1) (s : Fin N → Prop) (i : Fin N) {f : Cf N → ℝ} (ft : Tst f) (fq : qf Z e f < 0)
    (fa : ∀ a b, a ≠ i → b ≠ i → a ≠ b → (s a ↔ s b) → ∀ x, f (x ∘ Equiv.swap a b) = -f x)
    (fs : ∀ x, f x ≠ 0 → 1 ≤ r * ‖x i‖ ∧ ∀ j, j ≠ i → ‖x j‖ ≤ R) : ∃ ψ, Tst ψ ∧ Anti s ψ ∧ qf Z e ψ < 0 := by
  classical
  let c (j : Fin N) : ℝ := if j = i then 1 else if (s j ↔ s i) then -1 else 0
  let F (j : Fin N) (x : Cf N) := c j * f (x ∘ Equiv.swap i j)
  have Ft (j) : Tst (F j) := (ft.perm _).mul contDiff_const
  refine ⟨fun x => ∑ j, F j x, ⟨ContDiff.sum fun j _ => (Ft j).sm, ?_⟩, ?_, ?_⟩
  --> ⊢ HasCompactSupport fun x => ∑ j, F j x
  · rw [← Finset.sum_fn]
    --> ⊢ HasCompactSupport (∑ c, F c)
    exact Finset.sum_induction _ HasCompactSupport (fun _ _ a b => a.add b) .zero fun j _ => (Ft j).cs
  --> ⊢ Anti s fun x => ∑ j, F j x
  · have k1 (b) (hb : b ≠ i) (sb : s b ↔ s i) (x : Cf N) (j) : F j (x ∘ Equiv.swap i b) = -F (Equiv.swap i b j) x := by
      by_cases h1 : j = i
      --> h1 : j = i
      · simp [F, c, h1, hb, sb]
      --> h1 : ¬j = i
      by_cases h2 : j = b
      --> h2 : j = b
      · simp [F, c, h2, hb, sb, comp_def]
      --> h2 : ¬j = b
      rw [Equiv.swap_apply_of_ne_of_ne h1 h2]
      --> ⊢ F j (x ∘ ⇑(Equiv.swap i b)) = -F j x
      by_cases h3 : s j ↔ s i
      --> h3 : s j ↔ s i
      · simp only [F, ← mul_neg]; rw [← fa j b h1 hb h2 (by tauto)]; congr 2; funext l
        --> l : Fin N
        --> ⊢ ((x ∘ ⇑(Equiv.swap i b)) ∘ ⇑(Equiv.swap i j)) l = ((x ∘ ⇑(Equiv.swap i j)) ∘ ⇑(Equiv.swap j b)) l
        simp only [comp]; congr 1; simp only [Equiv.swap_apply_def]; /-> ⊢ (if (if l = i then j else if l = j then i else l) = i then b else if (if l = i then j else if l = j then i else l) = b then i else if l = i then j else if l = j then i else l) = if (if l = j then b else if l = b then j else l) = i then j else if (if l = j then b else if l = b then j else l) = j then i else if l = j then b else if l = b then j else l -/ grind
      --> h3 : ¬(s j ↔ s i)
      · simp [F, c, h1, h3]
    intro a b ab sab x
    --> a b : Fin N;  ab : a ≠ b;  sab : s a ↔ s b;  x : Fin N → Space
    --> ⊢ (fun x => ∑ j, F j x) (x ∘ ⇑(Equiv.swap a b)) = -(fun x => ∑ j, F j x) x
    rw [← Finset.sum_neg_distrib]
    --> ⊢ (fun x => ∑ j, F j x) (x ∘ ⇑(Equiv.swap a b)) = ∑ x_1, -F x_1 x
    refine Fintype.sum_equiv (Equiv.swap a b) _ _ fun j => ?_
    --> j : Fin N  ⊢ F j (x ∘ ⇑(Equiv.swap a b)) = -F ((Equiv.swap a b) j) x
    by_cases h1 : a = i
    --> h1 : a = i
    · subst h1; /-> fa : ∀ (a_1 b : Fin N), a_1 ≠ a → b ≠ a → a_1 ≠ b → (s a_1 ↔ s b) → ∀ (x : Fin N → Space), f (x ∘ ⇑(Equiv.swap a_1 b)) = -f x;  fs : ∀ (x : Cf N), f x ≠ 0 → 1 ≤ r * ‖x a‖ ∧ ∀ (j : Fin N), j ≠ a → ‖x j‖ ≤ R;  k1 : ∀ (b : Fin N), b ≠ a → (s b ↔ s a) → ∀ (x : Cf N) (j : Fin N), F j (x ∘ ⇑(Equiv.swap a b)) = -F ((Equiv.swap a b) j) x -/ exact k1 b ab.symm sab.symm x j
    --> h1 : ¬a = i
    by_cases h2 : b = i
    --> h2 : b = i
    · subst h2; rw [Equiv.swap_comm]; /-> fa : ∀ (a b_1 : Fin N), a ≠ b → b_1 ≠ b → a ≠ b_1 → (s a ↔ s b_1) → ∀ (x : Fin N → Space), f (x ∘ ⇑(Equiv.swap a b_1)) = -f x;  fs : ∀ (x : Cf N), f x ≠ 0 → 1 ≤ r * ‖x b‖ ∧ ∀ (j : Fin N), j ≠ b → ‖x j‖ ≤ R;  k1 : ∀ (b_1 : Fin N), b_1 ≠ b → (s b_1 ↔ s b) → ∀ (x : Cf N) (j : Fin N), F j (x ∘ ⇑(Equiv.swap b b_1)) = -F ((Equiv.swap b b_1) j) x;  h1 : ¬a = b  ⊢ F j (x ∘ ⇑(Equiv.swap b a)) = -F ((Equiv.swap b a) j) x -/ exact k1 a ab sab x j
    --> h2 : ¬b = i
    simp only [F, ← mul_neg]; rw [← fa a b h1 h2 ab sab]; congr 1
    --> ⊢ c j = c ((Equiv.swap a b) j)
    · simp only [c, Equiv.swap_apply_def]; /-> ⊢ (if j = i then 1 else if s j ↔ s i then -1 else 0) = if (if j = a then b else if j = b then a else j) = i then 1 else if s (if j = a then b else if j = b then a else j) ↔ s i then -1 else 0 -/ grind
    --> ⊢ f ((x ∘ ⇑(Equiv.swap a b)) ∘ ⇑(Equiv.swap i j)) = f ((x ∘ ⇑(Equiv.swap i ((Equiv.swap a b) j))) ∘ ⇑(Equiv.swap a b))
    · congr 1; funext l; simp only [comp]; congr 1; simp only [Equiv.swap_apply_def]; /-> l : Fin N  ⊢ (long) -/ grind
  --> ⊢ (qf Z e fun x => ∑ j, F j x) < 0
  · have dj (x : Cf N) (j l) (h : l ≠ j) : x ∉ tsupport (F j) ∨ x ∉ tsupport (F l) := by
      have a : tsupport (F j) ⊆ {x | 1 ≤ r * ‖x j‖} := closure_minimal (fun x hx => by
        --> hx : x ∈ support (F j)  ⊢ x ∈ {x | 1 ≤ r * ‖x j‖}
        simpa using (fs _ (right_ne_zero_of_mul hx)).1) (isClosed_le (by fun_prop) (by fun_prop))
      have b : tsupport (F l) ⊆ {x | ‖x j‖ ≤ R} := closure_minimal (fun x hx => by
        --> hx : x ∈ support (F l)  ⊢ x ∈ {x | ‖x j‖ ≤ R}
        simpa using (fs _ (right_ne_zero_of_mul hx)).2 (Equiv.swap i l j) (by simp [Equiv.swap_apply_eq_iff, h.symm])) (isClosed_le (by fun_prop) (by fun_prop))
      by_contra! hh
      --> hh : x ∈ tsupport (F j) ∧ x ∈ tsupport (F l)  ⊢ False
      have a : 1 ≤ r * ‖x j‖ := a hh.1
      have b : ‖x j‖ ≤ R := b hh.2
      nlinarith
    have I : HI (den Z e fun x => ∑ j, F j x) _ := (HI.sum Finset.univ fun j => (Ft j).hq Z e).congr fun x => by
      --> x : Cf N  ⊢ ∑ i, den Z e (F i) x = den Z e (fun x => ∑ j, F j x) x
      have a := sq_disj (fun j => F j x) fun j l h => (dj x j l h).imp (fun h => (dv_out h).1) (fun h => (dv_out h).1)
      --> a : (∑ i, F i x) ^ 2 = ∑ i, F i x ^ 2
      have b (v) := sq_disj (fun j => dv v (F j) x) fun j l h => (dj x j l h).imp (fun h => (dv_out h).2 v) (fun h => (dv_out h).2 v)
      --> b : ∀ (v : Cf N), (∑ i, dv v (F i) x) ^ 2 = ∑ i, dv v (F i) x ^ 2
      simp only [den, kin, dv_sum _ fun j => (Ft j).sm, a, b, Finset.sum_add_distrib, ← Finset.mul_sum, ← Finset.sum_div]
      --> ⊢ (∑ i, ∑ i_1, ∑ k, dv (ee i_1 k) (F i) x ^ 2) / 2 + (Ree x - Z * Ven x - e) * ∑ i, F i x ^ 2 = (∑ x_1, ∑ x_2, ∑ i, dv (ee x_1 x_2) (F i) x ^ 2) / 2 + (Ree x - Z * Ven x - e) * ∑ i, F i x ^ 2
      congr 2; rw [Finset.sum_comm]; /-> ⊢ ∑ y, ∑ x_1, ∑ k, dv (ee y k) (F x_1) x ^ 2 = ∑ x_1, ∑ x_2, ∑ i, dv (ee x_1 x_2) (F i) x ^ 2 -/ exact Finset.sum_congr rfl fun _ _ => Finset.sum_comm
    --> I : HI (den Z e fun x => ∑ j, F j x) (∑ i, qf Z e (F i))
    rw [qf, I.2]; simp only [F, qf_cmul (ft.perm _), qf_perm ft, ← Finset.sum_mul]
    --> ⊢ (∑ i, c i ^ 2) * qf Z e f < 0
    exact mul_neg_of_pos_of_neg (Finset.sum_pos' (fun _ _ => sq_nonneg _) ⟨i, by simp [c]⟩) fq

def Loc (Z : ℝ) (s : Fin N → Prop) (E : ℝ) : Prop :=
  ∃ C : ℝ, ∀ᶠ r in 𝓝[>] (0:ℝ), ∃ ψ, Tst ψ ∧ Anti s ψ ∧ InB r⁻¹ ψ ∧ qf Z E ψ < C * r ^ 2 * ms ψ
lemma small (C : ℝ) {a : ℝ} (h : 0 < a) : ∀ᶠ r in 𝓝[>] (0:ℝ), 0 < r ∧ C * r < a :=
  Eventually.and self_mem_nhdsWithin (nhdsWithin_le_nhds (ContinuousAt.eventually_lt (by fun_prop) (by fun_prop) (by simpa)))
lemma HI.prod {f : Space → ℝ} {g : Cf N → ℝ} {a b} (h : HI f a) (k : HI g b) : HI (fun z : Space × Cf N => f z.1 * g z.2) (a * b) :=
  ⟨h.1.mul_prod k.1, (integral_prod_mul f g).trans (by rw [h.2, k.2])⟩
lemma add_el {Z E : ℝ} (hZ : N < Z) (s : Fin (N+1) → Prop) (i : Fin (N+1)) (H : Loc Z (fun j => s (i.succAbove j)) E) :
    ∃ ψ, Tst ψ ∧ Anti s ψ ∧ qf Z E ψ < 0 := by
  obtain ⟨C, hC⟩ := H
  --> C : ℝ
  --> hC : ∀ᶠ (r : ℝ) in 𝓝[>] 0, ∃ ψ, Tst ψ ∧ Anti (fun j => s (i.succAbove j)) ψ ∧ InB r⁻¹ ψ ∧ qf Z E ψ < C * r ^ 2 * ms ψ
  obtain ⟨D, hD⟩ := bumpfar
  --> D : ℝ
  --> hD : ∀ r > 0, ∃ u, Tst u ∧ 0 < ms u ∧ ∑ k, ms (dv (e3 k) u) = D * r ^ 2 * ms u ∧ ∀ (p : Space), u p ≠ 0 → 1 ≤ r * ‖p‖ ∧ r * ‖p‖ ≤ 3
  have Z0 : 0 ≤ Z := (Nat.cast_nonneg N).trans hZ.le
  obtain ⟨κ, ⟨k0, k1⟩, -, k2⟩ := ((small 1 one_pos).and (small (Z + N) (sub_pos.2 hZ))).exists
  --> κ : ℝ;  k0 : 0 < κ;  k1 : 1 * κ < 1;  k2 : (Z + ↑N) * κ < Z - ↑N
  have k3 : 0 < 1 - κ := by linarith
  have g0 : 0 < Z / (1 + κ) - N / (1 - κ) := sub_pos.2 ((div_lt_div_iff₀ k3 (by linarith)).2 (by linarith))
  set γ := Z / (1 + κ) - N / (1 - κ) with hγ
  obtain ⟨r, ⟨φ, φt, φa, φs, φq⟩, ⟨r0, r1⟩, -, r2⟩ := (hC.and ((small 6 one_pos).and (small (C + D * κ ^ 2 / 2) (a := γ * κ / 3) (by positivity)))).exists
  --> r : ℝ;  φ : Cf N → ℝ;  φt : Tst φ;  φa : Anti (fun j => s (i.succAbove j)) φ;  φs : InB r⁻¹ φ
  --> φq : qf Z E φ < C * r ^ 2 * ms φ;  r0 : 0 < r;  r1 : 6 * r < 1
  --> r2 : (C + D * κ ^ 2 / 2) * r < γ * κ / 3
  obtain ⟨u, ut, um, uk, us⟩ := hD (κ * r) (by positivity)
  --> u : Space → ℝ;  ut : Tst u;  um : 0 < ms u;  uk : ∑ k, ms (dv (e3 k) u) = D * (κ * r) ^ 2 * ms u
  --> us : ∀ (p : Space), u p ≠ 0 → 1 ≤ κ * r * ‖p‖ ∧ κ * r * ‖p‖ ≤ 3
  let f (x : Cf (N+1)) := u (x i) * φ fun j => x (i.succAbove j)
  have fs (x) (h : f x ≠ 0) : 1 ≤ κ * r * ‖x i‖ ∧ ∀ j, j ≠ i → ‖x j‖ ≤ r⁻¹ := by
    refine ⟨(us _ (left_ne_zero_of_mul h)).1, fun j hj => ?_⟩
    --> j : Fin (N + 1);  hj : j ≠ i
    obtain ⟨j, rfl⟩ := Fin.exists_succAbove_eq hj
    --> j : Fin N;  hj : i.succAbove j ≠ i  ⊢ ‖x (i.succAbove j)‖ ≤ r⁻¹
    exact (norm_le_pi_norm (fun j => x (i.succAbove j)) j).trans (not_lt.1 (mt (φs _) (right_ne_zero_of_mul h)))
  have ft : Tst f := by
    obtain ⟨R, R0, hR⟩ := ut.inB
    --> R : ℝ;  R0 : R > 0;  hR : InB R u
    refine InB.tst (R := max R r⁻¹) (fun x hx => ?_) ((ut.sm.comp (by fun_prop)).mul (φt.sm.comp (by fun_prop)))
    --> x : Cf (N + 1);  hx : max R r⁻¹ < ‖x‖  ⊢ f x = 0
    contrapose! hx
    --> hx : f x ≠ 0  ⊢ ‖x‖ ≤ max R r⁻¹
    refine (pi_norm_le_iff_of_nonneg (by positivity)).2 fun j => ?_
    --> j : Fin (N + 1)  ⊢ ‖x j‖ ≤ max R r⁻¹
    by_cases h : j = i
    --> h : j = i
    · rw [h]; /-> ⊢ ‖x i‖ ≤ max R r⁻¹ -/ exact le_max_of_le_left (not_lt.1 (mt (hR _) (left_ne_zero_of_mul hx)))
    --> h : ¬j = i
    · exact le_max_of_le_right ((fs x hx).2 j h)
  refine antisym (r := κ * r) (R := r⁻¹) (by positivity) (by field_simp; linarith) s i ft ?_ ?_ fs
  --> ⊢ qf Z E f < 0
  · have I : HI (fun z : Space × Cf N => den Z E f (ins i z.1 z.2)) (qf Z E f) := ⟨(ins_int i).2 (ft.hq Z E).1, (ins_mp i).integral_comp' _⟩
    refine (I.le ((ut.hms.prod (φt.hq Z E)).add ((((HI.sum Finset.univ fun k => (ut.d (e3 k)).hms).mul (1/2)).sub
      (ut.hms.mul (γ * κ * r / 3))).prod φt.hms)) fun ⟨p, y⟩ => ?_).trans_lt ?_
    --> x✝ : Space × Cf N;  p : Space;  y : Cf N
    --> ⊢ den Z E f (ins i (p, y).1 (p, y).2) ≤ u (p, y).1 ^ 2 * den Z E φ (p, y).2 + (1 / 2 * ∑ i, dv (e3 i) u (p, y).1 ^ 2 - γ * κ * r / 3 * u (p, y).1 ^ 2) * φ (p, y).2 ^ 2
    · have e (p y) : f (ins i p y) = u p * φ y := by simp [f]
      have a := rest_ins ft Z E i p y
      --> a : rest Z E i f (ins i p y) = den Z E (fun y => f (ins i p y)) y
      have b (k) : dv (ee i k) f (ins i p y) = φ y * dv (e3 k) u p := by
        have := dv_upd ft (ins i p y) i k p
        --> this : dv (e3 k) (fun p_1 => f (update (ins i p y) i p_1)) p = dv (ee i k) f (update (ins i p y) i p)
        simp only [upd_ins, e, mul_comm (u _), dv_cmul _ ut.sm] at this; /-> this : φ y * dv (e3 k) u p = dv (ee i k) f (ins i p y) -/ exact this.symm
      simp only [rest, e, b, den_cmul φt, ins_same, Fin.sum_univ_succAbove _ i, ins_above, sub_self, norm_zero, div_zero, mul_pow, ← Finset.mul_sum] at a
      --> a : den Z E f (ins i p y) - ((φ y ^ 2 * ∑ i, dv (e3 i) u p ^ 2) / 2 + (0 + ∑ x, 1 / ‖p - y x‖ - Z * Vn p) * (u p ^ 2 * φ y ^ 2)) = u p ^ 2 * den Z E φ y
      suffices (∑ j, 1 / ‖p - y j‖ - Z * Vn p + γ * κ * r / 3) * (u p ^ 2 * φ y ^ 2) ≤ 0 by dsimp only; /-> this : (∑ j, 1 / ‖p - y j‖ - Z * Vn p + γ * κ * r / 3) * (u p ^ 2 * φ y ^ 2) ≤ 0  ⊢ den Z E f (ins i p y) ≤ u p ^ 2 * den Z E φ y + (1 / 2 * ∑ i, dv (e3 i) u p ^ 2 - γ * κ * r / 3 * u p ^ 2) * φ y ^ 2 -/ linarith
      by_cases h1 : u p = 0; /-> h1 : u p = 0 -/ · simp [h1]
      --> h1 : ¬u p = 0
      by_cases h2 : φ y = 0; /-> h2 : φ y = 0 -/ · simp [h2]
      --> h2 : ¬φ y = 0
      refine mul_nonpos_of_nonpos_of_nonneg ?_ (by positivity)
      --> ⊢ ∑ j, 1 / ‖p - y j‖ - Z * Vn p + γ * κ * r / 3 ≤ 0
      obtain ⟨p1, p2⟩ := us p h1
      --> p1 : 1 ≤ κ * r * ‖p‖;  p2 : κ * r * ‖p‖ ≤ 3
      have p3 : r⁻¹ ≤ κ * ‖p‖ := by rw [inv_le_iff_one_le_mul₀ r0]; /-> ⊢ 1 ≤ κ * ‖p‖ * r -/ linarith
      have p4 : 6 ≤ r⁻¹ := by rw [← one_div, le_div_iff₀ r0]; /-> ⊢ 6 * r ≤ 1 -/ linarith
      have p0 : 0 < ‖p‖ := by nlinarith
      have y1 := not_lt.1 (mt (φs _) h2)
      --> y1 : ‖y‖ ≤ r⁻¹
      have A : ∑ j, 1 / ‖p - y j‖ ≤ ∑ j : Fin N, 1 / ((1 - κ) * ‖p‖) := by
        gcongr with j; /-> j : Fin N;  a✝ : j ∈ Finset.univ  ⊢ (1 - κ) * ‖p‖ ≤ ‖p - y j‖ -/ linarith [norm_sub_norm_le p (y j), norm_le_pi_norm y j]
      have B : 1 / ((1 + κ) * ‖p‖) ≤ Vn p := by
        rw [← qn_sum (1 / _)]; refine Finset.sum_le_sum fun k _ => mul_le_mul_of_nonneg_left (one_div_le_one_div_of_le ?_ ?_) (qn_nn k)
        --> k : ℕ;  x✝ : k ∈ Finset.range 4  ⊢ 0 < ‖p - Rn k‖
        · linarith [norm_sub_norm_le p (Rn k), Rn_le k, mul_pos k3 p0]
        --> k : ℕ;  x✝ : k ∈ Finset.range 4  ⊢ ‖p - Rn k‖ ≤ (1 + κ) * ‖p‖
        · linarith [norm_sub_le p (Rn k), Rn_le k]
      have G : γ * κ * r / 3 ≤ γ / ‖p‖ := by rw [le_div_iff₀ p0]; /-> ⊢ γ * κ * r / 3 * ‖p‖ ≤ γ -/ linarith [mul_le_mul_of_nonneg_left p2 g0.le]
      have G2 : γ / ‖p‖ = Z * (1 / ((1 + κ) * ‖p‖)) - ∑ j : Fin N, 1 / ((1 - κ) * ‖p‖) := by rw [hγ]; simp; /-> ⊢ (Z / (1 + κ) - ↑N / (1 - κ)) / ‖p‖ = Z * (‖p‖⁻¹ * (1 + κ)⁻¹) - ↑N * (‖p‖⁻¹ * (1 - κ)⁻¹) -/ field_simp
      linarith [mul_le_mul_of_nonneg_left B Z0]
    --> ⊢ ms u * qf Z E φ + (1 / 2 * ∑ i, ms (dv (e3 i) u) - γ * κ * r / 3 * ms u) * ms φ < 0
    · rw [uk]; /-> ⊢ ms u * qf Z E φ + (1 / 2 * (D * (κ * r) ^ 2 * ms u) - γ * κ * r / 3 * ms u) * ms φ < 0 -/ linarith [mul_lt_mul_of_pos_left φq um, mul_lt_mul_of_pos_left r2 (mul_pos r0 (mul_pos um (ms_pos φt φq)))]
  --> ⊢ ∀ (a b : Fin (N + 1)), a ≠ i → b ≠ i → a ≠ b → (s a ↔ s b) → ∀ (x : Fin (N + 1) → Space), f (x ∘ ⇑(Equiv.swap a b)) = -f x
  · intro a b ha hb ab sab x
    --> a b : Fin (N + 1);  ha : a ≠ i;  hb : b ≠ i;  ab : a ≠ b;  sab : s a ↔ s b;  x : Fin (N + 1) → Space
    obtain ⟨a, rfl⟩ := Fin.exists_succAbove_eq ha
    --> a : Fin N;  ha : i.succAbove a ≠ i;  ab : i.succAbove a ≠ b;  sab : s (i.succAbove a) ↔ s b
    --> ⊢ f (x ∘ ⇑(Equiv.swap (i.succAbove a) b)) = -f x
    obtain ⟨b, rfl⟩ := Fin.exists_succAbove_eq hb
    --> b : Fin N;  hb : i.succAbove b ≠ i;  ab : i.succAbove a ≠ i.succAbove b
    --> sab : s (i.succAbove a) ↔ s (i.succAbove b)
    --> ⊢ f (x ∘ ⇑(Equiv.swap (i.succAbove a) (i.succAbove b))) = -f x
    simp only [f, ← mul_neg]; rw [← φa a b (by simpa using ab) sab]
    --> ⊢ (u (… i) * φ fun j => (x ∘ ⇑(Equiv.swap (i.succAbove a) (i.succAbove b))) (i.succAbove j)) = u (x i) * φ ((fun j => x (i.succAbove j)) ∘ ⇑(Equiv.swap a b))
    simp [comp_def, Equiv.swap_apply_of_ne_of_ne ha.symm hb.symm, (Fin.succAbove_right_injective (p := i)).swap_apply]

def crs (G ψ : Cf N → ℝ) (x : Cf N) : ℝ := ∑ i, ∑ k, dv (ee i k) G x * dv (ee i k) ψ x
lemma den_mul {G ψ : Cf N → ℝ} (hG : ContDiff ℝ ∞ G) (h : ContDiff ℝ ∞ ψ) (Z e x) :
    den Z e (fun x => G x * ψ x) x = G x ^ 2 * den Z e ψ x + G x * ψ x * crs G ψ x + kin G x / 2 * ψ x ^ 2 := by
  have : kin (fun x => G x * ψ x) x = G x ^ 2 * kin ψ x + 2 * G x * ψ x * crs G ψ x + ψ x ^ 2 * kin G x := by
    simp only [kin, crs, dv_mul hG h, Finset.mul_sum, ← Finset.sum_add_distrib]; congr! 2; /-> x✝¹ : Fin N;  a✝¹ : x✝¹ ∈ Finset.univ;  x✝ : Fin 3;  a✝ : x✝ ∈ Finset.univ  ⊢ (dv (ee x✝¹ x✝) G x * ψ x + G x * dv (ee x✝¹ x✝) ψ x) ^ 2 = G x ^ 2 * dv (ee x✝¹ x✝) ψ x ^ 2 + 2 * G x * ψ x * (dv (ee x✝¹ x✝) G x * dv (ee x✝¹ x✝) ψ x) + ψ x ^ 2 * dv (ee x✝¹ x✝) G x ^ 2 -/ ring
  simp only [den, this]; /-> ⊢ (G x ^ 2 * kin ψ x + 2 * G x * ψ x * crs G ψ x + ψ x ^ 2 * kin G x) / 2 + (Ree x - Z * Ven x - e) * (G x * ψ x) ^ 2 = G x ^ 2 * (kin ψ x / 2 + (Ree x - Z * Ven x - e) * ψ x ^ 2) + G x * ψ x * crs G ψ x + kin G x / 2 * ψ x ^ 2 -/ ring
lemma dv_sum1 {w : Space → ℝ} (h : ContDiff ℝ ∞ w) (i : Fin N) (k) (x : Cf N) :
    dv (ee i k) (fun x => ∑ j, w (x j)) x = dv (e3 k) w (x i) := by
  rw [dv_sum _ (by fun_prop)]; /-> ⊢ ∑ i_1, dv (ee i k) (fun x => w (x i_1)) x = dv (e3 k) w (x i) -/ simp [dv_one h]
lemma Tst.dbd {E ι : Type} [NormedAddCommGroup E] [NormedSpace ℝ E] [Finite ι] {f : E → ℝ} (h : Tst f) (v : ι → E) :
    ∃ M : ℝ, ∀ (r : ℝ) i x, dv (v i) (fun x => f (r • x)) x ^ 2 ≤ M * r ^ 2 := by
  choose M hM using fun i => (h.d (v i)).cs.exists_bound_of_continuous (h.d _).sm.continuous
  --> M : ι → ℝ;  hM : ∀ (i : ι) (x : E), ‖dv (v i) f x‖ ≤ M i
  obtain ⟨B, hB⟩ := Finite.exists_le M
  --> B : ℝ;  hB : ∀ (i : ι), M i ≤ B
  refine ⟨B ^ 2, fun r i x => ?_⟩
  --> r : ℝ;  i : ι;  x : E  ⊢ dv (v i) (fun x => f (r • x)) x ^ 2 ≤ B ^ 2 * r ^ 2
  rw [dv_scale h.sm, mul_pow, mul_comm, ← sq_abs (dv _ _ _)]; gcongr; /-> ⊢ |dv (v i) f (r • x)| ≤ B -/ exact (hM i _).trans (hB i)
lemma cutin (N : ℕ) : ∃ C : ℝ, ∀ r > 0, ∀ Z E (s : Fin N → Prop) ψ, LB Z s E → Tst ψ → Anti s ψ → ∃ χ, Tst χ ∧ Anti s χ ∧ InB r⁻¹ χ ∧
    qf Z E χ ≤ qf Z E ψ + C * r ^ 2 * ms ψ ∧ ∀ x, (∀ i, ‖r • x i‖ ≤ 1/2) → χ x = ψ x := by
  obtain ⟨c, ct, -, c1, c0⟩ := bump 0 (r := 1/2) (R := 1) (by norm_num) (by norm_num)
  --> c : Space → ℝ;  ct : Tst c;  c1 : ∀ (p : Space), ‖p - 0‖ ≤ 1 / 2 → c p = 1
  --> c0 : ∀ (p : Space), 1 ≤ ‖p - 0‖ → c p = 0
  simp only [sub_zero] at c1 c0
  --> c1 : ∀ (p : Space), ‖p‖ ≤ 1 / 2 → c p = 1;  c0 : ∀ (p : Space), 1 ≤ ‖p‖ → c p = 0
  have cs := ct.sm
  --> cs : ContDiff ℝ ∞ c
  let T (x : Cf N) := Real.pi / 2 * ∏ i, c (x i)
  have Tb : InB 1 T := fun x hx => by
    --> x : Cf N;  hx : 1 < ‖x‖  ⊢ T x = 0
    rw [← not_le, pi_norm_le_iff_of_nonneg zero_le_one] at hx; push Not at hx
    --> hx : ∃ i, 1 < ‖x i‖
    obtain ⟨i, hi⟩ := hx
    --> i : Fin N;  hi : 1 < ‖x i‖
    exact mul_eq_zero_of_right _ (Finset.prod_eq_zero (Finset.mem_univ i) (c0 _ hi.le))
  have Ts : ContDiff ℝ ∞ T := contDiff_const.mul (contDiff_prod fun i _ => by fun_prop)
  obtain ⟨M, hM⟩ := (Tb.tst Ts).dbd fun a : Fin N × Fin 3 => ee a.1 a.2
  --> M : ℝ
  --> hM : ∀ (r : ℝ) (i : Fin N × Fin 3) (x : Cf N), dv (ee i.1 i.2) (fun x => T (r • x)) x ^ 2 ≤ M * r ^ 2
  refine ⟨N * 3 * M / 2, fun r hr Z E s ψ H h ha => ?_⟩
  --> r : ℝ;  hr : r > 0;  Z E : ℝ;  s : Fin N → Prop;  ψ : Cf N → ℝ;  H : LB Z s E;  h : Tst ψ
  --> ha : Anti s ψ
  --> ⊢ ∃ χ, Tst χ ∧ Anti s χ ∧ InB r⁻¹ χ ∧ qf Z E χ ≤ qf Z E ψ + ↑N * 3 * M / 2 * r ^ 2 * ms ψ ∧ …
  let θ (x : Cf N) := T (r • x)
  have θs : ContDiff ℝ ∞ θ := Ts.comp (by fun_prop)
  have θp (x : Cf N) (σ : Equiv.Perm (Fin N)) : θ (x ∘ σ) = θ x := by simp only [θ, T]; congr 1; /-> ⊢ ∏ i, c ((r • x ∘ ⇑σ) i) = ∏ i, c ((r • x) i) -/ exact Equiv.prod_comp σ fun i => c (r • x i)
  refine ⟨_, h.mul θs.sin, ha.mul (by simp [θp]), fun x hx => ?_, ?_, fun x hx => by simp [θ, T, c1 _ (hx _)]⟩
  --> x : Cf N;  hx : r⁻¹ < ‖x‖  ⊢ (fun x => Real.sin (θ x) * ψ x) x = 0
  · have : θ x = 0 := Tb _ (by rwa [norm_smul, Real.norm_of_nonneg hr.le, ← inv_lt_iff_one_lt_mul₀' hr])
    simp [this]
  --> ⊢ (qf Z E fun x => Real.sin (θ x) * ψ x) ≤ qf Z E ψ + ↑N * 3 * M / 2 * r ^ 2 * ms ψ
  · have a := H _ (h.mul θs.cos) (ha.mul (by simp [θp]))
    --> a : 0 ≤ qf Z E fun x => Real.cos (θ x) * ψ x
    refine le_trans (le_add_of_nonneg_right a) ((((h.mul θs.sin).hq Z E).add ((h.mul θs.cos).hq Z E)).le ((h.hq Z E).add (h.hms.mul _)) fun x => ?_)
    --> x : Cf N
    --> ⊢ den Z E (fun x => Real.sin (θ x) * ψ x) x + den Z E (fun x => Real.cos (θ x) * ψ x) x ≤ den Z E ψ x + ↑N * 3 * M / 2 * r ^ 2 * ψ x ^ 2
    have d1 (v) := dv_eq θs.sin (has_dv θs v x).sin
    --> d1 : ∀ (v : Cf N), dv v (fun x => Real.sin (θ x)) x = Real.cos (θ (x + 0 • v)) * dv v θ x
    have d2 (v) := dv_eq θs.cos (has_dv θs v x).cos
    --> d2 : ∀ (v : Cf N), dv v (fun x => Real.cos (θ x)) x = -Real.sin (θ (x + 0 • v)) * dv v θ x
    have k : kin θ x ≤ ∑ i : Fin N, ∑ k : Fin 3, M * r ^ 2 := Finset.sum_le_sum fun i _ => Finset.sum_le_sum fun k _ => hM r (i, k) x
    simp only [den_mul θs.sin h.sm, den_mul θs.cos h.sm, crs, kin, d1, d2, zero_smul, add_zero, mul_pow, mul_assoc, ← Finset.mul_sum]
    simp [kin] at k
    --> k : ∑ i, ∑ k, dv (ee i k) θ x ^ 2 ≤ ↑N * (3 * (M * r ^ 2))  ⊢ (long)
    linear_combination (den Z E ψ x + (∑ i, ∑ k, dv (ee i k) θ x ^ 2) / 2 * ψ x ^ 2) * Real.sin_sq_add_cos_sq (θ x) + ψ x ^ 2 / 2 * k
lemma tight {Z E Δ : ℝ} (Z0 : 0 ≤ Z) (hΔ : 0 < Δ) {s : Fin (N+1) → Prop} (H : LB Z s E) (H1 : ∀ i : Fin (N+1), LB Z (fun j => s (i.succAbove j)) (E + Δ)) :
    ∃ C : ℝ, ∀ r > 0, 48 * r < 1 → 16 * Z * r < Δ → ∀ ψ χ, Tst ψ → Anti s ψ → Tst χ → (∀ x, (∀ i, ‖r • x i‖ ≤ 1/2) → χ x = ψ x) →
    Δ / 2 * (ms ψ - ms χ) ≤ (N + 2) * qf Z E ψ + C * r ^ 2 * ms ψ := by
  obtain ⟨c, ct, cb, c1, c0⟩ := bump 0 (r := 1/4) (R := 1/2) (by norm_num) (by norm_num)
  --> c : Space → ℝ;  ct : Tst c;  cb : ∀ (p : Space), 0 ≤ c p ∧ c p ≤ 1
  --> c1 : ∀ (p : Space), ‖p - 0‖ ≤ 1 / 4 → c p = 1;  c0 : ∀ (p : Space), 1 / 2 ≤ ‖p - 0‖ → c p = 0
  simp only [sub_zero] at c1 c0
  --> c1 : ∀ (p : Space), ‖p‖ ≤ 1 / 4 → c p = 1;  c0 : ∀ (p : Space), 1 / 2 ≤ ‖p‖ → c p = 0
  have cs := ct.sm
  --> cs : ContDiff ℝ ∞ c
  obtain ⟨M, hM⟩ := ct.dbd e3
  --> M : ℝ;  hM : ∀ (r : ℝ) (i : Fin 3) (x : Space), dv (e3 i) (fun x => c (r • x)) x ^ 2 ≤ M * r ^ 2
  refine ⟨(N + 1) * 3 * M, fun r r0 r1 r2 ψ χ h ha hχ he => ?_⟩
  --> r : ℝ;  r0 : r > 0;  r1 : 48 * r < 1;  r2 : 16 * Z * r < Δ;  ψ χ : Cf (N + 1) → ℝ;  h : Tst ψ
  --> ha : Anti s ψ;  hχ : Tst χ
  --> he : ∀ (x : Cf (N + 1)), (∀ (i : Fin (N + 1)), ‖r • x i‖ ≤ 1 / 2) → χ x = ψ x
  --> ⊢ Δ / 2 * (ms ψ - ms χ) ≤ (↑N + 2) * qf Z E ψ + (↑N + 1) * 3 * M * r ^ 2 * ms ψ
  obtain ⟨u, hu⟩ : ∃ u : Space → ℝ, u = fun p => 1 - c (r • p) := ⟨_, rfl⟩
  have us : ContDiff ℝ ∞ u := by rw [hu]; /-> ⊢ ContDiff ℝ ∞ fun p => 1 - c (r • p) -/ fun_prop
  have ud (k p) : dv (e3 k) u p ^ 2 ≤ M * r ^ 2 := by rw [hu, dv_sub (by fun_prop) (by fun_prop)]; /-> ⊢ (dv (e3 k) (fun p => 1) p - dv (e3 k) (fun p => c (r • p)) p) ^ 2 ≤ M * r ^ 2 -/ simpa using hM r k p
  have u1 (x : Cf (N+1)) : 1 ≤ N + 2 - ∑ i, u (x i) * u (x i) := by
    have : ∑ i, u (x i) * u (x i) ≤ ∑ i : Fin (N+1), 1 := Finset.sum_le_sum fun i _ => by rw [hu]; dsimp only; /-> i : Fin (N + 1);  x✝ : i ∈ Finset.univ  ⊢ (1 - c (r • x i)) * (1 - c (r • x i)) ≤ 1 -/ nlinarith [cb (r • x i)]
    simp at this; /-> this : ∑ i, u (x i) * u (x i) ≤ ↑N + 1 -/ linarith
  obtain ⟨G, hG⟩ : ∃ G : Cf (N+1) → ℝ, G = fun x => √(N + 2 - ∑ i, u (x i) * u (x i)) := ⟨_, rfl⟩
  have Gs : ContDiff ℝ ∞ G := hG ▸ ContDiff.sqrt (by fun_prop) fun x => by linarith [u1 x]
  have G2 (x) : G x * G x = N + 2 - ∑ i, u (x i) * u (x i) := hG ▸ Real.mul_self_sqrt (by linarith [u1 x])
  have Gd (x i k) : G x * dv (ee i k) G x = -(u (x i) * dv (e3 k) u (x i)) := by
    have := congrArg (fun f => dv (ee i k) f x) (funext G2)
    --> this : dv (ee i k) (fun x => G x * G x) x = dv (ee i k) (fun x => ↑N + 2 - ∑ i, u (x i) * u (x i)) x
    beta_reduce at this
    rw [dv_mul Gs Gs, dv_sub (by fun_prop) (by fun_prop), dv_sum1 (us.mul us), dv_mul us us, dv_const] at this; /-> this : dv (ee i k) G x * G x + G x * dv (ee i k) G x = 0 - (dv (e3 k) u (x i) * u (x i) + u (x i) * dv (e3 k) u (x i)) -/ linarith
  have a := H _ (h.mul Gs) (ha.mul fun x σ => by rw [hG]; dsimp only; congr 2; /-> x : Fin (N + 1) → Space;  σ : Equiv.Perm (Fin (N + 1))  ⊢ ∑ i, u ((x ∘ ⇑σ) i) * u ((x ∘ ⇑σ) i) = ∑ i, u (x i) * u (x i) -/ exact Equiv.sum_comp σ fun i => u (x i) * u (x i))
  --> a : 0 ≤ qf Z E fun x => G x * ψ x
  choose A A0 AI using fun i => rest_nn (H1 i) h ha (us.mul us).continuous fun p => mul_self_nonneg _
  --> A : Fin (N + 1) → ℝ;  A0 : ∀ (i : Fin (N + 1)), A i ≥ 0
  --> AI : ∀ (i : Fin (N + 1)), HI (fun x => u (x i) * u (x i) * rest Z (E + Δ) i ψ x) (A i)
  refine le_trans (le_add_of_nonneg_right (add_nonneg a (Finset.sum_nonneg (s := Finset.univ) fun i _ => A0 i)))
    ((((h.hms.sub hχ.hms).mul _).add (((h.mul Gs).hq Z E).add (HI.sum _ AI))).le (((h.hq Z E).mul _).add (h.hms.mul _)) fun x => ?_)
  --> x : Cf (N + 1)
  --> ⊢ Δ / 2 * (ψ x ^ 2 - χ x ^ 2) + (den Z E (fun x => G x * ψ x) x + ∑ i, u (x i) * u (x i) * rest Z (E + Δ) i ψ x) ≤ (↑N + 2) * den Z E ψ x + (↑N + 1) * 3 * M * r ^ 2 * ψ x ^ 2
  have p1 : ψ x ^ 2 - χ x ^ 2 ≤ (∑ i, u (x i) * u (x i)) * ψ x ^ 2 := by
    by_cases hx : ∀ i, ‖r • x i‖ ≤ 1/2
    --> hx : ∀ (i : Fin (N + 1)), ‖r • x i‖ ≤ 1 / 2
    · rw [he x hx, sub_self]; simp only [← sq]; /-> ⊢ 0 ≤ (∑ x_1, u (x x_1) ^ 2) * ψ x ^ 2 -/ positivity
    --> hx : ¬∀ (i : Fin (N + 1)), ‖r • x i‖ ≤ 1 / 2
    · push Not at hx; obtain ⟨i, hi⟩ := hx
      --> i : Fin (N + 1);  hi : 1 / 2 < ‖r • x i‖
      have : 1 ≤ ∑ i, u (x i) * u (x i) := le_trans (by simp [hu, c0 _ hi.le]) (Finset.single_le_sum (fun i _ => mul_self_nonneg (u (x i))) (Finset.mem_univ i))
      linear_combination ψ x ^ 2 * this + sq_nonneg (χ x)
  have p2 (p) : u p * u p * (Z * Vn p - Δ / 2) ≤ 0 := by
    by_cases hp : ‖r • p‖ ≤ 1/4
    --> hp : ‖r • p‖ ≤ 1 / 4
    · simp [hu, c1 _ hp]
    --> hp : ¬‖r • p‖ ≤ 1 / 4
    rw [norm_smul, Real.norm_of_nonneg r0.le] at hp
    --> hp : ¬r * ‖p‖ ≤ 1 / 4
    have : Vn p ≤ 8 * r := by
      rw [← qn_sum (8 * r)]; refine Finset.sum_le_sum fun k _ => mul_le_mul_of_nonneg_left (div_le_of_le_mul₀ (norm_nonneg _) (by positivity) ?_) (qn_nn k)
      --> k : ℕ;  x✝ : k ∈ Finset.range 4  ⊢ 1 ≤ 8 * r * ‖p - Rn k‖
      nlinarith [norm_sub_norm_le p (Rn k), Rn_le k]
    exact mul_nonpos_of_nonneg_of_nonpos (mul_self_nonneg _) (by nlinarith)
  have p3 (i k) : G x * ψ x * (dv (ee i k) G x * dv (ee i k) ψ x) + dv (ee i k) G x ^ 2 / 2 * ψ x ^ 2 ≤
      u (x i) * u (x i) * dv (ee i k) ψ x ^ 2 / 2 + M * r ^ 2 * ψ x ^ 2 := by
    have a : dv (ee i k) G x ^ 2 ≤ dv (e3 k) u (x i) ^ 2 := by
      have b : u (x i) * u (x i) ≤ 1 := by rw [hu]; dsimp only; /-> ⊢ (1 - c (r • x i)) * (1 - c (r • x i)) ≤ 1 -/ nlinarith [cb (r • x i)]
      linear_combination dv (ee i k) G x ^ 2 * ((u1 x).trans (G2 x).ge) + dv (e3 k) u (x i) ^ 2 * b + (G x * dv (ee i k) G x - u (x i) * dv (e3 k) u (x i)) * Gd x i k
    linear_combination ψ x * dv (ee i k) ψ x * Gd x i k + ψ x ^ 2 / 2 * a + ψ x ^ 2 * ud k (x i) + (1/2) * sq_nonneg (u (x i) * dv (ee i k) ψ x + ψ x * dv (e3 k) u (x i))
  have p4 (i) : G x * ψ x * (∑ k, dv (ee i k) G x * dv (ee i k) ψ x) + ψ x ^ 2 / 2 * (∑ k, dv (ee i k) G x ^ 2) + u (x i) * u (x i) * rest Z (E + Δ) i ψ x +
      (Δ / 2 * ψ x ^ 2 - den Z E ψ x) * (u (x i) * u (x i)) ≤ 3 * M * r ^ 2 * ψ x ^ 2 := by
    have : 0 ≤ u (x i) ^ 2 * ψ x ^ 2 * ∑ j, 1 / ‖x i - x j‖ := by positivity
    simp only [rest, den, Fin.sum_univ_three]
    linear_combination p3 i 0 + p3 i 1 + p3 i 2 + this + ψ x ^ 2 * p2 (x i)
  have := Finset.sum_le_sum fun i (_ : i ∈ Finset.univ) => p4 i
  --> this : ∑ i, (G x * ψ x * ∑ k, dv (ee i k) G x * dv (ee i k) ψ x + ψ x ^ 2 / 2 * ∑ k, dv (ee i k) G x ^ 2 + u (x i) * u (x i) * rest Z (E + Δ) i ψ x + (Δ / 2 * ψ x ^ 2 - den Z E ψ x) * (u (x i) * u (x i))) ≤ ∑ i, 3 * M * r ^ 2 * ψ x ^ 2
  rw [Finset.sum_const] at this
  --> this : … ≤ Finset.univ.card • (3 * M * r ^ 2 * ψ x ^ 2)
  simp only [Finset.sum_add_distrib, ← Finset.mul_sum, Finset.card_univ, Fintype.card_fin, nsmul_eq_mul, Nat.cast_succ] at this
  --> this : G x * ψ x * ∑ i, … + ψ x ^ 2 / 2 * ∑ i, ∑ k, dv (ee i k) G x ^ 2 + ∑ x_1, u (x x_1) * u (x x_1) * rest Z (E + Δ) x_1 ψ x + (Δ / 2 * ψ x ^ 2 - den Z E ψ x) * ∑ i, u (x i) * u (x i) ≤ (↑N + 1) * (3 * M * r ^ 2 * ψ x ^ 2)
  rw [den_mul Gs h.sm, crs, kin]
  --> ⊢ Δ / 2 * (ψ x ^ 2 - χ x ^ 2) + (G x ^ 2 * den Z E ψ x + G x * ψ x * ∑ i, ∑ k, dv (ee i k) G x * dv (ee i k) ψ x + (∑ i, ∑ k, dv (ee i k) G x ^ 2) / 2 * ψ x ^ 2 + …) ≤ …
  linear_combination this + Δ / 2 * p1 + den Z E ψ x * G2 x
lemma loc {Z E Δ : ℝ} (Z0 : 0 ≤ Z) (hΔ : 0 < Δ) {s : Fin (N+1) → Prop} (H : IsGE Z s E)
    (H1 : ∀ i : Fin (N+1), LB Z (fun j => s (i.succAbove j)) (E + Δ)) : Loc Z s E := by
  obtain ⟨C, hC⟩ := cutin (N+1)
  --> C : ℝ
  --> hC : ∀ r > 0, ∀ (Z E : ℝ) (s : Fin (N + 1) → Prop) (ψ : Cf (N + 1) → ℝ), LB Z s E → Tst ψ → Anti s ψ → ∃ χ, Tst χ ∧ Anti s χ ∧ InB r⁻¹ χ ∧ qf Z E χ ≤ qf Z E ψ + C * r ^ 2 * ms ψ ∧ ∀ (x : Cf (N + 1)), (∀ (i : Fin (N + 1)), ‖r • x i‖ ≤ 1 / 2) → χ x = ψ x
  obtain ⟨D, hD⟩ := tight Z0 hΔ H.1 H1
  --> D : ℝ
  --> hD : ∀ r > 0, 48 * r < 1 → 16 * Z * r < Δ → ∀ (ψ χ : Cf (N + 1) → ℝ), Tst ψ → Anti s ψ → Tst χ → (∀ (x : Cf (N + 1)), (∀ (i : Fin (N + 1)), ‖r • x i‖ ≤ 1 / 2) → χ x = ψ x) → Δ / 2 * (ms ψ - ms χ) ≤ (↑N + 2) * qf Z E ψ + D * r ^ 2 * ms ψ
  use 2 * |1 + C|
  --> ⊢ ∀ᶠ (r : ℝ) in 𝓝[>] 0, ∃ ψ, Tst ψ ∧ Anti s ψ ∧ InB r⁻¹ ψ ∧ qf Z E ψ < 2 * |1 + C| * r ^ 2 * ms ψ
  filter_upwards [small 48 one_pos, small (16 * Z) hΔ, small (4 * (N + 2 + D)) hΔ] with r r1 r2 r3
  --> r : ℝ;  r1 : 0 < r ∧ 48 * r < 1;  r2 : 0 < r ∧ 16 * Z * r < Δ;  r3 : 0 < r ∧ 4 * (↑N + 2 + D) * r < Δ
  have r0 := r1.1
  --> r0 : 0 < r
  obtain ⟨ψ, h, ha, hq⟩ := H.2 (r ^ 2) (by positivity)
  --> ψ : Cf (N + 1) → ℝ;  h : Tst ψ;  ha : Anti s ψ;  hq : qf Z E ψ < r ^ 2 * ms ψ
  obtain ⟨χ, a, b, c, d, e⟩ := hC r r0 Z E s ψ H.1 h ha
  --> χ : Cf (N + 1) → ℝ;  a : Tst χ;  b : Anti s χ;  c : InB r⁻¹ χ
  --> d : qf Z E χ ≤ qf Z E ψ + C * r ^ 2 * ms ψ
  --> e : ∀ (x : Cf (N + 1)), (∀ (i : Fin (N + 1)), ‖r • x i‖ ≤ 1 / 2) → χ x = ψ x
  have t := hD r r0 r1.2 r2.2 ψ χ h ha a e
  --> t : Δ / 2 * (ms ψ - ms χ) ≤ (↑N + 2) * qf Z E ψ + D * r ^ 2 * ms ψ
  have m := ms_pos h hq
  --> m : 0 < ms ψ
  have r4 : 4 * (N + 2 + D) * r ^ 2 ≤ Δ := by nlinarith [r3.2, r1.2]
  have : ms ψ ≤ 2 * ms χ := le_of_mul_le_mul_left (by linear_combination 4 * t + 4 * (N + 2 : ℝ) * hq.le + ms ψ * r4) hΔ
  exact ⟨χ, a, b, c, by linear_combination d + hq + r ^ 2 * ms ψ * le_abs_self (1 + C) + |1 + C| * r ^ 2 * this⟩
lemma IsGE.lt {Z E e : ℝ} {s : Fin N → Prop} (H : IsGE Z s E) (h : ∃ ψ, Tst ψ ∧ Anti s ψ ∧ qf Z e ψ < 0) : E < e := by
  obtain ⟨ψ, a, b, c⟩ := h
  --> ψ : Cf N → ℝ;  a : Tst ψ;  b : Anti s ψ;  c : qf Z e ψ < 0
  rw [qf_shift a Z e E] at c; /-> c : qf Z E ψ + (E - e) * ms ψ < 0 -/ nlinarith [H.1 ψ a b, ms_nn ψ]
lemma LB.mono {Z e e' : ℝ} {s : Fin N → Prop} (H : LB Z s e) (h : e' ≤ e) : LB Z s e' := fun ψ a b => by
  --> ⊢ 0 ≤ qf Z e' ψ
  rw [qf_shift a Z e' e]; /-> ⊢ 0 ≤ qf Z e ψ + (e - e') * ms ψ -/ nlinarith [H ψ a b, ms_nn ψ]
lemma zhislin {Z : ℝ} (Z0 : 0 ≤ Z) (hZ : N < Z + 1) (s : Fin N → Prop) : ∃ E, IsGE Z s E ∧ Loc Z s E := by
  induction N with
  | zero =>
    --> hZ : ↑0 < Z + 1;  s : Fin 0 → Prop
    obtain ⟨E, H⟩ := exists_inf Z0 (Anti s) ⟨fun _ => 1, ⟨contDiff_const, .of_compactSpace _⟩, fun i => i.elim0, by
      --> ⊢ 0 < ms fun x => 1
      simp [ms, Measure.real, volume_pi]⟩
    --> E : ℝ
    --> H : (∀ (ψ : Cf 0 → ℝ), Tst ψ → Anti s ψ → 0 ≤ qf Z E ψ) ∧ ∀ ε > 0, ∃ ψ, Tst ψ ∧ Anti s ψ ∧ qf Z E ψ < ε * ms ψ
    refine ⟨E, H, 1, eventually_nhdsWithin_of_forall fun r (hr : 0 < r) => ?_⟩
    --> r : ℝ;  hr : 0 < r  ⊢ ∃ ψ, Tst ψ ∧ Anti s ψ ∧ InB r⁻¹ ψ ∧ qf Z E ψ < 1 * r ^ 2 * ms ψ
    obtain ⟨ψ, a, b, c⟩ := H.2 (1 * r ^ 2) (by positivity)
    --> ψ : Cf 0 → ℝ;  a : Tst ψ;  b : Anti s ψ;  c : qf Z E ψ < 1 * r ^ 2 * ms ψ
    exact ⟨ψ, a, b, fun x hx => by rw [Subsingleton.elim x 0, norm_zero] at hx; linarith [inv_pos.2 hr], c⟩
  | succ N ih =>
    --> ih : ↑N < Z + 1 → ∀ (s : Fin N → Prop), ∃ E, IsGE Z s E ∧ Loc Z s E;  hZ : ↑(N + 1) < Z + 1
    --> s : Fin (N + 1) → Prop
    push_cast at hZ
    --> hZ : ↑N + 1 < Z + 1
    choose e he hl using fun i : Fin (N+1) => ih (by linarith) fun j => s (i.succAbove j)
    --> e : Fin (N + 1) → ℝ;  he : ∀ (i : Fin (N + 1)), IsGE Z (fun j => s (i.succAbove j)) (e i)
    --> hl : ∀ (i : Fin (N + 1)), Loc Z (fun j => s (i.succAbove j)) (e i)
    have k (i) := add_el (by linarith) s i (hl i)
    --> k : ∀ (i : Fin (N + 1)), ∃ ψ, Tst ψ ∧ Anti s ψ ∧ qf Z (e i) ψ < 0
    obtain ⟨ψ, a, b, c⟩ := k 0
    --> ψ : Cf (N + 1) → ℝ;  a : Tst ψ;  b : Anti s ψ;  c : qf Z (e 0) ψ < 0
    obtain ⟨E, H⟩ := exists_inf Z0 (Anti s) ⟨ψ, a, b, ms_pos (ε := 0) a (by rwa [zero_mul])⟩
    --> E : ℝ
    --> H : (∀ (ψ : Cf (N + 1) → ℝ), Tst ψ → Anti s ψ → 0 ≤ qf Z E ψ) ∧ ∀ ε > 0, ∃ ψ, Tst ψ ∧ Anti s ψ ∧ qf Z E ψ < ε * ms ψ
    obtain ⟨i, hi⟩ := Finite.exists_min e
    --> i : Fin (N + 1);  hi : ∀ (x : Fin (N + 1)), e i ≤ e x
    exact ⟨E, H, loc Z0 (sub_pos.2 (IsGE.lt H (k i))) H fun j => (he j).1.mono (by linarith [hi j])⟩
lemma exGE {Z : ℝ} (Z0 : 0 ≤ Z) (s : Fin N → Prop) : ∃ E, IsGE Z s E := by
  obtain ⟨E, H, -⟩ := zhislin (Z := N) (by positivity) (by linarith) s
  --> E : ℝ;  H : IsGE (↑N) s E
  obtain ⟨ψ, a, b, c⟩ := H.2 1 one_pos
  --> ψ : Cf N → ℝ;  a : Tst ψ;  b : Anti s ψ;  c : qf (↑N) E ψ < 1 * ms ψ
  exact exists_inf Z0 (Anti s) ⟨ψ, a, b, ms_pos a c⟩
theorem binds {Z : ℝ} (hZ : 9 < Z) : (molecule 10 5 (scaled Z)).groundEnergy < (molecule 9 5 (scaled Z)).groundEnergy := by
  obtain ⟨e, h, l⟩ := zhislin (Z := Z) (by linarith) (by push_cast; linarith) fun i : Fin 9 => i.val < 5
  obtain ⟨E, H⟩ := exGE (Z := Z) (by linarith) fun i : Fin 10 => i.val < 5
  rw [h.eq, H.eq, add_lt_add_iff_right]
  exact H.lt (add_el (N := 9) (by simpa) _ (Fin.last 9) (by simpa only [Fin.succAbove_last, Fin.val_castSucc] using l))
end zhislin
end PartA2

section PartA3
section ex
variable {β : Type} {t n m F F0 F1 G G0 G1 : β → ℝ}
def Bd (n F : β → ℝ) : Prop := F =O[⊤] n
lemma Bd.mk (C : ℝ) (h : ∀ a, |F a| ≤ C * |n a|) : Bd n F := .of_bound C (.of_forall h)
lemma Bd.get (h : Bd n F) : ∃ C > 0, ∀ a, |F a| ≤ C * |n a| := by
  obtain ⟨C, a, b⟩ := Asymptotics.IsBigO.exists_pos h
  --> C : ℝ;  a : C > 0;  b : Asymptotics.IsBigOWith C ⊤ F n
  exact ⟨C, a, eventually_top.1 b.bound⟩
lemma Bd.add (h : Bd n F) (g : Bd n G) : Bd n fun a => F a + G a := Asymptotics.IsBigO.add h g
lemma Bd.sub (h : Bd n F) (g : Bd n G) : Bd n fun a => F a - G a := Asymptotics.IsBigO.sub h g
lemma Bd.mul (h : Bd n F) (g : Bd m G) : Bd (fun a => n a * m a) fun a => F a * G a := Asymptotics.IsBigO.mul h g
lemma Bd.tr (h : Bd n F) (g : Bd m n) : Bd m F := Asymptotics.IsBigO.trans h g
lemma Bd.m1 (h : Bd (fun _ => 1) F) (g : Bd m G) : Bd m fun a => F a * G a := by simpa using h.mul g
lemma Bd.c (c : ℝ) : Bd (fun _ : β => 1) fun _ => c := .mk |c| (by simp)
lemma Bd.z : Bd n fun _ => 0 := .mk 0 (by simp)
lemma Bd.sum {ι : Type} (s : Finset ι) {F : ι → β → ℝ} (h : ∀ i, Bd n (F i)) : Bd n fun a => ∑ i ∈ s, F i a := by
  classical
  induction s using Finset.induction with
  --> ⊢ Bd n fun a => ∑ i ∈ ∅, F i a
  | empty => exact .z
  --> i : ι;  hi : i ∉ s;  ih : Bd n fun a => ∑ i ∈ s, F i a  ⊢ Bd n fun a => ∑ i ∈ insert i s, F i a
  | insert i s hi ih => simp only [Finset.sum_insert hi]; /-> ⊢ Bd n fun a => F i a + ∑ i ∈ s, F i a -/ exact (h i).add ih
structure Ex (t n F F0 F1 : β → ℝ) : Prop where
  t1 : Bd (fun _ => 1) t
  o0 : Bd n F0
  o1 : Bd n F1
  o2 : ∃ F2, Bd n F2 ∧ ∀ a, F a = F0 a + t a * F1 a + t a ^ 2 * F2 a
lemma Ex.c (h : Bd (fun _ => 1) t) (g : Bd n F) : Ex t n F F fun _ => 0 := ⟨h, g, .z, _, .z, by simp⟩
lemma Ex.add (h : Ex t n F F0 F1) (g : Ex t n G G0 G1) : Ex t n (fun a => F a + G a) (fun a => F0 a + G0 a) fun a => F1 a + G1 a := by
  obtain ⟨A, a, b⟩ := h.o2; obtain ⟨B, c, d⟩ := g.o2
  --> A : β → ℝ;  a : Bd n A;  b : ∀ (a : β), F a = F0 a + t a * F1 a + t a ^ 2 * A a;  B : β → ℝ
  --> c : Bd n B;  d : ∀ (a : β), G a = G0 a + t a * G1 a + t a ^ 2 * B a
  exact ⟨h.1, h.2.add g.2, h.3.add g.3, _, a.add c, fun x => by rw [b, d]; /-> x : β  ⊢ F0 x + t x * F1 x + t x ^ 2 * A x + (G0 x + t x * G1 x + t x ^ 2 * B x) = F0 x + G0 x + t x * (F1 x + G1 x) + t x ^ 2 * (A x + B x) -/ ring⟩
lemma Ex.mul (h : Ex t n F F0 F1) (g : Ex t m G G0 G1) :
    Ex t (fun a => n a * m a) (fun a => F a * G a) (fun a => F0 a * G0 a) fun a => F1 a * G0 a + F0 a * G1 a := by
  obtain ⟨A, a, b⟩ := h.o2; obtain ⟨B, c, d⟩ := g.o2
  --> A : β → ℝ;  a : Bd n A;  b : ∀ (a : β), F a = F0 a + t a * F1 a + t a ^ 2 * A a;  B : β → ℝ
  --> c : Bd m B;  d : ∀ (a : β), G a = G0 a + t a * G1 a + t a ^ 2 * B a
  exact ⟨h.1, h.2.mul g.2, (h.3.mul g.2).add (h.2.mul g.3), _, (((h.2.mul c).add (h.3.mul g.3)).add (a.mul g.2)).add
    (h.1.m1 (((h.3.mul c).add (a.mul g.3)).add (h.1.m1 (a.mul c)))), fun x => by rw [b, d]; /-> x : β  ⊢ (F0 x + t x * F1 x + t x ^ 2 * A x) * (G0 x + t x * G1 x + t x ^ 2 * B x) = F0 x * G0 x + t x * (F1 x * G0 x + F0 x * G1 x) + t x ^ 2 * (F0 x * B x + F1 x * G1 x + A x * G0 x + t x * (F1 x * B x + A x * G1 x + t x * (A x * B x))) -/ ring⟩
lemma Ex.tr (h : Ex t n F F0 F1) (g : Bd m n) : Ex t m F F0 F1 := ⟨h.1, h.2.tr g, h.3.tr g, h.4.imp fun _ h => ⟨h.1.tr g, h.2⟩⟩
lemma Ex.cm (h : Ex t n F F0 F1) (c : ℝ) : Ex t n (fun a => c * F a) (fun a => c * F0 a) fun a => c * F1 a := by
  simpa using (Ex.c h.1 (.c c)).mul h
lemma Ex.sum {ι : Type} (ht : Bd (fun _ => 1) t) (s : Finset ι) {F F0 F1 : ι → β → ℝ} (h : ∀ i ∈ s, Ex t n (F i) (F0 i) (F1 i)) :
    Ex t n (fun a => ∑ i ∈ s, F i a) (fun a => ∑ i ∈ s, F0 i a) fun a => ∑ i ∈ s, F1 i a := by
  classical
  induction s using Finset.induction with
  --> h : ∀ i ∈ ∅, Ex t n (F i) (F0 i) (F1 i)
  --> ⊢ Ex t n (fun a => ∑ i ∈ ∅, F i a) (fun a => ∑ i ∈ ∅, F0 i a) fun a => ∑ i ∈ ∅, F1 i a
  | empty => exact .c ht .z
  --> i : ι;  hi : i ∉ s
  --> ih : (∀ i ∈ s, Ex t n (F i) (F0 i) (F1 i)) → Ex t n (fun a => ∑ i ∈ s, F i a) (fun a => ∑ i ∈ s, F0 i a) fun a => ∑ i ∈ s, F1 i a
  --> h : ∀ i_1 ∈ insert i s, Ex t n (F i_1) (F0 i_1) (F1 i_1)
  --> ⊢ Ex t n (fun a => ∑ i ∈ insert i s, F i a) (fun a => ∑ i ∈ insert i s, F0 i a) fun a => ∑ i ∈ insert i s, F1 i a
  | insert i s hi ih => simp only [Finset.sum_insert hi]; /-> ⊢ Ex t n (fun a => F i a + ∑ i ∈ s, F i a) (fun a => F0 i a + ∑ i ∈ s, F0 i a) fun a => F1 i a + ∑ i ∈ s, F1 i a -/ exact (h i (by simp)).add (ih fun j hj => h j (by simp [hj]))
lemma Ex.prod {ι : Type} (ht : Bd (fun _ => 1) t) (s : Finset ι) {F F1 : ι → β → ℝ} (h : ∀ i, Ex t (fun _ => 1) (F i) (fun _ => 1) (F1 i)) :
    Ex t (fun _ => 1) (fun a => ∏ i ∈ s, F i a) (fun _ => 1) fun a => ∑ i ∈ s, F1 i a := by
  classical
  induction s using Finset.induction with
  --> ⊢ Ex t (fun x => 1) (fun a => ∏ i ∈ ∅, F i a) (fun x => 1) fun a => ∑ i ∈ ∅, F1 i a
  | empty => exact .c ht (.c 1)
  --> i : ι;  hi : i ∉ s
  --> ih : Ex t (fun x => 1) (fun a => ∏ i ∈ s, F i a) (fun x => 1) fun a => ∑ i ∈ s, F1 i a
  --> ⊢ Ex t (fun x => 1) (fun a => ∏ i ∈ insert i s, F i a) (fun x => 1) fun a => ∑ i ∈ insert i s, F1 i a
  | insert i s hi ih => simp only [Finset.sum_insert hi, Finset.prod_insert hi]; /-> ⊢ Ex t (fun x => 1) (fun a => F i a * ∏ i ∈ s, F i a) (fun x => 1) fun a => F1 i a + ∑ i ∈ s, F1 i a -/ simpa using (h i).mul ih
lemma coul1 (v δ : Space) (ha : 0 < ‖v‖) (hd : 0 < ‖v + δ‖) : -(‖δ‖ ^ 2 / (2 * ‖v‖ ^ 3)) ≤ 1 / ‖v + δ‖ - 1 / ‖v‖ + ⟪v, δ⟫ / ‖v‖ ^ 3 ∧
    1 / ‖v + δ‖ - 1 / ‖v‖ + ⟪v, δ⟫ / ‖v‖ ^ 3 ≤ ‖δ‖ ^ 2 / (‖v‖ ^ 2 * ‖v + δ‖) := by
  have e : ⟪v, δ⟫ = (‖v + δ‖ ^ 2 - ‖v‖ ^ 2 - ‖δ‖ ^ 2) / 2 := by rw [norm_add_sq_real]; /-> ⊢ ⟪v, δ⟫ = (‖v‖ ^ 2 + 2 * ⟪v, δ⟫ + ‖δ‖ ^ 2 - ‖v‖ ^ 2 - ‖δ‖ ^ 2) / 2 -/ ring
  have k : (‖v + δ‖ - ‖v‖) ^ 2 ≤ ‖δ‖ ^ 2 := sq_le_sq.2 (by simpa using abs_norm_sub_norm_le (v + δ) v)
  rw [e]; generalize ‖v + δ‖ = d at *; generalize ‖v‖ = a at *
  --> d : ℝ;  hd : 0 < d;  a : ℝ;  ha : 0 < a;  e : ⟪v, δ⟫ = (d ^ 2 - a ^ 2 - ‖δ‖ ^ 2) / 2
  --> k : (d - a) ^ 2 ≤ ‖δ‖ ^ 2
  --> ⊢ -(‖δ‖ ^ 2 / (2 * a ^ 3)) ≤ 1 / d - 1 / a + (d ^ 2 - a ^ 2 - ‖δ‖ ^ 2) / 2 / a ^ 3 ∧ 1 / d - 1 / a + (d ^ 2 - a ^ 2 - ‖δ‖ ^ 2) / 2 / a ^ 3 ≤ ‖δ‖ ^ 2 / (a ^ 2 * d)
  have : 1 / d - 1 / a + (d ^ 2 - a ^ 2 - ‖δ‖ ^ 2) / 2 / a ^ 3 = (d - a) ^ 2 * ((2 * a + d) / (2 * a ^ 3 * d)) - ‖δ‖ ^ 2 / (2 * a ^ 3) := by field_simp; /-> ⊢ a ^ 2 * (a - d) * 2 + d * (d ^ 2 - a ^ 2 - ‖δ‖ ^ 2) = (d - a) ^ 2 * (a * 2 + d) - d * ‖δ‖ ^ 2 -/ ring
  rw [this]; constructor
  --> ⊢ -(‖δ‖ ^ 2 / (2 * a ^ 3)) ≤ (d - a) ^ 2 * ((2 * a + d) / (2 * a ^ 3 * d)) - ‖δ‖ ^ 2 / (2 * a ^ 3)
  · rw [neg_le_sub_iff_le_add, le_add_iff_nonneg_left]; /-> ⊢ 0 ≤ (d - a) ^ 2 * ((2 * a + d) / (2 * a ^ 3 * d)) -/ positivity
  --> ⊢ (d - a) ^ 2 * ((2 * a + d) / (2 * a ^ 3 * d)) - ‖δ‖ ^ 2 / (2 * a ^ 3) ≤ ‖δ‖ ^ 2 / (a ^ 2 * d)
  · grw [k]; apply le_of_eq; field_simp; /-> ⊢ ‖δ‖ ^ 2 * (2 * a + d - d) = ‖δ‖ ^ 2 * 2 * a -/ ring
lemma Ex.coul (ht : Bd (fun _ => 1) t) {L : ℝ} (L0 : 0 ≤ L) (t0 : ∀ a, 0 < t a) (t1 : ∀ a, L * t a ≤ 1/2) (v u : β → Space) (h : ∀ a, ‖u a‖ ≤ L * ‖v a‖) :
    Ex t (fun a => 1 / ‖v a - t a • u a‖) (fun a => 1 / ‖v a - t a • u a‖) (fun a => 1 / ‖v a‖) fun a => ⟪v a, u a⟫ / ‖v a‖ ^ 3 := by
  have k (t : ℝ) (v u : Space) (t0 : 0 < t) (t1 : L * t ≤ 1/2) (h : ‖u‖ ≤ L * ‖v‖) : |1 / ‖v‖| ≤ 2 * |1 / ‖v - t • u‖| ∧
      |⟪v, u⟫ / ‖v‖ ^ 3| ≤ 2 * L * |1 / ‖v - t • u‖| ∧ |(1 / ‖v - t • u‖ - 1 / ‖v‖ - t * (⟪v, u⟫ / ‖v‖ ^ 3)) / t ^ 2| ≤ L ^ 2 * |1 / ‖v - t • u‖| := by
    by_cases hv : v = 0
    --> hv : v = 0
    · have : u = 0 := by simpa [hv] using h
      simp [hv, this]
    --> hv : ¬v = 0
    have a0 := norm_pos_iff.2 hv
    --> a0 : 0 < ‖v‖
    have n1 : ‖t • u‖ ≤ t * (L * ‖v‖) := by rw [norm_smul, Real.norm_of_nonneg t0.le]; /-> ⊢ t * ‖u‖ ≤ t * (L * ‖v‖) -/ gcongr
    have n2 : ‖t • u‖ ≤ ‖v‖ / 2 := by nlinarith
    have d0 : 0 < ‖v - t • u‖ := by linarith [norm_sub_norm_le v (t • u)]
    have d1 : 1 / ‖v‖ ≤ 2 * (1 / ‖v - t • u‖) := by field_simp; /-> ⊢ ‖v - t • u‖ ≤ ‖v‖ * 2 -/ linarith [norm_sub_le v (t • u)]
    obtain ⟨c1, c2⟩ := coul1 v (-(t • u)) a0 d0
    --> c1 : -(‖-(t • u)‖ ^ 2 / (2 * ‖v‖ ^ 3)) ≤ 1 / ‖v + -(t • u)‖ - 1 / ‖v‖ + ⟪v, -(t • u)⟫ / ‖v‖ ^ 3
    --> c2 : 1 / ‖v + -(t • u)‖ - 1 / ‖v‖ + ⟪v, -(t • u)⟫ / ‖v‖ ^ 3 ≤ ‖-(t • u)‖ ^ 2 / (‖v‖ ^ 2 * ‖v + -(t • u)‖)
    simp only [← sub_eq_add_neg, norm_neg, inner_neg_right, inner_smul_right] at c1 c2
    --> c1 : -(‖t • u‖ ^ 2 / (2 * ‖v‖ ^ 3)) ≤ 1 / ‖v - t • u‖ - 1 / ‖v‖ + -(t * ⟪v, u⟫) / ‖v‖ ^ 3
    --> c2 : 1 / ‖v - t • u‖ - 1 / ‖v‖ + -(t * ⟪v, u⟫) / ‖v‖ ^ 3 ≤ ‖t • u‖ ^ 2 / (‖v‖ ^ 2 * ‖v - t • u‖)
    rw [abs_of_pos (one_div_pos.2 d0), abs_of_pos (one_div_pos.2 a0)]
    --> ⊢ 1 / ‖v‖ ≤ 2 * (1 / ‖v - t • u‖) ∧ |⟪v, u⟫ / ‖v‖ ^ 3| ≤ 2 * L * (1 / ‖v - t • u‖) ∧ … ≤ L ^ 2 * (1 / ‖v - t • u‖)
    refine ⟨d1, ?_, ?_⟩
    --> ⊢ |⟪v, u⟫ / ‖v‖ ^ 3| ≤ 2 * L * (1 / ‖v - t • u‖)
    · rw [abs_div, abs_of_pos (pow_pos a0 3)]; grw [abs_real_inner_le_norm, h]
      --> ⊢ ‖v‖ * (L * ‖v‖) / ‖v‖ ^ 3 ≤ 2 * L * (1 / ‖v - t • u‖)
      calc _ = L * (1 / ‖v‖) := by field_simp
        _ ≤ _ := by linear_combination L * d1
    --> ⊢ |(1 / ‖v - t • u‖ - 1 / ‖v‖ - t * (⟪v, u⟫ / ‖v‖ ^ 3)) / t ^ 2| ≤ L ^ 2 * (1 / ‖v - t • u‖)
    · rw [abs_div, abs_of_pos (pow_pos t0 2), div_le_iff₀ (pow_pos t0 2), abs_le]
      --> ⊢ -(L ^ 2 * (1 / ‖v - t • u‖) * t ^ 2) ≤ 1 / ‖v - t • u‖ - 1 / ‖v‖ - t * (⟪v, u⟫ / ‖v‖ ^ 3) ∧ 1 / ‖v - t • u‖ - 1 / ‖v‖ - t * (⟪v, u⟫ / ‖v‖ ^ 3) ≤ L ^ 2 * (1 / ‖v - t • u‖) * t ^ 2
      have e1 : ‖t • u‖ ^ 2 / (2 * ‖v‖ ^ 3) ≤ t ^ 2 * L ^ 2 / 2 * (1 / ‖v‖) := by grw [n1]; apply le_of_eq; /-> ⊢ (t * (L * ‖v‖)) ^ 2 / (2 * ‖v‖ ^ 3) = t ^ 2 * L ^ 2 / 2 * (1 / ‖v‖) -/ field_simp
      have e2 : ‖t • u‖ ^ 2 / (‖v‖ ^ 2 * ‖v - t • u‖) ≤ t ^ 2 * L ^ 2 * (1 / ‖v - t • u‖) := by grw [n1]; apply le_of_eq; /-> ⊢ (t * (L * ‖v‖)) ^ 2 / (‖v‖ ^ 2 * ‖v - t • u‖) = t ^ 2 * L ^ 2 * (1 / ‖v - t • u‖) -/ field_simp
      exact ⟨by linear_combination c1 + e1 + t ^ 2 * L ^ 2 / 2 * d1, by linear_combination c2 + e2⟩
  have K (a) := k _ _ _ (t0 a) (t1 a) (h a)
  --> K : ∀ (a : β), |1 / ‖v a‖| ≤ 2 * |1 / ‖v a - t a • u a‖| ∧ |⟪v a, u a⟫ / ‖v a‖ ^ 3| ≤ 2 * L * |1 / ‖v a - t a • u a‖| ∧ |(1 / ‖v a - t a • u a‖ - 1 / ‖v a‖ - t a * (⟪v a, u a⟫ / ‖v a‖ ^ 3)) / t a ^ 2| ≤ L ^ 2 * |1 / ‖v a - t a • u a‖|
  exact ⟨ht, .mk _ fun a => (K a).1, .mk _ fun a => (K a).2.1, _, .mk _ fun a => (K a).2.2, fun a => by
    --> a : β
    --> ⊢ 1 / ‖v a - t a • u a‖ = 1 / ‖v a‖ + t a * (⟪v a, u a⟫ / ‖v a‖ ^ 3) + t a ^ 2 * ((1 / ‖v a - t a • u a‖ - 1 / ‖v a‖ - t a * (⟪v a, u a⟫ / ‖v a‖ ^ 3)) / t a ^ 2)
    rw [mul_div_cancel₀ _ (pow_pos (t0 a) 2).ne']; /-> ⊢ 1 / ‖v a - t a • u a‖ = … + … -/ ring⟩
end ex

section limit
variable {N : ℕ} {b : Space → Space}
def jb (b : Space → Space) (k l : Fin 3) (p : Space) : ℝ := dv (e3 k) (fun y => b y l) p
def dvg (b : Space → Space) (p : Space) : ℝ := ∑ k, jb b k k p
@[fun_prop] lemma jb_smooth (h : ContDiff ℝ ∞ b) (k l) : ContDiff ℝ ∞ (jb b k l) := smooth_dv ((smooth_co l).comp h) _
@[fun_prop] lemma jb_cont (h : ContDiff ℝ ∞ b) (k l) : Continuous (jb b k l) := (jb_smooth h k l).continuous
lemma dvg_smooth (h : ContDiff ℝ ∞ b) : ContDiff ℝ ∞ (dvg b) := .sum fun k _ => jb_smooth h k k
lemma jb_eq (h : ContDiff ℝ ∞ b) (k l p) : fderiv ℝ b p (e3 k) l = jb b k l p :=
  (dv_eq ((smooth_co l).comp h) (((EuclideanSpace.proj (𝕜 := ℝ) l).hasFDerivAt.comp p (h.dif p).hasFDerivAt).hasLineDerivAt _)).symm
def flo (b : Space → Space) (t : ℝ) (x : Cf N) : Cf N := fun i => x i - t • b (x i)
def dflo (b : Space → Space) (t : ℝ) (x : Cf N) : Cf N →L[ℝ] Cf N :=
  .pi fun i => (ContinuousLinearMap.id ℝ Space - t • fderiv ℝ b (x i)).comp (.proj i)
lemma flo_smooth (h : ContDiff ℝ ∞ b) (t) : ContDiff ℝ ∞ (flo (N := N) b t) := by unfold flo; /-> ⊢ ContDiff ℝ ∞ fun x i => x i - t • b (x i) -/ fun_prop
lemma flo_der (h : ContDiff ℝ ∞ b) (t) (x : Cf N) : HasFDerivAt (flo b t) (dflo b t x) x :=
  hasFDerivAt_pi.2 fun i => by
    --> ⊢ HasFDerivAt (fun x => flo b t x i) ((ContinuousLinearMap.id ℝ Space - t • fderiv ℝ b (x i)) ∘SL ContinuousLinearMap.proj i) x
    have a : HasFDerivAt (fun p => p - t • b p) (ContinuousLinearMap.id ℝ Space - t • fderiv ℝ b (x i)) (x i) :=
      (hasFDerivAt_id (x i)).sub ((h.dif (x i)).hasFDerivAt.const_smul t)
    exact HasFDerivAt.comp (f := fun x : Cf N => x i) x a (hasFDerivAt_apply i x)
lemma dv_flo (h : ContDiff ℝ ∞ b) {ψ : Cf N → ℝ} (hψ : ContDiff ℝ ∞ ψ) (t x i k) :
    dv (ee i k) (fun x => ψ (flo b t x)) x = dv (ee i k) ψ (flo b t x) - t * ∑ l, jb b k l (x i) * dv (ee i l) ψ (flo b t x) := by
  have : dflo b t x (ee i k) = ee i k - t • ∑ l, jb b k l (x i) • ee i l := by
    funext j; by_cases hj : j = i
    --> j : Fin N;  hj : j = i  ⊢ (dflo b t x) (ee i k) j = (ee i k - t • ∑ l, jb b k l (x i) • ee i l) j
    · subst hj; ext l; simp [dflo, ee, jb_eq h]; /-> l : Fin 3  ⊢ jb b k l (x j) = ∑ x_1, jb b k x_1 (x j) * (e3 x_1).ofLp l ∨ t = 0 -/ simp [e3]
    --> j : Fin N;  hj : ¬j = i  ⊢ (dflo b t x) (ee i k) j = (ee i k - t • ∑ l, jb b k l (x i) • ee i l) j
    · simp [dflo, ee, hj]
  refine (congrArg (· (ee i k)) ((hψ.dif _).hasFDerivAt.comp x (flo_der h t x)).fderiv).trans ?_
  --> ⊢ (fderiv ℝ ψ (flo b t x) ∘SL dflo b t x) (ee i k) = …
  simp [this, dv]
lemma det3 (h : ContDiff ℝ ∞ b) : ∃ c d : Space → ℝ, Continuous c ∧ Continuous d ∧ ∀ (t : ℝ) p,
    (ContinuousLinearMap.id ℝ Space - t • fderiv ℝ b p).det = 1 + t * -dvg b p + t ^ 2 * (c p - t * d p) := by
  refine ⟨fun p => (∑ k, ∑ l, (jb b k k p * jb b l l p - jb b k l p * jb b l k p)) / 2, fun p => Matrix.det (.of fun k l => jb b k l p),
    by fun_prop, by simp only [Matrix.det_fin_three, Matrix.of_apply]; fun_prop, fun t p => ?_⟩
  --> t : ℝ;  p : Space
  --> ⊢ … = 1 + t * -dvg b p + t ^ 2 * ((fun p => (∑ k, ∑ l, (jb b k k p * jb b l l p - jb b k l p * jb b l k p)) / 2) p - t * (fun p => (Matrix.of fun k l => jb b k l p).det) p)
  have := jb_eq h; unfold e3 at this
  --> this : ∀ (k l : Fin 3) (p : Space), ((fderiv ℝ b p) (EuclideanSpace.single k 1)).ofLp l = jb b k l p
  rw [ContinuousLinearMap.det, ← LinearMap.det_toMatrix (EuclideanSpace.basisFun (Fin 3) ℝ).toBasis]
  --> ⊢ ((LinearMap.toMatrix (EuclideanSpace.basisFun (Fin 3) ℝ).toBasis (EuclideanSpace.basisFun (Fin 3) ℝ).toBasis) ↑…).det = …
  simp only [Matrix.det_fin_three, LinearMap.toMatrix_apply]
  simp [this, dvg, Fin.sum_univ_three]; ring
def vir (b : Space → Space) (Z : ℝ) (χ : Cf N → ℝ) (x : Cf N) : ℝ :=
  ∑ i, ∑ k, dv (ee i k) χ x * ∑ l, jb b k l (x i) * dv (ee i l) χ x + ((∑ i, ∑ j, ⟪x i - x j, b (x i) - b (x j)⟫ / ‖x i - x j‖ ^ 3) / 2 -
    Z * ∑ i, ∑ k ∈ Finset.range 4, qn k * (⟪x i - Rn k, b (x i)⟫ / ‖x i - Rn k‖ ^ 3)) * χ x ^ 2
structure Pt (N : ℕ) (L R : ℝ) where
  t : ℝ
  x : Cf N
  ψ : Cf N → ℝ
  t0 : 0 < t
  t1 : L * t ≤ 1/2
  xR : ‖x‖ ≤ R
  sm : ContDiff ℝ ∞ ψ
set_option maxHeartbeats 1000000 in
lemma flow_pt (h : ContDiff ℝ ∞ b) (b0 : ∀ k, b (Rn k) = 0) {L R : ℝ} (L0 : 1 ≤ L) (R6 : 6 ≤ R)
    (hL : ∀ p q, ‖p‖ ≤ R → ‖q‖ ≤ R → ‖b p - b q‖ ≤ L * ‖p - q‖) {G : Cf N → ℝ} (hG : ContDiff ℝ ∞ G) (Z e : ℝ) :
    ∃ D : ℝ, ∃ C > 0, ∀ a : Pt N L R, |(dflo b a.t a.x).det - 1| ≤ D * a.t ∧
      a.t * ((G a.x - ∑ i, dvg b (a.x i)) * den Z e (fun x => a.ψ (flo b a.t x)) a.x + vir b Z (fun x => a.ψ (flo b a.t x)) a.x +
      a.ψ (flo b a.t a.x) / 2 * crs G (fun x => a.ψ (flo b a.t x)) a.x) + den Z e (fun x => (1 - a.t / 2 * G x) * a.ψ (flo b a.t x)) a.x ≤
      (dflo b a.t a.x).det * den Z e a.ψ (flo b a.t a.x) + C * a.t ^ 2 * den (-1) (-1) a.ψ (flo b a.t a.x) := by
  have ht : Bd (fun _ => 1) fun a : Pt N L R => a.t := .mk 1 fun a => by rw [abs_of_pos a.t0]; simp; /-> a : Pt N L R  ⊢ a.t ≤ 1 -/ nlinarith [a.t0, a.t1]
  --> ht : Bd (fun x => 1) fun a => a.t
  have bc {F : Cf N → ℝ} (hF : Continuous F) : Bd (fun _ => 1) fun a : Pt N L R => F a.x := by
    obtain ⟨C, hC⟩ := (isCompact_closedBall (0 : Cf N) R).exists_bound_of_continuousOn hF.continuousOn
    --> C : ℝ;  hC : ∀ x ∈ Metric.closedBall 0 R, ‖F x‖ ≤ C
    exact .mk C fun a => by simpa using hC a.x (by simpa using a.xR)
  --> bc : ∀ {F : Cf N → ℝ}, Continuous F → Bd (fun x => 1) fun a => F a.x
  have bc1 {F : Space → ℝ} (hF : Continuous F) (i) : Bd (fun _ => 1) fun a : Pt N L R => F (a.x i) := bc (F := fun x => F (x i)) (by fun_prop)
  --> bc1 : ∀ {F : Space → ℝ}, Continuous F → ∀ (i : Fin N), Bd (fun x => 1) fun a => F (a.x i)
  have xi (a : Pt N L R) (i) : ‖a.x i‖ ≤ R := (norm_le_pi_norm _ _).trans a.xR
  have ED : Ex (fun a : Pt N L R => a.t) (fun _ => 1) (fun a => (dflo b a.t a.x).det) (fun _ => 1) fun a => ∑ i, -dvg b (a.x i) := by
    obtain ⟨c, d, hc, hd, e⟩ := det3 h
    --> c d : Space → ℝ;  hc : Continuous c;  hd : Continuous d
    --> e : ∀ (t : ℝ) (p : Space), (ContinuousLinearMap.id ℝ Space - t • fderiv ℝ b p).det = 1 + t * -dvg b p + t ^ 2 * (c p - t * d p)
    simp only [dflo, ContinuousLinearMap.det_pi]
    --> ⊢ Ex (fun a => a.t) (fun x => 1) (fun a => ∏ i, (ContinuousLinearMap.id ℝ Space - a.t • fderiv ℝ b (a.x i)).det) (fun x => 1) fun a => ∑ i, -dvg b (a.x i)
    exact Ex.prod ht _ fun i => ⟨ht, .c 1, bc1 (dvg_smooth h).continuous.neg i, _, (bc1 hc i).sub (ht.m1 (bc1 hd i)), fun a => e _ _⟩
  --> ED : Ex (fun a => a.t) (fun x => 1) (fun a => (dflo b a.t a.x).det) (fun x => 1) fun a => ∑ i, -dvg b (a.x i)
  let y (a : Pt N L R) := flo b a.t a.x
  let U (a : Pt N L R) := Ree (y a) + Ven (y a) + 1
  have bU {F : Pt N L R → ℝ} (hF : ∀ a, 0 ≤ F a ∧ (F a ≤ 2 * Ree (y a) ∨ F a ≤ 9 * Ven (y a) ∨ F a ≤ 1)) : Bd U F := .mk 9 fun a => by
    --> F : Pt N L R → ℝ
    --> hF : ∀ (a : Pt N L R), 0 ≤ F a ∧ (F a ≤ 2 * Ree (y a) ∨ F a ≤ 9 * Ven (y a) ∨ F a ≤ 1);  a : Pt N L R
    --> ⊢ |F a| ≤ 9 * |U a|
    have := Ree_nn (y a); have := Ven_nn (y a)
    --> this✝ : 0 ≤ Ree (y a);  this : 0 ≤ Ven (y a)
    rw [abs_of_nonneg (hF a).1, abs_of_nonneg (by positivity)]; /-> ⊢ F a ≤ 9 * U a -/ rcases (hF a).2 with h | h | h <;> simp only [U] <;> linarith
  have E1 (i j) := (Ex.coul ht (by linarith) Pt.t0 Pt.t1 (fun a : Pt N L R => a.x i - a.x j) (fun a => b (a.x i) - b (a.x j))
    fun a => hL _ _ (xi a i) (xi a j))
  --> E1 : ∀ (i j : Fin N), Ex (fun a => a.t) (fun a => 1 / ‖a.x i - a.x j - a.t • (b (a.x i) - b (a.x j))‖) (fun a => 1 / ‖a.x i - a.x j - a.t • (b (a.x i) - b (a.x j))‖) (fun a => 1 / ‖a.x i - a.x j‖) fun a => ⟪a.x i - a.x j, b (a.x i) - b (a.x j)⟫ / ‖a.x i - a.x j‖ ^ 3
  have E2 (i k) := (Ex.coul ht (by linarith) Pt.t0 Pt.t1 (fun a : Pt N L R => a.x i - Rn k) (fun a => b (a.x i))
    fun a => by simpa [b0] using hL _ _ (xi a i) ((Rn_le k).trans R6))
  --> E2 : ∀ (i : Fin N) (k : ℕ), Ex (fun a => a.t) (fun a => 1 / ‖a.x i - Rn k - a.t • b (a.x i)‖) (fun a => 1 / ‖a.x i - Rn k - a.t • b (a.x i)‖) (fun a => 1 / ‖a.x i - Rn k‖) fun a => ⟪a.x i - Rn k, b (a.x i)⟫ / ‖a.x i - Rn k‖ ^ 3
  have y1 (a : Pt N L R) (i j) : a.x i - a.x j - a.t • (b (a.x i) - b (a.x j)) = y a i - y a j := by simp only [y, flo]; /-> ⊢ a.x i - a.x j - a.t • (b (a.x i) - b (a.x j)) = a.x i - a.t • b (a.x i) - (a.x j - a.t • b (a.x j)) -/ module
  have y2 (a : Pt N L R) (i k) : a.x i - Rn k - a.t • b (a.x i) = y a i - Rn k := by simp only [y, flo]; /-> ⊢ a.x i - Rn k - a.t • b (a.x i) = a.x i - a.t • b (a.x i) - Rn k -/ module
  simp only [y1, y2] at E1 E2
  --> E1 : ∀ (i j : Fin N), Ex (fun a => a.t) (fun a => 1 / ‖y a i - y a j‖) (fun a => 1 / ‖y a i - y a j‖) (fun a => 1 / ‖a.x i - a.x j‖) …
  --> E2 : ∀ (i : Fin N) (k : ℕ), Ex (fun a => a.t) (fun a => 1 / ‖y a i - Rn k‖) (fun a => 1 / ‖y a i - Rn k‖) (fun a => 1 / ‖a.x i - Rn k‖) …
  have EU := (((Ex.sum ht Finset.univ fun i _ => Ex.sum ht Finset.univ fun j _ => (E1 i j).tr (bU fun a => ⟨by positivity, .inl (by
      --> i : Fin N;  x✝¹ : i ∈ Finset.univ;  j : Fin N;  x✝ : j ∈ Finset.univ;  a : Pt N L R
      --> ⊢ 1 / ‖y a i - y a j‖ ≤ 2 * Ree (y a)
      rw [Ree, mul_div_cancel₀ _ two_ne_zero]
      --> ⊢ 1 / ‖y a i - y a j‖ ≤ ∑ i, ∑ j, 1 / ‖y a i - y a j‖
      exact (Finset.single_le_sum (f := fun j => 1 / ‖y a i - y a j‖) (fun _ _ => by positivity) (Finset.mem_univ j)).trans
        (Finset.single_le_sum (f := fun i => ∑ j, 1 / ‖y a i - y a j‖) (fun _ _ => by positivity) (Finset.mem_univ i)))⟩)).cm (1/2)).add
    ((Ex.sum ht Finset.univ fun i _ => Ex.sum ht (Finset.range 4) fun k hk => ((E2 i k).tr (bU fun a => ⟨by positivity, .inr (.inl (by
      --> i : Fin N;  x✝ : i ∈ Finset.univ;  k : ℕ;  hk : k ∈ Finset.range 4;  a : Pt N L R
      --> ⊢ 1 / ‖y a i - Rn k‖ ≤ 9 * Ven (y a)
      have h1 : Vn (y a i) ≤ Ven (y a) := Finset.single_le_sum (f := fun i => Vn (y a i)) (fun _ _ => Vn_nn _) (Finset.mem_univ i)
      have h2 : _ ≤ Vn (y a i) := Finset.single_le_sum (f := fun k => qn k * (1 / ‖y a i - Rn k‖)) (fun k _ => mul_nonneg (qn_nn k) (by positivity)) hk
      --> h2 : qn k * (1 / ‖y a i - Rn k‖) ≤ Vn (y a i)
      have h3 : 1 / 9 ≤ qn k := by unfold qn; /-> ⊢ 1 / 9 ≤ match k with | 0 => 4 / 9 | 1 => 3 / 9 | x => 1 / 9 -/ split <;> norm_num
      linear_combination 9 * h1 + 9 * h2 + 9 * (1 / ‖y a i - Rn k‖) * h3))⟩)).cm (qn k)).cm (-Z))).add
    ((Ex.c ht (.c (-e))).tr (bU fun a => by simp))
  let n (a : Pt N L R) := den (-1) (-1) a.ψ (y a)
  have nU (a) : n a = kin a.ψ (y a) / 2 + U a * a.ψ (y a) ^ 2 := by simp only [n, den, U]; /-> ⊢ kin a.ψ (y a) / 2 + (Ree (y a) - -1 * Ven (y a) - -1) * a.ψ (y a) ^ 2 = kin a.ψ (y a) / 2 + (Ree (y a) + Ven (y a) + 1) * a.ψ (y a) ^ 2 -/ ring
  have U1 (a) : 1 ≤ U a := by simp only [U]; /-> ⊢ 1 ≤ Ree (y a) + Ven (y a) + 1 -/ linarith [Ree_nn (y a), Ven_nn (y a)]
  have n1 (a) : kin a.ψ (y a) / 2 + a.ψ (y a) ^ 2 ≤ n a := by linear_combination -nU a + a.ψ (y a) ^ 2 * U1 a
  have n0 (a) : 0 ≤ n a := by linarith [n1 a, kin_nn a.ψ (y a), sq_nonneg (a.ψ (y a))]
  have mm : Bd n fun a => √(n a) * √(n a) := .mk 1 fun a => by rw [Real.mul_self_sqrt (n0 a), one_mul]
  have bm {F : Pt N L R → ℝ} (hF : ∀ a, F a ^ 2 ≤ 4 * n a) : Bd (fun a => √(n a)) F := .mk 2 fun a =>
    abs_le_of_sq_le_sq (by rw [mul_pow, sq_abs, Real.sq_sqrt (n0 a)]; linarith [hF a]) (by positivity)
  have bf := bm (F := fun a => a.ψ (y a)) fun a => by linarith [n1 a, n0 a, kin_nn a.ψ (y a)]
  --> bf : Bd (fun a => √(n a)) fun a => a.ψ (y a)
  have bv (i k) := bm (F := fun a => dv (ee i k) a.ψ (y a)) fun a => by
    --> i : Fin N;  k : Fin 3;  a : Pt N L R  ⊢ dv (ee i k) a.ψ (y a) ^ 2 ≤ 4 * n a
    have : _ ≤ kin a.ψ (y a) := (Finset.single_le_sum (f := fun k => dv (ee i k) a.ψ (y a) ^ 2) (fun _ _ => by positivity) (Finset.mem_univ k)).trans
        (Finset.single_le_sum (f := fun i => ∑ k, dv (ee i k) a.ψ (y a) ^ 2) (fun _ _ => by positivity) (Finset.mem_univ i))
    --> this : dv (ee i k) a.ψ (y a) ^ 2 ≤ kin a.ψ (y a)
    linarith [n1 a, n0 a, sq_nonneg (a.ψ (y a))]
  --> bv : ∀ (i : Fin N) (k : Fin 3), Bd (fun a => √(n a)) fun a => dv (ee i k) a.ψ (y a)
  let χ (a : Pt N L R) := fun x => a.ψ (flo b a.t x)
  have bB {v : Fin 3 → Pt N L R → ℝ} (i) (hv : ∀ l, Bd (fun a => √(n a)) (v l)) (k) := Bd.sum Finset.univ fun l => (bc1 (jb_cont h k l) i).m1 (hv l)
  --> bB : ∀ {v : Fin 3 → Pt N L R → ℝ} (i : Fin N), (∀ (l : Fin 3), Bd (fun a => √(n a)) (v l)) → ∀ (k : Fin 3), Bd (fun a => √(n a)) fun a => ∑ i_1, jb b k i_1 (a.x i) * v i_1 a
  have pe (a : Pt N L R) (i k) : dv (ee i k) (χ a) a.x = dv (ee i k) a.ψ (y a) - a.t * ∑ l, jb b k l (a.x i) * dv (ee i l) a.ψ (y a) := dv_flo h a.sm _ _ _ _
  have bp (i k) : Bd (fun a => √(n a)) fun a => dv (ee i k) (χ a) a.x := by simp only [pe]; /-> ⊢ Bd (fun a => √(n a)) fun a => dv (ee i k) a.ψ (y a) - a.t * ∑ l, jb b k l (a.x i) * dv (ee i l) a.ψ (y a) -/ exact (bv i k).sub (ht.m1 (bB i (bv i) k))
  have Ev (i k) : Ex _ _ (fun a : Pt N L R => dv (ee i k) a.ψ (y a)) _ _ :=
    ⟨ht, bp i k, bB i (bp i) k, _, bB i (bB i (bv i)) k, fun a => by simp only [pe, Fin.sum_univ_three]; /-> i : Fin N;  k : Fin 3;  a : Pt N L R  ⊢ (long) -/ ring⟩
  --> Ev : ∀ (i : Fin N) (k : Fin 3), Ex (fun a => a.t) (fun a => √(n a)) (fun a => dv (ee i k) a.ψ (y a)) (fun a => dv (ee i k) (χ a) a.x) fun a => ∑ i_1, jb b k i_1 (a.x i) * dv (ee i i_1) (χ a) a.x
  have Ee : Ex (fun a : Pt N L R => a.t) n (fun a => den Z e a.ψ (y a)) (fun a => den Z e (χ a) a.x) fun a => vir b Z (χ a) a.x := by
    convert ((Ex.sum ht Finset.univ fun i _ => Ex.sum ht Finset.univ fun k _ => ((Ev i k).mul (Ev i k)).tr mm).cm (1/2)).add
      ((EU.mul (Ex.c ht (n := fun a => a.ψ (y a) ^ 2) (F := fun a => a.ψ (y a) ^ 2) (.mk 1 (by simp)))).tr (.mk 1 fun a => by
        --> a : Pt N L R  ⊢ |U a * a.ψ (y a) ^ 2| ≤ 1 * |n a|
        have := U1 a
        --> this : 1 ≤ U a
        rw [abs_of_nonneg (n0 a), abs_of_nonneg (by positivity), nU]; linarith [kin_nn a.ψ (y a)])) using 2 with a a a
    --> a : Pt N L R
    --> ⊢ den Z e a.ψ (y a) = 1 / 2 * ∑ i, ∑ i_1, dv (ee i i_1) a.ψ (y a) * dv (ee i i_1) a.ψ (y a) + (1 / 2 * ∑ i, ∑ i_1, 1 / ‖y a i - y a i_1‖ + -Z * ∑ i, ∑ i_1 ∈ Finset.range 4, qn i_1 * (1 / ‖y a i - Rn i_1‖) + -e) * a.ψ (y a) ^ 2
    · simp only [den, kin, Ree, Ven, Vn, sq]; /-> ⊢ (∑ x, ∑ x_1, dv (ee x x_1) a.ψ (y a) * dv (ee x x_1) a.ψ (y a)) / 2 + ((∑ i, ∑ j, 1 / ‖y a i - y a j‖) / 2 - Z * ∑ i, ∑ k ∈ Finset.range 4, qn k * (1 / ‖y a i - Rn k‖) - e) * (a.ψ (y a) * a.ψ (y a)) = … + (1 / 2 * ∑ i, ∑ j, 1 / ‖y a i - y a j‖ + -Z * ∑ i, ∑ k ∈ Finset.range 4, qn k * (1 / ‖y a i - Rn k‖) + -e) * (a.ψ (y a) * a.ψ (y a)) -/ ring
    --> a : Pt N L R
    --> ⊢ den Z e (χ a) a.x = 1 / 2 * ∑ i, ∑ i_1, dv (ee i i_1) (χ a) a.x * dv (ee i i_1) (χ a) a.x + (1 / 2 * ∑ i, ∑ i_1, 1 / ‖a.x i - a.x i_1‖ + -Z * ∑ i, ∑ i_1 ∈ Finset.range 4, qn i_1 * (1 / ‖a.x i - Rn i_1‖) + -e) * a.ψ (y a) ^ 2
    · simp only [den, kin, Ree, Ven, Vn, sq, χ, y]; ring
    --> a : Pt N L R  ⊢ (long)
    · simp only [vir, mul_comm (∑ _, _) (dv _ _ _), Finset.sum_add_distrib, χ, y]; ring
  obtain ⟨A, bA, hA⟩ := (ED.mul Ee).o2
  --> A : Pt N L R → ℝ;  bA : Bd (fun a => 1 * n a) A
  --> hA : ∀ (a : Pt N L R), (dflo b a.t a.x).det * den Z e a.ψ (y a) = 1 * den Z e (χ a) a.x + a.t * ((∑ i, -dvg b (a.x i)) * den Z e (χ a) a.x + 1 * vir b Z (χ a) a.x) + a.t ^ 2 * A a
  obtain ⟨B, bB, hB⟩ := ED.o2
  --> B : Pt N L R → ℝ;  bB : Bd (fun x => 1) B
  --> hB : ∀ (a : Pt N L R), (dflo b a.t a.x).det = 1 + a.t * ∑ i, -dvg b (a.x i) + a.t ^ 2 * B a
  obtain ⟨D, _, hD⟩ := (ED.o1.add (ht.m1 bB)).get
  --> D : ℝ;  left✝ : D > 0;  hD : ∀ (a : Pt N L R), |∑ i, -dvg b (a.x i) + a.t * B a| ≤ D * |1|
  simp only [one_mul] at bA
  --> bA : Bd (fun a => n a) A
  have bG := bc hG.continuous
  --> bG : Bd (fun x => 1) fun a => G a.x
  have bcr : Bd (fun a => √(n a)) fun a => crs G (χ a) a.x := .sum _ fun i => .sum _ fun k => (bc (smooth_dv hG _).continuous).m1 (bp i k)
  obtain ⟨C, C0, hC⟩ := (((Bd.c (1/4)).m1 (((bG.m1 (bG.m1 Ee.o0)).add (bG.m1 ((bf.mul bcr).tr mm))).add
    ((bc (F := fun x => kin G x / 2) (by unfold kin; fun_prop)).m1 ((bf.mul bf).tr mm)))).sub bA).get
  --> C : ℝ;  C0 : C > 0
  --> hC : ∀ (a : Pt N L R), |1 / 4 * (G a.x * (G a.x * den Z e (χ a) a.x) + G a.x * (a.ψ (y a) * crs G (χ a) a.x) + kin G a.x / 2 * (a.ψ (y a) * a.ψ (y a))) - A a| ≤ C * |n a|
  refine ⟨D, C, C0, fun a => ⟨?_, ?_⟩⟩
  --> a : Pt N L R  ⊢ |(dflo b a.t a.x).det - 1| ≤ D * a.t
  · have := mul_le_mul_of_nonneg_right (hD a) (abs_nonneg a.t)
    --> this : |∑ i, -dvg b (a.x i) + a.t * B a| * |a.t| ≤ D * |1| * |a.t|
    rw [← abs_mul, abs_one, mul_one, abs_of_pos a.t0] at this
    --> this : |(∑ i, -dvg b (a.x i) + a.t * B a) * a.t| ≤ D * a.t
    refine le_of_eq_of_le (congrArg abs ?_) this; rw [hB]; /-> ⊢ 1 + a.t * ∑ i, -dvg b (a.x i) + a.t ^ 2 * B a - 1 = (∑ i, -dvg b (a.x i) + a.t * B a) * a.t -/ ring
  --> a : Pt N L R
  --> ⊢ a.t * ((G a.x - ∑ i, dvg b (a.x i)) * den Z e (fun x => a.ψ (flo b a.t x)) a.x + vir b Z (fun x => a.ψ (flo b a.t x)) a.x + a.ψ (flo b a.t a.x) / 2 * crs G (fun x => a.ψ (flo b a.t x)) a.x) + den Z e (fun x => (1 - a.t / 2 * G x) * a.ψ (flo b a.t x)) a.x ≤ (dflo b a.t a.x).det * den Z e a.ψ (flo b a.t a.x) + C * a.t ^ 2 * den (-1) (-1) a.ψ (flo b a.t a.x)
  · have k := (le_abs_self _).trans (hC a)
    --> k : 1 / 4 * (G a.x * (G a.x * den Z e (χ a) a.x) + G a.x * (a.ψ (y a) * crs G (χ a) a.x) + kin G a.x / 2 * (a.ψ (y a) * a.ψ (y a))) - A a ≤ C * |n a|
    rw [abs_of_nonneg (n0 a)] at k
    --> k : 1 / 4 * (G a.x * (G a.x * den Z e (χ a) a.x) + G a.x * (a.ψ (y a) * crs G (χ a) a.x) + kin G a.x / 2 * (a.ψ (y a) * a.ψ (y a))) - A a ≤ C * n a
    have d (v) : dv v (fun x => 1 - a.t / 2 * G x) a.x = (-a.t / 2) * dv v G a.x := by
      rw [dv_sub (by fun_prop) (by fun_prop), dv_cmul _ hG, dv_const]; /-> ⊢ 0 - a.t / 2 * dv v G a.x = -a.t / 2 * dv v G a.x -/ ring
    have hA := hA a
    --> hA : (dflo b a.t a.x).det * den Z e a.ψ (y a) = 1 * den Z e (χ a) a.x + a.t * ((∑ i, -dvg b (a.x i)) * den Z e (χ a) a.x + 1 * vir b Z (χ a) a.x) + a.t ^ 2 * A a
    rw [den_mul (G := fun x => 1 - a.t / 2 * G x) (ψ := fun x => a.ψ (flo b a.t x)) (by fun_prop) (a.sm.comp (flo_smooth h _))]
    --> ⊢ … + ((1 - a.t / 2 * G a.x) ^ 2 * den Z e (fun x => a.ψ (flo b a.t x)) a.x + (1 - a.t / 2 * G a.x) * a.ψ (flo b a.t a.x) * crs (fun x => 1 - a.t / 2 * G x) (fun x => a.ψ (flo b a.t x)) a.x + kin (fun x => 1 - a.t / 2 * G x) a.x / 2 * a.ψ (flo b a.t a.x) ^ 2) ≤ …
    simp only [crs, kin, d, mul_pow, mul_assoc, ← Finset.mul_sum, χ, y, n, Finset.sum_neg_distrib] at k hA ⊢
    --> k : 1 / 4 * (G a.x * (G a.x * den Z e (fun x => a.ψ (flo b a.t x)) a.x) + G a.x * (a.ψ (flo b a.t a.x) * ∑ x, ∑ x_1, dv (ee x x_1) G a.x * dv (ee x x_1) (fun x => a.ψ (flo b a.t x)) a.x) + (∑ i, ∑ k, dv (ee i k) G a.x ^ 2) / 2 * (a.ψ (flo b a.t a.x) * a.ψ (flo b a.t a.x))) - A a ≤ C * den (-1) (-1) a.ψ (flo b a.t a.x)
    --> hA : (dflo b a.t a.x).det * den Z e a.ψ (flo b a.t a.x) = 1 * den Z e (fun x => a.ψ (flo b a.t x)) a.x + a.t * ((-∑ x, dvg b (a.x x)) * den Z e (fun x => a.ψ (flo b a.t x)) a.x + 1 * vir b Z (fun x => a.ψ (flo b a.t x)) a.x) + a.t ^ 2 * A a
    --> ⊢ a.t * (… + a.ψ (flo b a.t a.x) / 2 * ∑ i, ∑ k, dv (ee i k) G a.x * dv (ee i k) (fun x => a.ψ (flo b a.t x)) a.x) + (… + (1 - a.t / 2 * G a.x) * (a.ψ (flo b a.t a.x) * (-a.t / 2 * ∑ i, ∑ i_1, dv (ee i i_1) G a.x * dv (ee i i_1) (fun x => a.ψ (flo b a.t x)) a.x)) + ((-a.t / 2) ^ 2 * ∑ i, ∑ i_1, dv (ee i i_1) G a.x ^ 2) / 2 * a.ψ (flo b a.t a.x) ^ 2) ≤ … + C * (a.t ^ 2 * den (-1) (-1) a.ψ (flo b a.t a.x))
    linear_combination a.t ^ 2 * k - hA

lemma flow_cv (h : ContDiff ℝ ∞ b) {R : ℝ} (R0 : 0 < R) (hb : ∀ p, R < ‖p‖ → ⟪p, b p⟫ ≤ 0) : ∃ L ≥ 1, (∀ p q, ‖p‖ ≤ R → ‖q‖ ≤ R → ‖b p - b q‖ ≤ L * ‖p - q‖) ∧
    ∀ t > 0, L * t ≤ 1/2 → (∀ x : Cf N, R < ‖x‖ → R < ‖flo b t x‖) ∧
      ∀ (F : Cf N → ℝ) a, HI F a → InB R F → HI (fun x => |(dflo b t x).det| * F (flo b t x)) a := by
  obtain ⟨c, ct, cb, c1, -⟩ := bump 0 R0 (lt_add_one R)
  --> c : Space → ℝ;  ct : Tst c;  cb : ∀ (p : Space), 0 ≤ c p ∧ c p ≤ 1
  --> c1 : ∀ (p : Space), ‖p - 0‖ ≤ R → c p = 1
  simp only [sub_zero] at c1
  --> c1 : ∀ (p : Space), ‖p‖ ≤ R → c p = 1
  obtain ⟨K, hK⟩ := ContDiff.lipschitzWith_of_hasCompactSupport (f := fun p => c p • b p) ct.cs.smul_right (ct.sm.smul h) (by simp)
  --> K : NNReal;  hK : LipschitzWith K fun p => c p • b p
  have hL (p q) : ‖c p • b p - c q • b q‖ ≤ (K + 1) * ‖p - q‖ := (hK.norm_sub_le p q).trans (by gcongr; /-> p q : Space  ⊢ ↑K ≤ ↑K + 1 -/ simp)
  have hL' (p q) (hp : ‖p‖ ≤ R) (hq : ‖q‖ ≤ R) : ‖b p - b q‖ ≤ (K + 1) * ‖p - q‖ := by simpa [c1 _ hp, c1 _ hq] using hL p q
  have ins (p : Space) (t : ℝ) (t0 : 0 ≤ t) (hp : ‖p - t • b p‖ ≤ R) : ‖p‖ ≤ R := by
    by_contra! hh
    --> hh : R < ‖p‖  ⊢ False
    have := norm_sub_sq_real p (t • b p)
    --> this : ‖p - t • b p‖ ^ 2 = ‖p‖ ^ 2 - 2 * ⟪p, t • b p⟫ + ‖t • b p‖ ^ 2
    rw [inner_smul_right] at this
    --> this : ‖p - t • b p‖ ^ 2 = ‖p‖ ^ 2 - 2 * (t * ⟪p, b p⟫) + ‖t • b p‖ ^ 2
    nlinarith [hb p hh, sq_nonneg ‖t • b p‖, norm_nonneg (p - t • b p)]
  refine ⟨K + 1, by simp, hL', fun t t0 t1 => ?_⟩
  --> t : ℝ;  t0 : t > 0;  t1 : (↑K + 1) * t ≤ 1 / 2
  have out (x : Cf N) (hx : R < ‖x‖) : R < ‖flo b t x‖ := by
    contrapose! hx; rw [pi_norm_le_iff_of_nonneg R0.le] at hx ⊢; /-> hx : ∀ (i : Fin N), ‖flo b t x i‖ ≤ R  ⊢ ∀ (i : Fin N), ‖x i‖ ≤ R -/ exact fun i => ins _ t t0.le (hx i)
  refine ⟨out, fun F a I hF => ?_⟩
  --> F : Cf N → ℝ;  a : ℝ;  I : HI F a;  hF : InB R F
  have mem (x : Cf N) : x ∈ Metric.closedBall 0 R ↔ ∀ i, ‖x i‖ ≤ R := by rw [mem_closedBall_zero_iff, pi_norm_le_iff_of_nonneg R0.le]
  have inj : Set.InjOn (flo b t) (Metric.closedBall (0 : Cf N) R) := fun x hx y hy e => funext fun i => by
    --> x : Cf N;  hx : x ∈ Metric.closedBall 0 R;  y : Cf N;  hy : y ∈ Metric.closedBall 0 R
    --> e : flo b t x = flo b t y;  i : Fin N  ⊢ x i = y i
    have a := hL' _ _ ((mem x).1 hx i) ((mem y).1 hy i)
    --> I : HI F a✝;  a : ‖b (x i) - b (y i)‖ ≤ (↑K + 1) * ‖x i - y i‖
    have e : ‖x i - y i‖ = ‖t • (b (x i) - b (y i))‖ := by rw [smul_sub, sub_eq_sub_iff_sub_eq_sub.1 (congrFun e i)]
    rw [norm_smul, Real.norm_of_nonneg t0.le] at e
    --> e : ‖x i - y i‖ = t * ‖b (x i) - b (y i)‖
    exact eq_of_norm_sub_le_zero (by nlinarith [norm_nonneg (x i - y i)])
  have sur (q : Space) (hq : ‖q‖ ≤ R) : ∃ p, ‖p‖ ≤ R ∧ p - t • b p = q := by
    have C : ContractingWith (1/2) fun p => q + t • c p • b p := ⟨by norm_num, .of_dist_le_mul fun p p' => by
      --> p p' : Space  ⊢ dist (q + t • c p • b p) (q + t • c p' • b p') ≤ ↑(1 / 2) * dist p p'
      rw [dist_add_left, dist_eq_norm, dist_eq_norm, ← smul_sub, norm_smul, Real.norm_of_nonneg t0.le]; push_cast
      --> ⊢ t * ‖c p • b p - c p' • b p'‖ ≤ 1 / 2 * ‖p - p'‖
      linear_combination t * hL p p' + ‖p - p'‖ * t1⟩
    obtain ⟨p, hp⟩ : ∃ p, q + t • c p • b p = p := ⟨_, C.fixedPoint_isFixedPt⟩
    have e := (eq_sub_of_add_eq hp).symm
    --> e : p - t • c p • b p = q
    have := ins p (t * c p) (mul_nonneg t0.le (cb p).1) (by rwa [mul_smul, e])
    --> this : ‖p‖ ≤ R
    exact ⟨p, this, by simpa [c1 _ this] using e⟩
  have der (x : Cf N) (_ : x ∈ Metric.closedBall 0 R) := (flo_der h t x).hasFDerivWithinAt (s := Metric.closedBall 0 R)
  --> der : ∀ x ∈ Metric.closedBall 0 R, HasFDerivWithinAt (flo b t) (dflo b t x) (Metric.closedBall 0 R) x
  have z (x : Cf N) (hx : x ∉ Metric.closedBall 0 R) : |(dflo b t x).det| * F (flo b t x) = 0 := by rw [hF _ (out x (by simpa using hx)), mul_zero]
  refine ⟨((integrableOn_image_iff_integrableOn_abs_det_fderiv_smul volume measurableSet_closedBall der inj F).1 I.1.integrableOn).integrable_of_forall_notMem_eq_zero z, ?_⟩
  --> ⊢ ∫ (x : Cf N), |(dflo b t x).det| * F (flo b t x) = a
  rw [← setIntegral_eq_integral_of_forall_compl_eq_zero z, ← I.2]
  --> ⊢ ∫ (x : Cf N) in Metric.closedBall 0 R, |(dflo b t x).det| * F (flo b t x) = ∫ (x : Cf N), F x
  refine (integral_image_eq_integral_abs_det_fderiv_smul volume measurableSet_closedBall der inj F).symm.trans
    (setIntegral_eq_integral_of_forall_compl_eq_zero fun y hy => hF y ?_)
  --> y : Cf N;  hy : y ∉ flo b t '' Metric.closedBall 0 R  ⊢ R < ‖y‖
  contrapose! hy
  --> hy : ‖y‖ ≤ R  ⊢ y ∈ flo b t '' Metric.closedBall 0 R
  choose x a b using fun i => sur (y i) ((norm_le_pi_norm y i).trans hy)
  --> h : ContDiff ℝ ∞ b✝;  hb : ∀ (p : Space), R < ‖p‖ → ⟪p, b✝ p⟫ ≤ 0
  --> hK : LipschitzWith K fun p => c p • b✝ p
  --> hL : ∀ (p q : Space), ‖c p • b✝ p - c q • b✝ q‖ ≤ (↑K + 1) * ‖p - q‖
  --> hL' : ∀ (p q : Space), ‖p‖ ≤ R → ‖q‖ ≤ R → ‖b✝ p - b✝ q‖ ≤ (↑K + 1) * ‖p - q‖
  --> ins : ∀ (p : Space) (t : ℝ), 0 ≤ t → ‖p - t • b✝ p‖ ≤ R → ‖p‖ ≤ R
  --> out : ∀ (x : Cf N), R < ‖x‖ → R < ‖flo b✝ t x‖;  I : HI F a✝
  --> inj : Set.InjOn (flo b✝ t) (Metric.closedBall 0 R)
  --> sur : ∀ (q : Space), ‖q‖ ≤ R → ∃ p, ‖p‖ ≤ R ∧ p - t • b✝ p = q
  --> der : ∀ x ∈ Metric.closedBall 0 R, HasFDerivWithinAt (flo b✝ t) (dflo b✝ t x) (Metric.closedBall 0 R) x
  --> z : ∀ x ∉ Metric.closedBall 0 R, |(dflo b✝ t x).det| * F (flo b✝ t x) = 0;  x : Fin N → Space
  --> a : ∀ (i : Fin N), ‖x i‖ ≤ R;  b : ∀ (i : Fin N), x i - t • b✝ (x i) = y i
  --> ⊢ y ∈ flo b✝ t '' Metric.closedBall 0 R
  exact ⟨x, (mem x).2 a, funext b⟩

def Yf (w : Space → ℝ) (b : Space → Space) (p : Space) : ℝ :=
  w p * Vn p + ∑ k ∈ Finset.range 4, qn k * (⟪p - Rn k, b p⟫ / ‖p - Rn k‖ ^ 3)
def Kf (w : Space → ℝ) (b : Space → Space) (p q : Space) : ℝ := (w p + w q) / ‖p - q‖ + ⟪p - q, b p - b q⟫ / ‖p - q‖ ^ 3
def ob (w : Space → ℝ) (b : Space → Space) (g : Space → ℝ) (Z : ℝ) (x : Space) (f : ℝ) (p : Fin 3 → ℝ) : ℝ :=
  w x / 2 * ∑ k, p k ^ 2 + ∑ k, p k * ∑ l, jb b k l x * p l + f / 2 * ∑ k, dv (e3 k) (fun y => w y + dvg b y) x * p k + (g x - Z * Yf w b x) * f ^ 2
lemma ae_inj : ∀ᵐ x : Cf N, ∀ i j, i ≠ j → x i ≠ x j := by
  simp only [ae_all_iff]; intro i j ij
  have := Measure.addHaar_submodule (volume : Measure (Cf N)) (LinearMap.eqLocus (LinearMap.proj i : Cf N →ₗ[ℝ] Space) (LinearMap.proj j)) (by
    intro h
    have := Submodule.eq_top_iff'.1 h (ee i 0)
    simp [ee, ij.symm, e3] at this)
  exact measure_eq_zero_iff_ae_notMem.1 this
theorem nobind {Z e R0 δ : ℝ} (Z0 : 0 ≤ Z) {s : Fin (N+1) → Prop} (H : ∀ i : Fin (N+1), LB Z (fun j => s (i.succAbove j)) e) {w g : Space → ℝ}
    (hw : ContDiff ℝ ∞ w) (w0 : ∀ p, 0 ≤ w p) (h : ContDiff ℝ ∞ b) (b0 : ∀ k, b (Rn k) = 0) (hb : ∀ p, R0 ≤ ‖p‖ → ⟪p, b p⟫ ≤ 0)
    (pair : ∀ x : Cf (N+1), (∀ i j, i ≠ j → x i ≠ x j) → ∑ i, g (x i) ≤ (∑ i, ∑ j, Kf w b (x i) (x j)) / 2) (hδ : 0 < δ)
    (one : ∀ χ, Tst χ → Anti s χ → ∃ a, δ * ms χ ≤ a ∧ HI (fun x : Cf (N+1) => ∑ i, ob w b g Z (x i) (χ x) fun k => dv (ee i k) χ x) a) : LB Z s e := by
  intro φ φt φa
  --> φ : Cf (N + 1) → ℝ;  φt : Tst φ;  φa : Anti s φ  ⊢ 0 ≤ qf Z e φ
  by_contra! φq
  --> φq : qf Z e φ < 0  ⊢ False
  obtain ⟨R, R6, R1, φs⟩ : ∃ R, 6 ≤ R ∧ R0 ≤ R ∧ InB R φ := by
    obtain ⟨R, _, hR⟩ := φt.inB
    --> R : ℝ;  left✝ : R > 0;  hR : InB R φ
    exact ⟨max R (max 6 R0), by simp, by simp, fun x hx => hR x ((le_max_left _ _).trans_lt hx)⟩
  obtain ⟨E, E1, E2⟩ := exists_inf Z0 (fun ψ => Anti s ψ ∧ InB R ψ) ⟨φ, φt, ⟨φa, φs⟩, ms_pos (ε := 0) φt (by rwa [zero_mul])⟩
  --> E : ℝ;  E1 : ∀ (ψ : Cf (N + 1) → ℝ), Tst ψ → Anti s ψ ∧ InB R ψ → 0 ≤ qf Z E ψ
  --> E2 : ∀ ε > 0, ∃ ψ, Tst ψ ∧ (Anti s ψ ∧ InB R ψ) ∧ qf Z E ψ < ε * ms ψ
  have Ee : E ≤ e := by rw [qf_shift φt Z e E] at φq; /-> φq : qf Z E φ + (E - e) * ms φ < 0 -/ nlinarith [E1 φ φt ⟨φa, φs⟩, ms_nn φ]
  obtain ⟨L, L1, hL, cv⟩ := flow_cv (N := N+1) h (R := R) (by linarith) fun p hp => hb p (by linarith)
  --> L : ℝ;  L1 : L ≥ 1;  hL : ∀ (p q : Space), ‖p‖ ≤ R → ‖q‖ ≤ R → ‖b p - b q‖ ≤ L * ‖p - q‖
  --> cv : ∀ t > 0, L * t ≤ 1 / 2 → (∀ (x : Cf (N + 1)), R < ‖x‖ → R < ‖flo b t x‖) ∧ ∀ (F : Cf (N + 1) → ℝ) (a : ℝ), HI F a → InB R F → HI (fun x => |(dflo b t x).det| * F (flo b t x)) a
  have ws := hw.add (dvg_smooth h)
  --> ws : ContDiff ℝ ∞ fun x => w x + dvg b x
  let G (x : Cf (N+1)) := ∑ i, (w (x i) + dvg b (x i))
  have Gs : ContDiff ℝ ∞ G := .sum fun i _ => ws.comp (contDiff_apply ℝ Space i)
  obtain ⟨D, C, C0, hC⟩ := flow_pt h b0 L1 R6 hL Gs Z E
  --> D C : ℝ;  C0 : C > 0
  --> hC : ∀ (a : Pt (N + 1) L R), |(dflo b a.t a.x).det - 1| ≤ D * a.t ∧ a.t * ((G a.x - ∑ i, dvg b (a.x i)) * den Z E (fun x => a.ψ (flo b a.t x)) a.x + vir b Z (fun x => a.ψ (flo b a.t x)) a.x + a.ψ (flo b a.t a.x) / 2 * crs G (fun x => a.ψ (flo b a.t x)) a.x) + den Z E (fun x => (1 - a.t / 2 * G x) * a.ψ (flo b a.t x)) a.x ≤ (dflo b a.t a.x).det * den Z E a.ψ (flo b a.t a.x) + C * a.t ^ 2 * den (-1) (-1) a.ψ (flo b a.t a.x)
  obtain ⟨K, K0, hK⟩ := coerc (N+1) Z0 E
  --> K : ℝ;  K0 : K ≥ 0;  hK : ∀ (ψ : Cf (N + 1) → ℝ), Tst ψ → qf (-1) (-1) ψ ≤ 2 * qf Z E ψ + K * ms ψ
  obtain ⟨t, ⟨t0, t1⟩, ⟨-, t2⟩, -, t3⟩ := ((small L one_half_pos).and ((small D one_half_pos).and (small (2 * (1 + 2 * C * (2 + K))) hδ))).exists
  --> t : ℝ;  t0 : 0 < t;  t1 : L * t < 1 / 2;  t2 : D * t < 1 / 2;  t3 : 2 * (1 + 2 * C * (2 + K)) * t < δ
  obtain ⟨out, cv⟩ := cv t t0 t1.le
  --> out : ∀ (x : Cf (N + 1)), R < ‖x‖ → R < ‖flo b t x‖
  --> cv : ∀ (F : Cf (N + 1) → ℝ) (a : ℝ), HI F a → InB R F → HI (fun x => |(dflo b t x).det| * F (flo b t x)) a
  obtain ⟨ψ, ψt, ⟨ψa, ψs⟩, ψq⟩ := E2 (t ^ 2) (by positivity)
  --> ψ : Cf (N + 1) → ℝ;  ψt : Tst ψ;  ψq : qf Z E ψ < t ^ 2 * ms ψ;  ψa : Anti s ψ;  ψs : InB R ψ
  let χ := fun x => ψ (flo b t x)
  have χs : InB R χ := fun x hx => ψs _ (out x hx)
  have χt : Tst χ := χs.tst (ψt.sm.comp (flo_smooth h t))
  have χa : Anti s χ := fun i j a c x => ψa i j a c (flo b t x)
  let ξ := fun x => (1 - t / 2 * G x) * χ x
  have ξs : InB R ξ := fun x hx => by simp [ξ, χs x hx]
  have ξt : Tst ξ := χt.mul (by fun_prop)
  have ξq := E1 ξ ξt ⟨χa.mul fun x σ => by congr 2; exact Equiv.sum_comp σ fun i => w (x i) + dvg b (x i), ξs⟩
  --> ξq : 0 ≤ qf Z E ξ
  have dz {f : Cf (N+1) → ℝ} (hf : InB R f) {x : Cf (N+1)} (hx : R < ‖x‖) := dv_out (f := f) (x := x) fun h => hx.not_ge (by simpa using hf.ts h)
  --> dz : ∀ {f : Cf (N + 1) → ℝ}, InB R f → ∀ {x : Cf (N + 1)}, R < ‖x‖ → f x = 0 ∧ ∀ (v : Cf (N + 1)), dv v f x = 0
  have ds {f : Cf (N+1) → ℝ} (hf : InB R f) (Z e) : InB R (den Z e f) := fun x hx => by simp [den, kin, dz hf hx]
  choose A A0 AI using fun i => rest_nn ((H i).mono Ee) χt χa hw.continuous w0
  --> A : Fin (N + 1) → ℝ;  A0 : ∀ (i : Fin (N + 1)), A i ≥ 0
  --> AI : ∀ (i : Fin (N + 1)), HI (fun x => w (x i) * rest Z E i χ x) (A i)
  obtain ⟨a, a1, aI⟩ := one χ χt χa
  --> a : ℝ;  a1 : δ * ms χ ≤ a;  aI : HI (fun x => ∑ i, ob w b g Z (x i) (χ x) fun k => dv (ee i k) χ x) a
  have m1 := (cv _ _ ψt.hms fun x hx => by simp [ψs x hx]).le (χt.hms.mul 2) fun x => by
    --> x : Cf (N + 1)  ⊢ |(dflo b t x).det| * ψ (flo b t x) ^ 2 ≤ 2 * χ x ^ 2
    by_cases! hx : R < ‖x‖
    --> hx : R < ‖x‖
    · simp [χ, ψs _ (out x hx)]
    --> hx : ‖x‖ ≤ R
    have := abs_le.1 ((hC ⟨t, x, ψ, t0, t1.le, hx, ψt.sm⟩).1.trans t2.le)
    --> this : -(1 / 2) ≤ (dflo b { t := t, x := x, ψ := ψ, t0 := t0, t1 := ⋯, xR := hx, sm := ⋯ }.t { t := t, x := x, ψ := ψ, t0 := t0, t1 := ⋯, xR := hx, sm := ⋯ }.x).det - 1 ∧ (dflo b { t := t, x := x, ψ := ψ, t0 := t0, t1 := ⋯, xR := hx, sm := ⋯ }.t { t := t, x := x, ψ := ψ, t0 := t0, t1 := ⋯, xR := hx, sm := ⋯ }.x).det - 1 ≤ 1 / 2
    exact mul_le_mul_of_nonneg_right (abs_le.2 ⟨by linarith [this.1], by linarith [this.2]⟩) (sq_nonneg _)
  --> m1 : ms ψ ≤ 2 * ms χ
  have m2 := ((((HI.sum Finset.univ AI).add aI).mul t).add (ξt.hq Z E)).le_ae
      ((cv _ _ (ψt.hq Z E) (ds ψs _ _)).add ((cv _ _ (ψt.hq (-1) (-1)) (ds ψs _ _)).mul (2 * C * t ^ 2))) <| ae_inj.mono fun x xi => by
    --> x : Cf (N + 1);  xi : ∀ (i j : Fin (N + 1)), i ≠ j → x i ≠ x j
    --> ⊢ t * (∑ i, w (x i) * rest Z E i χ x + ∑ i, ob w b g Z (x i) (χ x) fun k => dv (ee i k) χ x) + den Z E ξ x ≤ |(dflo b t x).det| * den Z E ψ (flo b t x) + 2 * C * t ^ 2 * (|(dflo b t x).det| * den (-1) (-1) ψ (flo b t x))
    by_cases! hx : R < ‖x‖
    --> hx : R < ‖x‖
    · simp [rest, ob, dz χs hx, ds χs _ _ x hx, ds ξs _ _ x hx, ds ψs _ _ _ (out x hx)]
    --> hx : ‖x‖ ≤ R
    obtain ⟨c1, c2⟩ := hC ⟨t, x, ψ, t0, t1.le, hx, ψt.sm⟩
    --> c1 : |(dflo b { t := t, x := x, ψ := ψ, t0 := t0, t1 := ⋯, xR := hx, sm := ⋯ }.t { t := t, x := x, ψ := ψ, t0 := t0, t1 := ⋯, xR := hx, sm := ⋯ }.x).det - 1| ≤ D * { t := t, x := x, ψ := ψ, t0 := t0, t1 := ⋯, xR := hx, sm := ⋯ }.t
    have c1 : 1 / 2 ≤ (dflo b t x).det := by linarith [(abs_le.1 (c1.trans t2.le)).1]
    have n0 (y) : 0 ≤ den (-1) (-1) ψ y := add_nonneg (div_nonneg (kin_nn _ _) (by norm_num)) (mul_nonneg (by linarith [Ree_nn y, Ven_nn y]) (sq_nonneg _))
    have n0 := n0 (flo b t x)
    --> n0 : 0 ≤ den (-1) (-1) ψ (flo b t x)
    change t * ((G x - ∑ i, dvg b (x i)) * den Z E χ x + vir b Z χ x + χ x / 2 * crs G χ x) + den Z E ξ x ≤ _ at c2
    dsimp only at c2
    --> c2 : t * ((G x - ∑ i, dvg b (x i)) * den Z E χ x + vir b Z χ x + χ x / 2 * crs G χ x) + den Z E ξ x ≤ (dflo b t x).det * den Z E ψ (flo b t x) + C * t ^ 2 * den (-1) (-1) ψ (flo b t x)
    have e1 : ∑ i, ∑ j, Kf w b (x i) (x j) = 2 * ∑ i, w (x i) * ∑ j, 1 / ‖x i - x j‖ + ∑ i, ∑ j, ⟪x i - x j, b (x i) - b (x j)⟫ / ‖x i - x j‖ ^ 3 := by
      rw [two_mul]; simp only [Kf, add_div, Finset.sum_add_distrib, Finset.mul_sum, mul_one_div]
      --> ⊢ ∑ x_1, ∑ x_2, w (x x_1) / ‖x x_1 - x x_2‖ + ∑ x_1, ∑ x_2, w (x x_2) / ‖x x_1 - x x_2‖ + ∑ x_1, ∑ x_2, ⟪x x_1 - x x_2, b (x x_1) - b (x x_2)⟫ / ‖x x_1 - x x_2‖ ^ 3 = ∑ x_1, ∑ x_2, w (x x_1) / ‖x x_1 - x x_2‖ + ∑ x_1, ∑ x_2, w (x x_1) / ‖x x_1 - x x_2‖ + …
      congr 2; rw [Finset.sum_comm]; /-> ⊢ ∑ y, ∑ x_1, w (x y) / ‖x x_1 - x y‖ = ∑ x_1, ∑ x_2, w (x x_1) / ‖x x_1 - x x_2‖ -/ simp only [norm_sub_rev]
    have e2 (i) : w (x i) * rest Z E i χ x + ob w b g Z (x i) (χ x) (fun k => dv (ee i k) χ x) = den Z E χ x * w (x i) +
        ∑ k, dv (ee i k) χ x * ∑ l, jb b k l (x i) * dv (ee i l) χ x + χ x / 2 * ∑ k, dv (ee i k) G x * dv (ee i k) χ x +
        χ x ^ 2 * (g (x i) - w (x i) * ∑ j, 1 / ‖x i - x j‖ - Z * ∑ k ∈ Finset.range 4, qn k * (⟪x i - Rn k, b (x i)⟫ / ‖x i - Rn k‖ ^ 3)) := by
      simp only [rest, ob, G, dv_sum1 ws, Yf]; ring
    have e2 := Finset.sum_congr (s₁ := Finset.univ) rfl fun i _ => e2 i
    --> e2 : ∑ i, … = ∑ i, (… + …)
    have e3 : G x = ∑ i, w (x i) + ∑ i, dvg b (x i) := Finset.sum_add_distrib
    simp only [Finset.sum_add_distrib, Finset.sum_sub_distrib, ← Finset.mul_sum] at e2
    --> e2 : (∑ x_1, w (x x_1) * rest Z E x_1 χ x + ∑ x_1, ob w b g Z (x x_1) (χ x) fun k => dv (ee x_1 k) χ x) = den Z E χ x * ∑ i, w (x i) + ∑ x_1, ∑ k, dv (ee x_1 k) χ x * ∑ l, jb b k l (x x_1) * dv (ee x_1 l) χ x + χ x / 2 * ∑ i, … + χ x ^ 2 * (∑ x_1, g (x x_1) - ∑ x_1, w (x x_1) * ∑ j, 1 / ‖x x_1 - x j‖ - Z * ∑ i, …)
    rw [vir, crs, e3] at c2
    --> c2 : t * ((∑ i, w (x i) + ∑ i, dvg b (x i) - ∑ i, dvg b (x i)) * den Z E χ x + (∑ i, ∑ k, dv (ee i k) χ x * ∑ l, jb b k l (x i) * dv (ee i l) χ x + ((∑ i, ∑ j, ⟪x i - x j, b (x i) - b (x j)⟫ / ‖x i - x j‖ ^ 3) / 2 - Z * ∑ i, ∑ k ∈ Finset.range 4, qn k * (⟪x i - Rn k, b (x i)⟫ / ‖x i - Rn k‖ ^ 3)) * χ x ^ 2) + χ x / 2 * ∑ i, ∑ k, dv (ee i k) G x * dv (ee i k) χ x) + den Z E ξ x ≤ …
    have p := pair x xi
    --> p : ∑ i, g (x i) ≤ (∑ i, ∑ j, Kf w b (x i) (x j)) / 2
    rw [e1] at p
    --> p : ∑ i, g (x i) ≤ (2 * ∑ i, w (x i) * ∑ j, 1 / ‖x i - x j‖ + ∑ i, ∑ j, ⟪x i - x j, b (x i) - b (x j)⟫ / ‖x i - x j‖ ^ 3) / 2
    rw [abs_of_nonneg (by linarith)]
    --> ⊢ … ≤ (dflo b t x).det * den Z E ψ (flo b t x) + 2 * C * t ^ 2 * ((dflo b t x).det * den (-1) (-1) ψ (flo b t x))
    linear_combination c2 + t * e2 + t * χ x ^ 2 * p + 2 * C * t ^ 2 * den (-1) (-1) ψ (flo b t x) * c1
  --> m2 : t * (∑ i, A i + a) + qf Z E ξ ≤ qf Z E ψ + 2 * C * t ^ 2 * qf (-1) (-1) ψ
  have mp := ms_pos ψt ψq
  --> mp : 0 < ms ψ
  have A0 := Finset.sum_nonneg (s := Finset.univ) fun i _ => A0 i
  --> A0 : 0 ≤ ∑ i, A i
  have t4 : t ^ 2 ≤ 1 := pow_le_one₀ t0.le (by nlinarith only [t0, t1, L1])
  have k : qf (-1) (-1) ψ ≤ (2 + K) * ms ψ := by linear_combination hK ψ ψt + 2 * ψq.le + 2 * ms ψ * t4
  apply lt_irrefl (0:ℝ)
  --> ⊢ 0 < 0
  linear_combination m2 + t * A0 + t * a1 + ξq + ψq + 2 * C * t ^ 2 * k + t * δ / 2 * m1 + t * ms ψ / 2 * t3.le
end limit
end PartA3

section PartB1
section pauli
variable {N : ℕ}
structure BM (e : Space → ℝ) : Prop where
  me : Measurable e
  bd : ∃ C, ∀ p, |e p| ≤ C
  sp : ∃ R, InB R e
lemma l2_of {E : Type} [NormedAddCommGroup E] [NormedSpace ℝ E] [FiniteDimensional ℝ E] [MeasureSpace E] [BorelSpace E]
    [(volume : Measure E).IsAddHaarMeasure] {f : E → ℝ} (m : Measurable f) {C R : ℝ} (b : ∀ x, |f x| ≤ C) (s : InB R f) (p) : MemLp f p :=
  HasCompactSupport.memLp_of_bound ((isCompact_closedBall 0 R).of_isClosed_subset (isClosed_tsupport f) s.ts) m.aestronglyMeasurable C (.of_forall b)
def Pj (e : Space → ℝ) (χ : Cf N → ℝ) (i : Fin N) (x : Cf N) : ℝ := e (x i) * ∫ p, e p * χ (update x i p)
lemma BM.int {e} (h : BM e) : Integrable e := by
  obtain ⟨m, ⟨C, b⟩, R, s⟩ := h
  --> m : Measurable e;  C : ℝ;  b : ∀ (p : Space), |e p| ≤ C;  R : ℝ;  s : InB R e
  exact memLp_one_iff_integrable.1 (l2_of m b s 1)
lemma BM.l2 {e} (h : BM e) {χ : Cf N → ℝ} (t : Tst χ) (i) : MemLp (Pj e χ i) 2 := by
  have I := h.int
  --> I : Integrable e volume
  obtain ⟨m, ⟨C, b⟩, R, s⟩ := h
  --> m : Measurable e;  C : ℝ;  b : ∀ (p : Space), |e p| ≤ C;  R : ℝ;  s : InB R e
  have c := t.sm.continuous
  --> c : Continuous χ
  obtain ⟨D, hD⟩ := c.bounded_above_of_compact_support t.cs
  --> D : ℝ;  hD : ∀ (x : Cf N), ‖χ x‖ ≤ D
  obtain ⟨R', R0, s'⟩ := t.inB
  --> R' : ℝ;  R0 : R' > 0;  s' : InB R' χ
  refine l2_of (f := Pj e χ i) (C := C * ∫ p, |e p| * D) (R := max R R') ((m.comp (measurable_pi_apply i)).mul ?_) (fun x => ?_) (fun x hx => ?_) 2
  --> ⊢ Measurable fun x => ∫ (p : Space), e p * χ (update x i p)
  · exact (StronglyMeasurable.integral_prod_right' (f := fun z : Cf N × Space => e z.2 * χ (update z.1 i z.2))
      ((m.comp measurable_snd).mul (c.measurable.comp measurable_update')).stronglyMeasurable).measurable
  --> x : Cf N  ⊢ |Pj e χ i x| ≤ C * ∫ (p : Space), |e p| * D
  · rw [Pj, abs_mul]
    --> ⊢ |e (x i)| * |∫ (p : Space), e p * χ (update x i p)| ≤ C * ∫ (p : Space), |e p| * D
    refine mul_le_mul (b _) (norm_integral_le_of_norm_le (f := fun p => e p * χ (update x i p)) (I.abs.mul_const D) (.of_forall fun p => ?_)) (abs_nonneg _) ((abs_nonneg _).trans (b 0))
    --> p : Space  ⊢ ‖e p * χ (update x i p)‖ ≤ |e p| * D
    rw [norm_mul]; /-> ⊢ ‖e p‖ * ‖χ (update x i p)‖ ≤ |e p| * D -/ exact mul_le_mul_of_nonneg_left (hD _) (abs_nonneg _)
  --> x : Cf N;  hx : max R R' < ‖x‖  ⊢ Pj e χ i x = 0
  · contrapose! hx
    --> hx : Pj e χ i x ≠ 0  ⊢ ‖x‖ ≤ max R R'
    refine (pi_norm_le_iff_of_nonneg (by positivity)).2 fun j => ?_
    --> j : Fin N  ⊢ ‖x j‖ ≤ max R R'
    contrapose! hx
    --> hx : max R R' < ‖x j‖  ⊢ Pj e χ i x = 0
    rw [max_lt_iff] at hx
    --> hx : R < ‖x j‖ ∧ R' < ‖x j‖
    by_cases h : j = i
    --> h : j = i
    · simp [Pj, ← h, s _ hx.1]
    --> h : ¬j = i
    · have k (p) : χ (update x i p) = 0 := s' _ (lt_of_lt_of_le (by simpa [h] using hx.2) (norm_le_pi_norm _ j))
      simp [Pj, k]
lemma pauli1 {e} (h : BM e) {l : ℝ} (l0 : 0 < l) (hl : ms e ≤ l) {χ : Cf N → ℝ} (t : Tst χ) {s} (ha : Anti s χ) :
    ∃ a : Fin N → ℝ, ∑ i, a i ≤ 2 * l * ms χ ∧ ∀ i, HI (fun x => χ x * Pj e χ i x) (a i) := by
  classical
  have c := t.sm.continuous
  --> c : Continuous χ
  choose a A using fun i => (⟨_, ((c.memLp_of_hasCompactSupport (p := 2) t.cs).integrable_mul (h.l2 t i)).hi⟩ : ∃ a, HI (fun x => χ x * Pj e χ i x) a)
  --> a : Fin N → ℝ;  A : ∀ (i : Fin N), HI (fun x => χ x * Pj e χ i x) (a i)
  choose b B using fun i j => (⟨_, ((h.l2 t i).integrable_mul (h.l2 t j)).hi⟩ : ∃ a, HI (fun x => Pj e χ i x * Pj e χ j x) a)
  --> b : Fin N → Fin N → ℝ;  B : ∀ (i j : Fin N), HI (fun x => Pj e χ i x * Pj e χ j x) (b i j)
  have b1 (i) : 0 ≤ l * a i - b i i := (((A i).mul l).sub (B i i)).slice i fun x => by
    --> i : Fin N;  x : Fin N → Space
    --> ⊢ 0 ≤ ∫ (p : Space), l * (χ (update x i p) * Pj e χ i (update x i p)) - Pj e χ i (update x i p) * Pj e χ i (update x i p)
    have I1 : HI (fun p => e p * χ (update x i p)) _ := (h.int.locallyIntegrable.integrable_smul_right_of_hasCompactSupport (t.upd x i).sm.continuous (t.upd x i).cs).hi
    --> I1 : HI (fun p => e p * χ (update x i p)) (∫ (x_1 : Space), e x_1 • χ (update x i x_1))
    obtain ⟨m, ⟨C, b⟩, R, s⟩ := h
    --> ha : Anti s✝ χ;  B : ∀ (i j : Fin N), HI (fun x => Pj e χ i x * Pj e χ j x) (b✝ i j)
    --> m : Measurable e;  C : ℝ;  b : ∀ (p : Space), |e p| ≤ C;  R : ℝ;  s : InB R e
    have I2 : HI (fun p => e p ^ 2) (ms e) := (l2_of m b s 2).integrable_sq.hi
    simp only [Pj, update_self, update_idem]
    --> ⊢ 0 ≤ ∫ (p : Space), l * (χ (update x i p) * (e p * ∫ (p : Space), e p * χ (update x i p))) - (e p * ∫ (p : Space), e p * χ (update x i p)) * (e p * ∫ (p : Space), e p * χ (update x i p))
    simp only [smul_eq_mul] at I1
    --> I1 : HI (fun p => e p * χ (update x i p)) (∫ (p : Space), e p * χ (update x i p))
    generalize ∫ p, e p * χ (update x i p) = T at *
    --> T : ℝ;  I1 : HI (fun p => e p * χ (update x i p)) T
    --> ⊢ 0 ≤ ∫ (p : Space), l * (χ (update x i p) * (e p * T)) - e p * T * (e p * T)
    refine le_of_le_of_eq ?_ (((I1.mul (l * T)).sub (I2.mul (T ^ 2))).congr fun p => by ring).2.symm
    --> ⊢ 0 ≤ l * T * T - T ^ 2 * ms e
    linear_combination T ^ 2 * hl
  have b2 (i j) (ij : i ≠ j) (sij : s i ↔ s j) : 0 ≤ -1 * b i j := ((B i j).mul (-1)).slice i fun x => by
    --> i j : Fin N;  ij : i ≠ j;  sij : s i ↔ s j;  x : Fin N → Space
    --> ⊢ 0 ≤ ∫ (p : Space), -1 * (Pj e χ i (update x i p) * Pj e χ j (update x i p))
    obtain ⟨D, hD⟩ := c.bounded_above_of_compact_support t.cs
    --> D : ℝ;  hD : ∀ (x : Cf N), ‖χ x‖ ≤ D
    have sw := integral_integral_swap (f := fun p q => e p * e q * χ (update (update x i p) j q))
      ((h.int.mul_prod h.int).mul_bdd (c := D) (Continuous.aestronglyMeasurable (by fun_prop)) (.of_forall fun _ => hD _))
    --> sw : ∫ (x_1 : Space), ∫ (y : Space), e x_1 * e y * χ (update (update x i x_1) j y) ∂volume ∂volume = ∫ (y : Space), ∫ (x_1 : Space), e x_1 * e y * χ (update (update x i x_1) j y) ∂volume ∂volume
    have k (p q) : e p * e q * χ (update (update x i p) j q) = -(e q * e p * χ (update (update x i q) j p)) := by
      rw [← mul_neg, ← ha i j ij sij, mul_comm (e p)]; congr 2; funext l
      --> l0 : 0 < l✝;  hl : ms e ≤ l✝;  b1 : ∀ (i : Fin N), 0 ≤ l✝ * a i - b i i;  l : Fin N
      --> ⊢ update (update x i p) j q l = (update (update x i q) j p ∘ ⇑(Equiv.swap i j)) l
      simp only [comp, update_apply, Equiv.swap_apply_def]; /-> ⊢ (if l = j then q else if l = i then p else x l) = if (if l = i then j else if l = j then i else l) = j then p else if (if l = i then j else if l = j then i else l) = i then q else x (if l = i then j else if l = j then i else l) -/ grind
    conv_rhs at sw => enter [2, q, 2, p]; rw [k]
    --> sw : … = ∫ (q : Space), ∫ (p : Space), -(e q * e p * χ (update (update x i q) j p)) ∂volume ∂volume
    simp only [integral_neg, mul_assoc, integral_const_mul, self_eq_neg] at sw
    --> sw : ∫ (x_1 : Space), e x_1 * ∫ (a : Space), e a * χ (update (update x i x_1) j a) ∂volume ∂volume = 0
    simp only [Pj, update_self, update_idem, update_of_ne ij.symm]
    --> ⊢ 0 ≤ ∫ (p : Space), -1 * ((e p * ∫ (p : Space), e p * χ (update x i p)) * (e (x j) * ∫ (p_1 : Space), e p_1 * χ (update (update x i p) j p_1)))
    generalize ∫ p, e p * χ (update x i p) = T
    --> T : ℝ
    --> ⊢ 0 ≤ ∫ (p : Space), -1 * (e p * T * (e (x j) * ∫ (p_1 : Space), e p_1 * χ (update (update x i p) j p_1)))
    have := congrArg (-T * e (x j) * ·) sw
    --> this : -T * e (x j) * ∫ (x_1 : Space), e x_1 * ∫ (a : Space), e a * χ (update (update x i x_1) j a) ∂volume ∂volume = -T * e (x j) * 0
    simp only [mul_zero] at this
    --> this : -T * e (x j) * ∫ (x_1 : Space), e x_1 * ∫ (a : Space), e a * χ (update (update x i x_1) j a) ∂volume ∂volume = 0
    rw [← integral_const_mul] at this
    --> this : ∫ (a : Space), -T * e (x j) * (e a * ∫ (a_1 : Space), e a_1 * χ (update (update x i a) j a_1) ∂volume) ∂volume = 0
    exact this.ge.trans_eq (by congr 1; funext p; /-> p : Space  ⊢ -T * e (x j) * (e p * ∫ (a : Space), e a * χ (update (update x i p) j a) ∂volume) = … -/ ring)
  have cl (S : Finset (Fin N)) (hS : ∀ i ∈ S, ∀ j ∈ S, (s i ↔ s j)) : ∑ i ∈ S, a i ≤ l * ms χ := by
    have k1 := ((HI.sum S A).mul (2 * l)).le ((t.hms.mul (l ^ 2)).add (HI.sum S fun i => HI.sum S (B i))) fun x => by
      --> x : Cf N
      --> ⊢ 2 * l * ∑ i ∈ S, χ x * Pj e χ i x ≤ l ^ 2 * χ x ^ 2 + ∑ i ∈ S, ∑ i_1 ∈ S, Pj e χ i x * Pj e χ i_1 x
      rw [← Finset.sum_mul_sum, ← Finset.mul_sum]; /-> ⊢ 2 * l * (χ x * ∑ i ∈ S, Pj e χ i x) ≤ l ^ 2 * χ x ^ 2 + (∑ i ∈ S, Pj e χ i x) * ∑ j ∈ S, Pj e χ j x -/ linear_combination sq_nonneg (l * χ x - ∑ i ∈ S, Pj e χ i x)
    --> k1 : 2 * l * ∑ i ∈ S, a i ≤ l ^ 2 * ms χ + ∑ i ∈ S, ∑ i_1 ∈ S, b i i_1
    have k2 : ∑ i ∈ S, ∑ j ∈ S, b i j ≤ ∑ i ∈ S, l * a i := Finset.sum_le_sum fun i hi => by
      --> i : Fin N;  hi : i ∈ S  ⊢ ∑ j ∈ S, b i j ≤ l * a i
      rw [← Finset.add_sum_erase _ _ hi]
      --> ⊢ b i i + ∑ x ∈ S.erase i, b i x ≤ l * a i
      have : ∑ j ∈ S.erase i, b i j ≤ 0 := Finset.sum_nonpos fun j hj => by
        --> j : Fin N;  hj : j ∈ S.erase i  ⊢ b i j ≤ 0
        rw [Finset.mem_erase] at hj; /-> hj : j ≠ i ∧ j ∈ S -/ linarith [b2 i j hj.1.symm (hS i hi j hj.2)]
      linarith [b1 i]
    rw [← Finset.mul_sum] at k2
    --> k2 : ∑ i ∈ S, ∑ j ∈ S, b i j ≤ l * ∑ i ∈ S, a i
    exact le_of_mul_le_mul_left (by linear_combination k1 + k2) l0
  refine ⟨a, ?_, A⟩
  --> ⊢ ∑ i, a i ≤ 2 * l * ms χ
  rw [← Finset.sum_filter_add_sum_filter_not _ s]
  --> ⊢ ∑ x with s x, a x + ∑ x with ¬s x, a x ≤ 2 * l * ms χ
  linarith [cl (Finset.univ.filter s) (by simp; tauto), cl (Finset.univ.filter fun i => ¬ s i) (by simp; /-> ⊢ ∀ (i : Fin N), ¬s i → ∀ (j : Fin N), ¬s j → (s i ↔ s j) -/ tauto)]
def OneB (O : Space → ℝ → (Fin 3 → ℝ) → ℝ) (μ : ℝ) (m : ℕ) (e : ℕ → Space → ℝ) : Prop :=
  ∀ φ, Tst φ → 0 ≤ ∫ p, (O p (φ p) (fun k => dv (e3 k) φ p) - μ * φ p ^ 2 + ∑ k ∈ Finset.range m, φ p * (e k p * ∫ q, e k q * φ q))
lemma pauli {O μ m e} (H : OneB O μ m e) (h : ∀ k, BM (e k)) (hμ : 2 * ∑ k ∈ Finset.range m, ms (e k) < N * μ) (s : Fin N → Prop) :
    ∃ δ > 0, ∀ χ, Tst χ → Anti s χ → (∀ i, Integrable fun x : Cf N => O (x i) (χ x) fun k => dv (ee i k) χ x) →
    ∃ a, δ * ms χ ≤ a ∧ HI (fun x : Cf N => ∑ i, O (x i) (χ x) fun k => dv (ee i k) χ x) a := by
  obtain ⟨ε, e0, e1⟩ := exists_pos_mul_lt (sub_pos.2 hμ) (2 * m)
  --> ε : ℝ;  e0 : 0 < ε;  e1 : 2 * ↑m * ε < ↑N * μ - 2 * ∑ k ∈ Finset.range m, ms (e k)
  refine ⟨_, sub_pos.2 e1, fun χ t ha I => ⟨_, ?_, HI.sum _ fun i => (I i).hi⟩⟩
  --> χ : Cf N → ℝ;  t : Tst χ;  ha : Anti s χ
  --> I : ∀ (i : Fin N), Integrable (fun x => O (x i) (χ x) fun k => dv (ee i k) χ x) volume
  --> ⊢ (↑N * μ - 2 * ∑ k ∈ Finset.range m, ms (e k) - 2 * ↑m * ε) * ms χ ≤ ∑ i, ∫ (x : Cf N), …
  choose a a1 A using fun k => pauli1 (h k) (l := ms (e k) + ε) (by linarith [ms_nn (e k)]) (by linarith) t ha
  --> a : ℕ → Fin N → ℝ;  a1 : ∀ (k : ℕ), ∑ i, a k i ≤ 2 * (ms (e k) + ε) * ms χ
  --> A : ∀ (k : ℕ) (i : Fin N), HI (fun x => χ x * Pj (e k) χ i x) (a k i)
  have k1 := Finset.sum_nonneg fun i (_ : i ∈ Finset.univ) => (((I i).hi.sub (t.hms.mul μ)).add (HI.sum (Finset.range m) fun k => A k i)).slice i fun x => by
    --> i : Fin N;  x✝ : i ∈ Finset.univ;  x : Fin N → Space
    --> ⊢ 0 ≤ ∫ (p : Space), (O (update x i p i) (χ (update x i p)) fun k => dv (ee i k) χ (update x i p)) - μ * χ (update x i p) ^ 2 + ∑ i_1 ∈ Finset.range m, χ (update x i p) * Pj (e i_1) χ i (update x i p)
    simpa only [Pj, update_self, update_idem, dv_upd t] using H _ (t.upd x i)
  --> k1 : 0 ≤ ∑ i, ((∫ (x : Cf N), O (x i) (χ x) fun k => dv (ee i k) χ x) - μ * ms χ + ∑ i_1 ∈ Finset.range m, a i_1 i)
  have k2 := Finset.sum_le_sum fun k (_ : k ∈ Finset.range m) => a1 k
  --> k2 : ∑ i ∈ Finset.range m, ∑ i_1, a i i_1 ≤ ∑ i ∈ Finset.range m, 2 * (ms (e i) + ε) * ms χ
  rw [Finset.sum_comm] at k2
  --> k2 : ∑ y, ∑ x ∈ Finset.range m, a x y ≤ ∑ i ∈ Finset.range m, 2 * (ms (e i) + ε) * ms χ
  simp only [Finset.sum_add_distrib, Finset.sum_sub_distrib, ← Finset.sum_mul, ← Finset.mul_sum, Finset.sum_const, Finset.card_univ, Finset.card_range, Fintype.card_fin, nsmul_eq_mul] at k1 k2
  --> k1 : 0 ≤ (∑ x, ∫ (x_1 : Cf N), O (x_1 x) (χ x_1) fun k => dv (ee x k) χ x_1) - ↑N * μ * ms χ + ∑ x, ∑ i ∈ Finset.range m, a i x
  --> k2 : ∑ y, ∑ x ∈ Finset.range m, a x y ≤ 2 * (∑ x ∈ Finset.range m, ms (e x) + ↑m * ε) * ms χ
  linear_combination k1 + k2
end pauli
end PartB1

section PartB2
section means
open Real
def mn (f : ℝ → ℝ) : ℝ := (∫ x in (-1)..1, f x) / 2
@[fun_prop] lemma cont_mn {X : Type} [TopologicalSpace X] {f : X → ℝ → ℝ} (h : Continuous fun p : X × ℝ => f p.1 p.2) : Continuous fun x => mn (f x) :=
  (intervalIntegral.continuous_parametric_intervalIntegral_of_continuous' h _ _).div_const _
structure MN (f : ℝ → ℝ) (a : ℝ) : Prop where
  c : Continuous f
  eq : mn f = a
section
variable {f g : ℝ → ℝ} {a b : ℝ}
lemma MN.of (f : ℝ → ℝ) (h : Continuous f := by fun_prop) : MN f (mn f) := ⟨h, rfl⟩
lemma MN.add (h : MN f a) (k : MN g b) : MN (fun x => f x + g x) (a + b) := ⟨h.1.add k.1, by
  --> ⊢ (mn fun x => f x + g x) = a + b
  rw [← h.2, ← k.2, mn, intervalIntegral.integral_add (h.1.intervalIntegrable _ _) (k.1.intervalIntegrable _ _), add_div]; /-> ⊢ (∫ (x : ℝ) in -1..1, f x) / 2 + (∫ (x : ℝ) in -1..1, g x) / 2 = mn f + mn g -/ rfl⟩
lemma MN.sub (h : MN f a) (k : MN g b) : MN (fun x => f x - g x) (a - b) := ⟨h.1.sub k.1, by
  --> ⊢ (mn fun x => f x - g x) = a - b
  rw [← h.2, ← k.2, mn, intervalIntegral.integral_sub (h.1.intervalIntegrable _ _) (k.1.intervalIntegrable _ _), sub_div]; /-> ⊢ (∫ (x : ℝ) in -1..1, f x) / 2 - (∫ (x : ℝ) in -1..1, g x) / 2 = mn f - mn g -/ rfl⟩
lemma mn_mul (c : ℝ) (f : ℝ → ℝ) : mn (fun x => c * f x) = c * mn f := by simp [mn, mul_div_assoc]
@[simp] lemma mn_const (c : ℝ) : mn (fun _ => c) = c := by norm_num [mn]
lemma MN.mul (h : MN f a) (c : ℝ) : MN (fun x => c * f x) (c * a) := ⟨continuous_const.mul h.1, by rw [mn_mul, h.2]⟩
lemma MN.const (c : ℝ) : MN (fun _ => c) c := ⟨continuous_const, mn_const c⟩
lemma MN.sum {ι : Type} (s : Finset ι) {f : ι → ℝ → ℝ} {a : ι → ℝ} (h : ∀ i ∈ s, MN (f i) (a i)) : MN (fun x => ∑ i ∈ s, f i x) (∑ i ∈ s, a i) := …  -- left out, as it's much like another proof
lemma MN.le (h : MN f a) (k : MN g b) (H : ∀ x, |x| ≤ 1 → f x ≤ g x) : a ≤ b := by
  rw [← h.2, ← k.2]
  --> ⊢ mn f ≤ mn g
  exact div_le_div_of_nonneg_right (intervalIntegral.integral_mono_on (by norm_num) (h.1.intervalIntegrable _ _) (k.1.intervalIntegrable _ _) fun x hx => H x (abs_le.2 hx)) (by norm_num)
lemma MN.ftc (h : ∀ x, HasDerivAt f (g x) x) (c : Continuous g := by fun_prop) : MN g ((f 1 - f (-1)) / 2) :=
  ⟨c, by rw [mn, intervalIntegral.integral_eq_sub_of_hasDerivAt (fun x _ => h x) (c.intervalIntegrable _ _)]⟩
lemma MN.x1 : MN (fun x => x) 0 := ⟨by fun_prop, by norm_num [mn]⟩
lemma MN.x2 : MN (fun x => x ^ 2) (1/3) := ⟨by fun_prop, by norm_num [mn]⟩
lemma MN.congr (h : MN f a) (H : ∀ x, f x = g x) : MN g a := by rwa [← funext H]
lemma MN.var (h : MN f a) (c : ℝ) : MN (fun x => (f x - c) ^ 2) (mn (fun x => (f x - a) ^ 2) + (a - c) ^ 2) := by
  have := h.1
  --> this : Continuous f
  convert ((MN.of fun x => (f x - a) ^ 2).add (.const ((a - c) ^ 2))).add ((h.sub (.const a)).mul (2 * (a - c))) using 1
  --> ⊢ (fun x => (f x - c) ^ 2) = fun x => (f x - a) ^ 2 + (a - c) ^ 2 + 2 * (a - c) * (f x - a)
  · funext x; /-> x : ℝ  ⊢ (f x - c) ^ 2 = (f x - a) ^ 2 + (a - c) ^ 2 + 2 * (a - c) * (f x - a) -/ ring
  --> ⊢ (mn fun x => (f x - a) ^ 2) + (a - c) ^ 2 = (mn fun x => (f x - a) ^ 2) + (a - c) ^ 2 + 2 * (a - c) * (a - a)
  · ring
lemma MN.jen (h : MN f a) : a ^ 2 ≤ mn fun x => f x ^ 2 := by
  have := h.1
  --> this : Continuous f
  linarith [(h.mul (2 * a)).le ((MN.of fun x => f x ^ 2).add (.const (a ^ 2))) fun x _ => by linarith [sq_nonneg (f x - a)]]
lemma poin1 (h : ∀ x, HasDerivAt f (g x) x) (c : Continuous g) : mn (fun x => (f x - mn f) ^ 2) ≤ 1/2 * mn fun x => g x ^ 2 := by
  have cf : Continuous f := continuous_iff_continuousAt.2 fun x => (h x).continuousAt
  obtain ⟨G, G0, hG⟩ : ∃ G : ℝ → ℝ, G 0 = 0 ∧ ∀ x, HasDerivAt G (g x ^ 2) x :=
    ⟨fun x => ∫ t in 0..x, g t ^ 2, by simp, fun x => ((c.pow 2).integral_hasStrictDerivAt 0 x).hasDerivAt⟩
  have cG : Continuous G := continuous_iff_continuousAt.2 fun x => (hG x).continuousAt
  have k (x) : (f x - f 0) ^ 2 ≤ x * G x := by
    by_cases hx : x = 0
    --> hx : x = 0
    · simp [hx]
    --> hx : ¬x = 0
    obtain ⟨k, hk⟩ : ∃ k, f x = f 0 + k * x := ⟨(f x - f 0) / x, by field_simp; /-> ⊢ f x = f 0 + (f x - f 0) -/ ring⟩
    have m : Monotone fun t => G t - 2 * k * f t + k ^ 2 * t := monotone_of_hasDerivAt_nonneg
      (fun t => ((hG t).sub ((h t).const_mul _)).add ((hasDerivAt_id t).const_mul _)) fun t => by simp only [Pi.zero_apply]; /-> t : ℝ  ⊢ 0 ≤ g t ^ 2 - 2 * k * g t + k ^ 2 * 1 -/ linarith [sq_nonneg (g t - k)]
    rcases le_total x 0 with a | a <;> have b := m a <;> simp only [hk, G0] at b ⊢ <;> linarith [mul_nonneg (sub_nonneg.2 a) (sub_nonneg.2 b)]
  have I := MN.ftc (f := fun x => (x ^ 2 - 1) * G x) (g := fun x => 2 * x * G x + (x ^ 2 - 1) * g x ^ 2) fun x => by
    --> x : ℝ  ⊢ HasDerivAt (fun x => (x ^ 2 - 1) * G x) (2 * x * G x + (x ^ 2 - 1) * g x ^ 2) x
    simpa using ((hasDerivAt_pow 2 x).sub_const 1).fun_mul (hG x)
  --> I : MN (fun x => 2 * x * G x + (x ^ 2 - 1) * g x ^ 2) (((1 ^ 2 - 1) * G 1 - ((-1) ^ 2 - 1) * G (-1)) / 2)
  have := (((MN.of f).var (f 0)).mul 2).le (I.add (.of fun x => g x ^ 2)) fun x _ => by linarith [k x, sq_nonneg (x * g x)]
  --> this : 2 * ((mn fun x => (f x - mn f) ^ 2) + (mn f - f 0) ^ 2) ≤ ((1 ^ 2 - 1) * G 1 - ((-1) ^ 2 - 1) * G (-1)) / 2 + mn fun x => g x ^ 2
  linarith [sq_nonneg (mn f - f 0)]
lemma wirt (h : ∀ x, HasDerivAt f (π * g x) x) (c : Continuous g) (p : f 1 = f (-1)) (m : mn f = 0) : mn (fun x => f x ^ 2) ≤ mn fun x => g x ^ 2 := by
  have cf : Continuous f := continuous_iff_continuousAt.2 fun x => (h x).continuousAt
  have ab : (-1:ℝ) < 1 := by norm_num
  have k (f : ℝ → ℝ) (c : Continuous f) : HasSum (fun i => ‖fourierCoeffOn ab (fun x => (f x : ℂ)) i‖ ^ 2) (mn fun x => f x ^ 2) := by
    convert hasSum_sq_fourierCoeffOn ab (f := fun x => (f x : ℂ)) ((memLp_two_iff_integrable_sq_norm (Continuous.aestronglyMeasurable (by fun_prop))).2
      (Continuous.integrableOn_Ioc (by fun_prop))) using 1
    --> ⊢ (mn fun x => f x ^ 2) = (1 - -1)⁻¹ • ∫ (x : ℝ) in -1..1, ‖↑(f x)‖ ^ 2
    simp [mn]; /-> ⊢ (∫ (x : ℝ) in -1..1, f x ^ 2) / 2 = (1 + 1)⁻¹ * ∫ (x : ℝ) in -1..1, f x ^ 2 -/ ring
  refine hasSum_le (fun n => pow_le_pow_left₀ (norm_nonneg _) ?_ 2) (k f cf) (k g c)
  --> n : ℤ  ⊢ ‖fourierCoeffOn ab (fun x => ↑(f x)) n‖ ≤ ‖fourierCoeffOn ab (fun x => ↑(g x)) n‖
  by_cases hn : n = 0
  --> hn : n = 0
  · simp [mn] at m
    --> m : ∫ (x : ℝ) in -1..1, f x = 0
    rw [fourierCoeffOn_eq_integral]; /-> ⊢ ‖(1 / (1 - -1)) • ∫ (x : ℝ) in -1..1, (fourier (-n)) ↑x • ↑(f x)‖ ≤ ‖fourierCoeffOn ab (fun x => ↑(g x)) n‖ -/ simp [hn, intervalIntegral.integral_ofReal, m]
  --> hn : ¬n = 0
  rw [fourierCoeffOn_of_hasDerivAt ab hn (fun x _ => (h x).ofReal_comp) (Continuous.intervalIntegrable (by fun_prop) _ _)]
  --> ⊢ ‖1 / (-2 * ↑π * Complex.I * ↑n) * ((fourier (-n)) ↑(-1) * (↑(f 1) - ↑(f (-1))) - (↑1 - ↑(-1)) * fourierCoeffOn ab (fun x => ↑(π * g x)) n)‖ ≤ …
  simp only [p, sub_self, mul_zero, zero_sub, Complex.ofReal_mul, fourierCoeffOn.const_mul, norm_mul, norm_neg, norm_div]
  --> ⊢ ‖1‖ / (‖2‖ * ‖↑π‖ * ‖Complex.I‖ * ‖↑n‖) * (‖↑1 - ↑(-1)‖ * (‖↑π‖ * …)) ≤ ‖fourierCoeffOn ab (fun x => ↑(g x)) n‖
  have : (1:ℝ) ≤ |(n:ℝ)| := by exact_mod_cast Int.one_le_abs hn
  have p : 0 < |π| := by positivity
  have := norm_nonneg (fourierCoeffOn ab (fun x => (g x : ℂ)) n)
  --> this : 0 ≤ ‖fourierCoeffOn ab (fun x => ↑(g x)) n‖
  generalize ‖fourierCoeffOn ab (fun x => (g x : ℂ)) n‖ = A at *
  --> A : ℝ;  this : 0 ≤ A  ⊢ ‖1‖ / (‖2‖ * ‖↑π‖ * ‖Complex.I‖ * ‖↑n‖) * (‖↑1 - ↑(-1)‖ * (‖↑π‖ * A)) ≤ A
  norm_num; field_simp; /-> ⊢ A ≤ |↑n| * A -/ nlinarith
end
def av (f : ℝ → ℝ → ℝ) : ℝ := mn fun x => mn fun y => f x y
structure AV (f : ℝ → ℝ → ℝ) (a : ℝ) : Prop where
  c : Continuous fun p : ℝ × ℝ => f p.1 p.2
  eq : av f = a
variable {f g : ℝ → ℝ → ℝ} {a b : ℝ}
lemma ii_swap (h : Continuous fun p : ℝ × ℝ => f p.1 p.2) (a b c d) : ∫ x in a..b, ∫ y in c..d, f x y = ∫ y in c..d, ∫ x in a..b, f x y :=
  intervalIntegral_intervalIntegral_swap ((h.continuousOn.integrableOn_compact (isCompact_uIcc.prod isCompact_uIcc)).mono_set
    (Set.prod_mono Set.uIoc_subset_uIcc Set.uIoc_subset_uIcc))
lemma AV.of (f : ℝ → ℝ → ℝ) (h : Continuous fun p : ℝ × ℝ => f p.1 p.2 := by fun_prop) : AV f (av f) := ⟨h, rfl⟩
lemma AV.swap (h : AV f a) : AV (fun x y => f y x) a := ⟨h.1.comp continuous_swap, by
  --> ⊢ (av fun x y => f y x) = a
  rw [← h.2]; /-> ⊢ (av fun x y => f y x) = av f -/ simp only [av, mn, intervalIntegral.integral_div, ii_swap h.1]⟩
lemma AV.inn (h : AV f a) (x) : MN (fun y => f x y) (mn fun y => f x y) := ⟨h.1.comp (Continuous.prodMk_right x), rfl⟩
lemma AV.out (h : AV f a) : MN (fun x => mn fun y => f x y) a := ⟨cont_mn h.1, h.2⟩
lemma AV.mk' {m : ℝ → ℝ} (c : Continuous fun p : ℝ × ℝ => f p.1 p.2) (h : ∀ x, MN (fun y => f x y) (m x)) (k : MN m a) : AV f a :=
  ⟨c, by rw [← k.2, av]; congr 1; funext x; /-> x : ℝ  ⊢ (mn fun y => f x y) = m x -/ exact (h x).2⟩
lemma AV.add (h : AV f a) (k : AV g b) : AV (fun x y => f x y + g x y) (a + b) := .mk' (h.1.add k.1) (fun x => (h.inn x).add (k.inn x)) (h.out.add k.out)
lemma AV.sub (h : AV f a) (k : AV g b) : AV (fun x y => f x y - g x y) (a - b) := .mk' (h.1.sub k.1) (fun x => (h.inn x).sub (k.inn x)) (h.out.sub k.out)
lemma AV.mul (h : AV f a) (c : ℝ) : AV (fun x y => c * f x y) (c * a) := .mk' (continuous_const.mul h.1) (fun x => (h.inn x).mul c) (h.out.mul c)
lemma MN.av {f : ℝ → ℝ} (h : MN f a) : AV (fun x _ => f x) a := .mk' (h.1.comp continuous_fst) (fun _ => .const _) h
lemma AV.const (c : ℝ) : AV (fun _ _ => c) c := (MN.const c).av
lemma AV.sum {ι : Type} (s : Finset ι) {f : ι → ℝ → ℝ → ℝ} {a : ι → ℝ} (h : ∀ i, AV (f i) (a i)) : AV (fun x y => ∑ i ∈ s, f i x y) (∑ i ∈ s, a i) :=
  .mk' (continuous_finset_sum _ fun i _ => (h i).1) (fun x => .sum s fun i _ => (h i).inn x) (.sum s fun i _ => (h i).out)
lemma AV.le (h : AV f a) (k : AV g b) (H : ∀ x y, |x| ≤ 1 → |y| ≤ 1 → f x y ≤ g x y) : a ≤ b :=
  h.out.le k.out fun x hx => (h.inn x).le (k.inn x) fun y => H x y hx
lemma mn_der (cf : Continuous fun p : ℝ × ℝ => f p.1 p.2) (c : Continuous fun p : ℝ × ℝ => g p.1 p.2)
    (h : ∀ t x, HasDerivAt (fun t => f t x) (g t x) t) (t) : HasDerivAt (fun t => mn fun x => f t x) (mn fun x => g t x) t := by
  refine (((cont_mn c).integral_hasStrictDerivAt 0 t).hasDerivAt.add_const (mn fun x => f 0 x)).congr_of_eventuallyEq (.of_forall fun t => ?_)
  --> ⊢ (fun t => mn fun x => f t x) t = (fun x => (∫ (x : ℝ) in 0..x, mn (g x)) + mn fun x => f 0 x) t
  refine eq_add_of_sub_eq ((((AV.of f cf).inn t).sub ((AV.of f cf).inn 0)).2.symm.trans ?_)
  --> ⊢ (mn fun x => f t x - f 0 x) = ∫ (x : ℝ) in 0..t, mn (g x)
  simp only [mn, intervalIntegral.integral_div, ii_swap c]; congr 2; funext x
  --> x : ℝ  ⊢ f t x - f 0 x = ∫ (x_1 : ℝ) in 0..t, g x_1 x
  exact (intervalIntegral.integral_eq_sub_of_hasDerivAt (fun t _ => h t x) (((AV.of g c).swap.inn x).1.intervalIntegrable _ _)).symm
lemma AV.der {h : ℝ} (A : AV f a) (B : AV g b) (d : ∀ x y, HasDerivAt (fun y => f x y) (h * g x y) y) :
    h * b = 1/2 * (mn (fun x => f x 1) - mn fun x => f x (-1)) ∧ a + h * av (fun x y => y * g x y) = 1/2 * (mn (fun x => f x 1) + mn fun x => f x (-1)) := by
  have C := A.add ((AV.of (fun x y => y * g x y) (continuous_snd.mul B.1)).mul h)
  --> C : AV (fun x y => f x y + h * (y * g x y)) (a + h * av fun x y => y * g x y)
  refine ⟨(B.mul h).2.symm.trans ((((A.swap.inn 1).sub (A.swap.inn (-1))).mul _).congr fun x => ?_).2,
    C.2.symm.trans ((((A.swap.inn 1).add (A.swap.inn (-1))).mul _).congr fun x => ?_).2⟩
  --> x : ℝ  ⊢ 1 / 2 * (f x 1 - f x (-1)) = mn fun y => (fun x y => h * g x y) x y
  · rw [(MN.ftc (d x) ((B.mul h).inn x).1).2]; /-> ⊢ 1 / 2 * (f x 1 - f x (-1)) = (f x 1 - f x (-1)) / 2 -/ ring
  --> x : ℝ  ⊢ 1 / 2 * (f x 1 + f x (-1)) = mn fun y => (fun x y => f x y + h * (y * g x y)) x y
  · rw [(MN.ftc (fun y => ((hasDerivAt_id' y).fun_mul (d x y)).congr_deriv (by ring)) (C.inn x).1).2]; /-> ⊢ 1 / 2 * (f x 1 + f x (-1)) = (1 * f x 1 - -1 * f x (-1)) / 2 -/ ring
lemma AV.jen (B : AV g b) (C : AV (fun x y => (g x y - b) ^ 2) a) : 3 * av (fun x y => y * g x y) ^ 2 ≤ a := by
  have D := AV.of (fun x y => y * g x y) (continuous_snd.mul B.1)
  --> D : AV (fun x y => y * g x y) (av fun x y => y * g x y)
  generalize av _ = d at D ⊢
  --> d : ℝ;  D : AV (fun x y => y * g x y) d  ⊢ 3 * d ^ 2 ≤ a
  linarith [((D.sub (MN.x1.av.swap.mul b)).mul (6 * d)).le (C.add (MN.x2.av.swap.mul (9 * d ^ 2))) fun x y _ _ => by linarith [sq_nonneg (g x y - b - 3 * d * y)]]
def Qd (n : ℕ) (M : ℕ → ℕ → ℝ) (x : ℕ → ℝ) : ℝ := ∑ i ∈ Finset.range n, ∑ j ∈ Finset.range n, x i * M i j * x j
def Qa (M : ℕ → ℕ → ℕ → ℝ) (x y : ℝ) (v : ℕ → ℝ) : ℝ := Qd 4 (M 0) v + x * Qd 4 (M 1) v + y * Qd 4 (M 2) v
def dof (u : ℝ → ℝ → ℝ) : ℕ → ℝ | 0 => mn fun y => u (-1) y | 1 => mn fun x => u x (-1) | 2 => mn fun x => u x 1 | 3 => av u | _ => mn fun y => u 1 y
structure CellOK (M : ℕ → ℕ → ℕ → ℝ) (K : ℕ → ℕ → ℝ) (ac h k : ℝ) (N : ℕ → ℕ → ℝ) (τ m1 m2 : ℝ) : Prop where
  nn : 0 ≤ τ ∧ 0 ≤ m1 ∧ 0 ≤ m2 ∧ 0 ≤ ac
  pt : ∀ x y, |x| ≤ 1 → |y| ≤ 1 → ∀ a t : ℕ → ℝ, Qd 3 N a + ac * a 3 ^ 2 + τ * (h ^ 2 / 2 * (t 1 ^ 2 + a 1 ^ 2) + k ^ 2 / 2 * (t 2 ^ 2 + a 2 ^ 2) - t 0 ^ 2) + m1 * t 1 ^ 2 + m2 * t 2 ^ 2 +
    Qd 4 (M 1) a * x + Qd 4 (M 2) a * y + ∑ i ∈ Finset.range 4, (∑ j ∈ Finset.range 4, (M 0 i j + M 0 j i) * a j) * t i ≤ Qa M x y fun i => a i + t i
  eq : ∀ (X a : ℕ → ℝ) (d e : ℝ), a 0 = X 3 → h * a 1 = 1/2 * (X 4 - X 0) ∧ X 3 + h * d = 1/2 * (X 4 + X 0) →
    k * a 2 = 1/2 * (X 2 - X 1) ∧ X 3 + k * e = 1/2 * (X 2 + X 1) → Qd 5 K X = Qd 3 N a + 3 * m1 * d ^ 2 + 3 * m2 * e ^ 2
lemma CellOK.use {M K ac h k N τ m1 m2} (H : CellOK M K ac h k N τ m1 m2) (u : ℕ → ℝ → ℝ → ℝ) (c : ∀ a, Continuous fun p : ℝ × ℝ => u a p.1 p.2)
    (d1 : ∀ x y, HasDerivAt (fun x => u 0 x y) (h * u 1 x y) x) (d2 : ∀ x y, HasDerivAt (fun y => u 0 x y) (k * u 2 x y) y) :
    Qd 5 K (dof (u 0)) + ac * av (u 3) ^ 2 ≤ av fun x y => Qa M x y fun a => u a x y := by
  have A (a) := AV.of (u a) (c a)
  --> A : ∀ (a : ℕ), AV (u a) (av (u a))
  have S (a) := AV.of (fun x y => u a x y ^ 2) ((c a).pow 2)
  --> S : ∀ (a : ℕ), AV (fun x y => u a x y ^ 2) (av fun x y => u a x y ^ 2)
  choose v V using fun a => (⟨_, .of _ (((c a).sub continuous_const).pow 2)⟩ : ∃ v, AV (fun x y => (u a x y - av (u a)) ^ 2) v)
  --> v : ℕ → ℝ;  V : ∀ (a : ℕ), AV (fun x y => (u a x y - av (u a)) ^ 2) (v a)
  have s (a) := (S a).le ((V a).add (((A a).mul (2 * av (u a))).sub (.const (av (u a) ^ 2)))) fun x y _ _ => by linarith
  --> s : ∀ (a : ℕ), (av fun x y => u a x y ^ 2) ≤ v a + (2 * av (u a) * av (u a) - av (u a) ^ 2)
  have p1 := poin1 (mn_der (c 0) ((A 1).mul h).1 d1) ((A 1).mul h).out.1
  --> p1 : (mn fun x => ((mn fun x_1 => u 0 x x_1) - mn fun t => mn fun x => u 0 t x) ^ 2) ≤ 1 / 2 * mn fun x => (mn fun x_1 => h * u 1 x x_1) ^ 2
  have p2 := (MN.of (fun x => (mn fun y => h * u 1 x y) ^ 2) (((A 1).mul h).out.1.pow 2)).le ((S 1).out.mul (h ^ 2)) fun x _ => by
    --> x : ℝ;  x✝ : |x| ≤ 1  ⊢ (mn fun y => h * u 1 x y) ^ 2 ≤ h ^ 2 * mn fun y => u 1 x y ^ 2
    rw [mn_mul]; /-> ⊢ (h * mn (u 1 x)) ^ 2 ≤ h ^ 2 * mn fun y => u 1 x y ^ 2 -/ linear_combination h ^ 2 * ((A 1).inn x).jen
  --> p2 : (mn fun x => (mn fun y => h * u 1 x y) ^ 2) ≤ h ^ 2 * av fun x y => u 1 x y ^ 2
  have p3 := (V 0).out.le ((MN.of (fun x => ((mn fun y => u 0 x y) - av (u 0)) ^ 2) (((A 0).out.1.sub continuous_const).pow 2)).add ((S 2).out.mul (k ^ 2 / 2))) fun x _ => by
    --> x : ℝ;  x✝ : |x| ≤ 1
    --> ⊢ (mn fun y => (u 0 x y - av (u 0)) ^ 2) ≤ ((mn fun y => u 0 x y) - av (u 0)) ^ 2 + k ^ 2 / 2 * mn fun y => u 2 x y ^ 2
    have := poin1 (d2 x) (((A 2).mul k).inn x).1
    --> this : (mn fun x_1 => (u 0 x x_1 - mn fun y => u 0 x y) ^ 2) ≤ 1 / 2 * mn fun x_1 => (k * u 2 x x_1) ^ 2
    simp only [mul_pow, mn_mul] at this
    --> this : (mn fun x_1 => (u 0 x x_1 - mn fun y => u 0 x y) ^ 2) ≤ 1 / 2 * (k ^ 2 * mn fun x_1 => u 2 x x_1 ^ 2)
    rw [(((A 0).inn x).var _).2]; /-> ⊢ (mn fun x_1 => (u 0 x x_1 - mn fun y => u 0 x y) ^ 2) + … ≤ ((mn fun y => u 0 x y) - av (u 0)) ^ 2 + k ^ 2 / 2 * mn fun y => u 2 x y ^ 2 -/ linarith
  --> p3 : v 0 ≤ (mn fun x => ((mn fun y => u 0 x y) - av (u 0)) ^ 2) + k ^ 2 / 2 * av fun x y => u 2 x y ^ 2
  change mn (fun x => (_ - av (u 0)) ^ 2) ≤ _ at p1
  --> p1 : (mn fun x => ((mn fun x_1 => u 0 x x_1) - av (u 0)) ^ 2) ≤ …
  have I := (((((((AV.const (Qd 3 N (fun a => av (u a)) + ac * av (u 3) ^ 2)).add ((((((V 1).add (.const (av (u 1) ^ 2))).mul (h ^ 2 / 2)).add
    (((V 2).add (.const (av (u 2) ^ 2))).mul (k ^ 2 / 2))).sub (V 0)).mul τ)).add ((V 1).mul m1)).add ((V 2).mul m2)).add
    (MN.x1.av.mul (Qd 4 (M 1) fun a => av (u a)))).add (MN.x1.av.swap.mul (Qd 4 (M 2) fun a => av (u a)))).add
    (AV.sum (Finset.range 4) fun i => ((A i).sub (.const (av (u i)))).mul (∑ j ∈ Finset.range 4, (M 0 i j + M 0 j i) * av (u j)))).le
    (.of (fun x y => Qa M x y fun a => u a x y) (by
      --> ⊢ Continuous fun p => Qa M p.1 p.2 fun a => u a p.1 p.2
      have q (l) : Continuous fun p : ℝ × ℝ => Qd 4 (M l) fun a => u a p.1 p.2 :=
        continuous_finset_sum _ fun i _ => continuous_finset_sum _ fun j _ => ((c i).mul continuous_const).mul (c j)
      exact ((q 0).add (continuous_fst.mul (q 1))).add (continuous_snd.mul (q 2)))) fun x y hx hy => by
    --> x y : ℝ;  hx : |x| ≤ 1;  hy : |y| ≤ 1  ⊢ (long)
    simpa only [add_sub_cancel] using H.pt x y hx hy (fun a => av (u a)) fun a => u a x y - av (u a)
  --> I : (Qd 3 N fun a => av (u a)) + ac * av (u 3) ^ 2 + τ * (h ^ 2 / 2 * (v 1 + av (u 1) ^ 2) + k ^ 2 / 2 * (v 2 + av (u 2) ^ 2) - v 0) + m1 * v 1 + m2 * v 2 + (Qd 4 (M 1) fun a => av (u a)) * 0 + (Qd 4 (M 2) fun a => av (u a)) * 0 + ∑ i ∈ Finset.range 4, (∑ j ∈ Finset.range 4, (M 0 i j + M 0 j i) * av (u j)) * (av (u i) - av (u i)) ≤ av fun x y => Qa M x y fun a => u a x y
  rw [H.eq (dof (u 0)) (fun a => av (u a)) _ _ rfl ((A 0).swap.der (A 1).swap fun x y => d1 y x) ((A 0).der (A 2) d2)]
  --> ⊢ (Qd 3 N fun a => av (u a)) + 3 * m1 * (av fun x y => y * u 1 y x) ^ 2 + 3 * m2 * (av fun x y => y * u 2 x y) ^ 2 + ac * av (u 3) ^ 2 ≤ …
  obtain ⟨n1, n2, n3, -⟩ := H.nn
  --> n1 : 0 ≤ τ;  n2 : 0 ≤ m1;  n3 : 0 ≤ m2
  simp only [sub_self, mul_zero, Finset.sum_const_zero] at I
  --> I : … + 0 + 0 + 0 ≤ …
  linear_combination I + τ * (p1 + 1/2 * p2 + p3 + h ^ 2 / 2 * s 1 + k ^ 2 / 2 * s 2) + m1 * (A 1).swap.jen (V 1).swap + m2 * (A 2).jen (V 2)
lemma cont_dof {u : ℝ → ℝ → ℝ → ℝ} (c : Continuous fun p : ℝ × ℝ × ℝ => u p.1 p.2.1 p.2.2) (a) : Continuous fun t => dof (u t) a := by
  obtain ⟨U, hU, rfl⟩ : ∃ U : ℝ × ℝ × ℝ → ℝ, Continuous U ∧ u = fun t x y => U (t, x, y) := ⟨_, c, rfl⟩
  --> ⊢ Continuous fun t => dof ((fun t x y => U (t, x, y)) t) a
  unfold dof av; /-> ⊢ Continuous fun t => match a with | 0 => mn fun y => (fun t x y => U (t, x, y)) t (-1) y | 1 => mn fun x => (fun t x y => U (t, x, y)) t x (-1) | 2 => mn fun x => (fun t x y => U (t, x, y)) t x 1 | 3 => mn fun x => mn fun y => (fun t x y => U (t, x, y)) t x y | x => mn fun y => (fun t x y => U (t, x, y)) t 1 y -/ split <;> fun_prop
lemma CellOK.use3 {M K ac h k N τ m1 m2} (H : CellOK M K ac h k N τ m1 m2) (u : ℕ → ℝ × ℝ × ℝ → ℝ) (c : ∀ a, Continuous (u a))
    (d1 : ∀ t x y, HasDerivAt (fun x => u 0 (t, x, y)) (h * u 1 (t, x, y)) x) (d2 : ∀ t x y, HasDerivAt (fun y => u 0 (t, x, y)) (k * u 2 (t, x, y)) y)
    (d3 : ∀ t x y, HasDerivAt (fun t => u 0 (t, x, y)) (π * u 3 (t, x, y)) t) (p : ∀ x y, u 0 (1, x, y) = u 0 (-1, x, y))
    (X : ℝ → ℕ → ℝ) (hX : X = fun t => dof fun x y => u 0 (t, x, y)) :
    ∃ v, MN (fun t => Qd 5 K (fun a => X t a - mn (X · a)) + ac * (X t 3 - mn (X · 3)) ^ 2) v ∧
    Qd 5 K (fun a => mn (X · a)) + v ≤ mn fun t => av fun x y => Qa M x y fun a => u a (t, x, y) := by
  have A (a) := MN.of (X · a) (hX ▸ cont_dof (c 0) a)
  --> A : ∀ (a : ℕ), MN (fun x => X x a) (mn fun x => X x a)
  have B (a) := (A a).sub (.const (mn (X · a)))
  --> B : ∀ (a : ℕ), MN (fun x => X x a - mn fun x => X x a) ((mn fun x => X x a) - mn fun x => X x a)
  have C := MN.of (fun t => Qd 5 K fun a => X t a - mn (X · a))
    (continuous_finset_sum _ fun i _ => continuous_finset_sum _ fun j _ => ((B i).1.mul continuous_const).mul (B j).1)
  --> C : MN (fun t => Qd 5 K fun a => X t a - mn fun x => X x a) (mn fun t => Qd 5 K fun a => X t a - mn fun x => X x a)
  have c3 : Continuous fun t => av fun x y => u 3 (t, x, y) := by unfold av; /-> ⊢ Continuous fun t => mn fun x => mn fun y => (fun x y => u 3 (t, x, y)) x y -/ fun_prop
  refine ⟨_, C.add ((MN.of (fun t => (X t 3 - mn (X · 3)) ^ 2) ((B 3).1.pow 2)).mul ac), ?_⟩
  --> ⊢ (Qd 5 K fun a => mn fun x => X x a) + ((mn fun t => Qd 5 K fun a => X t a - mn fun x => X x a) + ac * mn fun t => (X t 3 - mn fun x => X x 3) ^ 2) ≤ …
  have w := wirt (f := fun t => X t 3 - mn (X · 3)) (fun t => .sub_const _ (by
    --> t : ℝ  ⊢ HasDerivAt (fun t => X t 3) (π * av fun x y => u 3 (t, x, y)) t
    simp only [hX, dof, av, ← mn_mul]
    --> ⊢ HasDerivAt (fun t => mn fun x => mn fun y => u 0 (t, x, y)) (mn fun x => mn fun x_1 => π * u 3 (t, x, x_1)) t
    exact mn_der (f := fun t x => mn fun y => u 0 (t, x, y)) (g := fun t x => mn fun y => π * u 3 (t, x, y)) (by fun_prop) (by fun_prop)
      (fun t x => mn_der (f := fun t y => u 0 (t, x, y)) (g := fun t y => π * u 3 (t, x, y)) (by fun_prop) (by fun_prop) (fun t => d3 t x) t) t)) c3
    (by simp only [hX, p]) ((B 3).2.trans (sub_self _))
  --> w : (mn fun x => (X x 3 - mn fun x => X x 3) ^ 2) ≤ mn fun x => (av fun x_1 y => u 3 (x, x_1, y)) ^ 2
  have I := (((C.add ((MN.of (fun t => (av fun x y => u 3 (t, x, y)) ^ 2) (c3.pow 2)).mul ac)).add (.const (Qd 5 K fun a => mn (X · a)))).add
    (MN.sum (Finset.range 5) fun i _ => (B i).mul (∑ j ∈ Finset.range 5, (K i j + K j i) * mn (X · j)))).le
    (.of (fun t => av fun x y => Qa M x y fun a => u a (t, x, y)) (by unfold av Qa Qd; fun_prop)) fun t _ => by
    --> t : ℝ;  x✝ : |t| ≤ 1
    --> ⊢ ((Qd 5 K fun a => X t a - mn fun x => X x a) + ac * (av fun x y => u 3 (t, x, y)) ^ 2 + Qd 5 K fun a => mn fun x => X x a) + ∑ i ∈ Finset.range 5, (∑ j ∈ Finset.range 5, (K i j + K j i) * mn fun x => X x j) * (X t i - mn fun x => X x i) ≤ …
    refine le_trans ?_ (H.use (fun a x y => u a (t, x, y)) (fun a => by fun_prop) (d1 t) (d2 t))
    --> ⊢ … ≤ Qd 5 K (dof fun x y => u 0 (t, x, y)) + ac * (av fun x y => u 3 (t, x, y)) ^ 2
    rw [← congrFun hX t]; simp only [Qd, Finset.sum_range_succ, Finset.sum_range_zero]; apply le_of_eq; ring
  --> I : (((mn fun t => Qd 5 K fun a => X t a - mn fun x => X x a) + ac * mn fun t => (av fun x y => u 3 (t, x, y)) ^ 2) + Qd 5 K fun a => mn fun x => X x a) + ∑ i ∈ Finset.range 5, (∑ j ∈ Finset.range 5, (K i j + K j i) * mn fun x => X x j) * ((mn fun x => X x i) - mn fun x => X x i) ≤ mn fun t => av fun x y => Qa M x y fun a => u a (t, x, y)
  simp only [sub_self, mul_zero, Finset.sum_const_zero] at I
  --> I : (((mn fun t => Qd 5 K fun a => X t a - mn fun x => X x a) + ac * mn fun t => (av fun x y => u 3 (t, x, y)) ^ 2) + Qd 5 K fun a => mn fun x => X x a) + 0 ≤ mn fun t => av fun x y => Qa M x y fun a => u a (t, x, y)
  have := H.nn.2.2.2
  --> this : 0 ≤ ac
  linear_combination I + ac * w
end means
end PartB2

section PartB3
section cylin
open Real
def v3 (a b c : ℝ) : Space := !₂[a, b, c]
@[simp] lemma v3_0 (a b c) : v3 a b c 0 = a := rfl
@[simp] lemma v3_1 (a b c) : v3 a b c 1 = b := rfl
@[simp] lemma v3_2 (a b c) : v3 a b c 2 = c := rfl
lemma v3_eq (a b c) : v3 a b c = a • e3 0 + b • e3 1 + c • e3 2 := by ext i; fin_cases i <;> simp [v3, e3]
@[fun_prop] lemma v3_cont {X : Type} [TopologicalSpace X] {a b c : X → ℝ} (h1 : Continuous a) (h2 : Continuous b) (h3 : Continuous c) :
    Continuous fun x => v3 (a x) (b x) (c x) := by simp only [v3_eq]; fun_prop
lemma v3_der {φ : Space → ℝ} (h : ContDiff ℝ ∞ φ) {a b c : ℝ → ℝ} {a' b' c' t : ℝ} (h1 : HasDerivAt a a' t) (h2 : HasDerivAt b b' t) (h3 : HasDerivAt c c' t) :
    HasDerivAt (fun t => φ (v3 (a t) (b t) (c t))) (a' * dv (e3 0) φ (v3 (a t) (b t) (c t)) + b' * dv (e3 1) φ (v3 (a t) (b t) (c t)) + c' * dv (e3 2) φ (v3 (a t) (b t) (c t))) t := by
  simp only [v3_eq]
  --> ⊢ HasDerivAt (fun t => φ (a t • e3 0 + b t • e3 1 + c t • e3 2)) (a' * dv (e3 0) φ (a t • e3 0 + b t • e3 1 + c t • e3 2) + b' * dv (e3 1) φ (a t • e3 0 + b t • e3 1 + c t • e3 2) + c' * dv (e3 2) φ (a t • e3 0 + b t • e3 1 + c t • e3 2)) t
  exact ((h.dif _).hasFDerivAt.comp_hasDerivAt t (((h1.smul_const (e3 0)).fun_add (h2.smul_const (e3 1))).fun_add (h3.smul_const (e3 2)))).congr_deriv (by simp [dv])
def cyl (θ r z : ℝ) : Space := v3 (r * cos θ) (r * sin θ) z
def ss (p : Space) : ℝ := p 0 ^ 2 + p 1 ^ 2
lemma ss_nn (p) : 0 ≤ ss p := by unfold ss; positivity
@[simp] lemma ss_cyl (θ r z) : ss (cyl θ r z) = r ^ 2 := by simp [ss, cyl]; /-> ⊢ (r * cos θ) ^ 2 + (r * sin θ) ^ 2 = r ^ 2 -/ linear_combination r ^ 2 * sin_sq_add_cos_sq θ
@[simp] lemma cyl_2 (θ r z) : cyl θ r z 2 = z := rfl
lemma nss (p : Space) : ‖p‖ ^ 2 = ss p + p 2 ^ 2 := nsq p
lemma cyl_surj (p : Space) : ∃ θ r z, 0 ≤ r ∧ p = cyl θ r z := by
  refine ⟨Complex.arg ⟨p 0, p 1⟩, ‖(⟨p 0, p 1⟩ : ℂ)‖, p 2, norm_nonneg _, ?_⟩
  --> ⊢ p = cyl { re := p.ofLp 0, im := p.ofLp 1 }.arg ‖{ re := p.ofLp 0, im := p.ofLp 1 }‖ (p.ofLp 2)
  rw [cyl, Complex.norm_mul_cos_arg, Complex.norm_mul_sin_arg]; ext i; /-> i : Fin 3  ⊢ p.ofLp i = (v3 { re := p.ofLp 0, im := p.ofLp 1 }.re { re := p.ofLp 0, im := p.ofLp 1 }.im (p.ofLp 2)).ofLp i -/ fin_cases i <;> rfl
def it (θ : ℝ) : ℝ := (Set.Ioo (-π) π).indicator 1 θ
def ind (a b x : ℝ) : ℝ := (Set.Ioc a b).indicator 1 x
lemma ind_eq (a b x) : ind a b x = if a < x ∧ x ≤ b then 1 else 0 := by simp [ind, Set.indicator]
lemma it_eq (x) : it x = if -π < x ∧ x < π then 1 else 0 := by simp [it, Set.indicator]
lemma it_nn (x) : 0 ≤ it x := by rw [it_eq]; /-> ⊢ 0 ≤ if -π < x ∧ x < π then 1 else 0 -/ positivity
lemma ind_nn (a b x) : 0 ≤ ind a b x := by rw [ind_eq]; positivity
@[fun_prop] lemma it_me : Measurable it := measurable_one.indicator measurableSet_Ioo
@[fun_prop] lemma ind_me (a b) : Measurable (ind a b) := measurable_one.indicator measurableSet_Ioc
lemma HI.cyl {F : Space → ℝ} {a} (h : HI F a) : HI (fun q : ℝ × ℝ × ℝ => it q.2.2 * (max q.2.1 0 * F (cyl q.2.2 q.2.1 q.1))) a := by
  have m : Measurable fun p : ℝ × ℝ => ENNReal.ofReal (it p.2 * max p.1 0) := by fun_prop
  have pm : Measurable polarCoord.symm := continuous_polarCoord_symm.measurable
  have m1 : MeasurePreserving polarCoord.symm (volume.withDensity fun p : ℝ × ℝ => .ofReal (it p.2 * max p.1 0)) volume := ⟨pm, by
    --> ⊢ Measure.map (↑polarCoord.symm) (volume.withDensity fun p => ENNReal.ofReal (it p.2 * max p.1 0)) = volume
    refine Measure.ext_of_lintegral _ fun f hf => ?_
    --> f : ℝ × ℝ → ENNReal;  hf : Measurable f  ⊢ ∫⁻ (a : ℝ × ℝ), f a ∂… = ∫⁻ (a : ℝ × ℝ), f a
    rw [lintegral_map hf pm, lintegral_withDensity_eq_lintegral_mul _ m (g := fun a => f (polarCoord.symm a)) (hf.comp pm), ← lintegral_comp_polarCoord_symm f,
      ← lintegral_indicator polarCoord.open_target.measurableSet]
    --> ⊢ ∫⁻ (a : ℝ × ℝ), ((fun p => ENNReal.ofReal (it p.2 * max p.1 0)) * fun a => f (↑polarCoord.symm a)) a ∂volume = ∫⁻ (a : ℝ × ℝ), polarCoord.target.indicator (fun p => ENNReal.ofReal p.1 • f (↑polarCoord.symm p)) a ∂volume
    congr 1; funext p
    --> p : ℝ × ℝ  ⊢ … p = polarCoord.target.indicator … p
    by_cases h2 : -π < p.2 ∧ p.2 < π
    --> h2 : -π < p.2 ∧ p.2 < π
    · by_cases! h1 : 0 < p.1
      --> h1 : 0 < p.1
      · simp [Set.indicator, it_eq, h1, h1.le, h2]
      --> h1 : p.1 ≤ 0
      · simp [Set.indicator, h1, h1.not_gt]
    --> h2 : ¬(-π < p.2 ∧ p.2 < π)
    · simp [Set.indicator, it_eq, h2]⟩
  have m2 := (((PiLp.volume_preserving_toLp (Fin 3)).comp (volume_preserving_piFinSuccAbove (fun _ : Fin 3 => ℝ) 2).symm).comp
    ((MeasurePreserving.id (volume : Measure ℝ)).prod ((volume_preserving_finTwoArrow ℝ).symm.comp m1)))
  --> m2 : MeasurePreserving ((WithLp.toLp 2 ∘ ⇑(MeasurableEquiv.piFinSuccAbove (fun x => ℝ) 2).symm) ∘ Prod.map id (⇑MeasurableEquiv.finTwoArrow.symm ∘ ↑polarCoord.symm)) (volume.prod (volume.withDensity fun p => ENNReal.ofReal (it p.2 * max p.1 0))) volume
  rw [prod_withDensity_right m] at m2
  --> m2 : MeasurePreserving … ((volume.prod volume).withDensity fun z => ENNReal.ofReal (it z.2.2 * max z.2.1 0)) volume
  have m3 : MeasurePreserving (fun q : ℝ × ℝ × ℝ => _root_.cyl q.2.2 q.2.1 q.1) (volume.withDensity fun q => .ofReal (it q.2.2 * max q.2.1 0)) volume := by
    refine (congrArg (MeasurePreserving · _ _) ?_).mp m2
    --> ⊢ (WithLp.toLp 2 ∘ ⇑(MeasurableEquiv.piFinSuccAbove (fun x => ℝ) 2).symm) ∘ Prod.map id (⇑MeasurableEquiv.finTwoArrow.symm ∘ ↑polarCoord.symm) = fun q => _root_.cyl q.2.2 q.2.1 q.1
    funext q; ext i; /-> q : ℝ × ℝ × ℝ;  i : Fin 3  ⊢ ((… ∘ …) q).ofLp i = (_root_.cyl q.2.2 q.2.1 q.1).ofLp i -/ fin_cases i <;> rfl
  have m4 : Measurable fun q : ℝ × ℝ × ℝ => ENNReal.ofReal (it q.2.2 * max q.2.1 0) := by fun_prop
  have I : HI _ a := ⟨(integrable_withDensity_iff_integrable_smul' m4 (.of_forall fun _ => ENNReal.ofReal_lt_top)).1 (m3.integrable_comp_of_integrable h.1), by
    --> ⊢ ∫ (x : ℝ × ℝ × ℝ), (ENNReal.ofReal (it x.2.2 * max x.2.1 0)).toReal • (F ∘ fun q => _root_.cyl q.2.2 q.2.1 q.1) x = a
    rw [← integral_withDensity_eq_integral_toReal_smul m4 (.of_forall fun _ => ENNReal.ofReal_lt_top)]
    --> ⊢ (∫ (x : ℝ × ℝ × ℝ), … ∂volume.withDensity fun q => ENNReal.ofReal (it q.2.2 * max q.2.1 0)) = a
    exact (integral_map m3.1.aemeasurable (m3.2.symm ▸ h.1.1)).symm.trans (by rw [m3.2, h.2])⟩
  --> I : HI (fun x => (ENNReal.ofReal (it x.2.2 * max x.2.1 0)).toReal • (F ∘ fun q => _root_.cyl q.2.2 q.2.1 q.1) x) a
  exact I.congr fun q => by rw [ENNReal.toReal_ofReal (mul_nonneg (it_nn _) (le_max_right _ _))]; /-> q : ℝ × ℝ × ℝ  ⊢ (it q.2.2 * max q.2.1 0) • (F ∘ fun q => _root_.cyl q.2.2 q.2.1 q.1) q = … -/ exact mul_assoc _ _ _
def aff (a b x : ℝ) : ℝ := (a + b) / 2 + (b - a) / 2 * x
def iaf (a b x : ℝ) : ℝ := (2 * x - a - b) / (b - a)
@[simp] lemma aff_1 (a b) : aff a b 1 = b := by unfold aff; /-> ⊢ (a + b) / 2 + (b - a) / 2 * 1 = b -/ ring
@[simp] lemma aff_m (a b) : aff a b (-1) = a := by unfold aff; /-> ⊢ (a + b) / 2 + (b - a) / 2 * -1 = a -/ ring
lemma iaf_aff {a b : ℝ} (h : a < b) (x) : iaf a b (aff a b x) = x := by have := sub_pos.2 h; unfold iaf aff; field_simp; /-> this : 0 < b - a  ⊢ a + b + (b - a) * x - a - b = (b - a) * x -/ ring
lemma aff_surj {a b x : ℝ} (h : a ≤ x) (k : x ≤ b) : ∃ y, |y| ≤ 1 ∧ x = aff a b y := by
  obtain ⟨y, c, d⟩ := intermediate_value_Icc (f := aff a b) (a := -1) (b := 1) (by norm_num) (by unfold aff; fun_prop) (show x ∈ _ by simp [h, k])
  --> y : ℝ;  c : y ∈ Set.Icc (-1) 1;  d : aff a b y = x
  exact ⟨y, abs_le.2 c, d.symm⟩
lemma aff_der (a b x) : HasDerivAt (aff a b) ((b - a) / 2) x := (hasDerivAt_const_mul _).const_add _
lemma ind_int {a b : ℝ} (h : a < b) (f : ℝ → ℝ) : ∫ x, ind a b x * f x = (b - a) * mn fun x => f (aff a b x) := by
  have := intervalIntegral.smul_integral_comp_add_mul (a := -1) (b := 1) f ((b - a) / 2) ((a + b) / 2)
  --> this : ((b - a) / 2) • ∫ (x : ℝ) in -1..1, f ((a + b) / 2 + (b - a) / 2 * x) = ∫ (x : ℝ) in (a + b) / 2 + (b - a) / 2 * -1..(a + b) / 2 + (b - a) / 2 * 1, f x
  change _ * ∫ x in _.._, f (aff a b x) = ∫ x in aff a b (-1)..aff a b 1, f x at this
  --> this : (b - a) / 2 * ∫ (x : ℝ) in -1..1, f (aff a b x) = ∫ (x : ℝ) in aff a b (-1)..aff a b 1, f x
  rw [aff_1, aff_m, intervalIntegral.integral_of_le h.le, ← integral_indicator measurableSet_Ioc] at this
  --> this : (b - a) / 2 * ∫ (x : ℝ) in -1..1, f (aff a b x) = ∫ (x : ℝ), (Set.Ioc a b).indicator f x ∂volume
  simp only [ind, ← Set.indicator_mul_left, Pi.one_apply, one_mul, mn]; /-> ⊢ ∫ (x : ℝ), (Set.Ioc a b).indicator (fun j => f j) x = (b - a) * ((∫ (x : ℝ) in -1..1, f (aff a b x)) / 2) -/ linear_combination -this
lemma HI.box {a b c d : ℝ} (h : a < b) (k : c < d) (G : ℝ → ℝ → ℝ → ℝ) (hG : Continuous fun q : ℝ × ℝ × ℝ => G q.2.2 q.2.1 q.1) :
    HI (fun q : ℝ × ℝ × ℝ => it q.2.2 * (ind a b q.2.1 * ind c d q.1 * G q.2.2 q.2.1 q.1))
    (2 * π * ((b - a) * (d - c) * mn fun t => av fun x y => G (π * t) (aff a b x) (aff c d y))) := by
  have i1 (a b) : Integrable (ind a b) := (integrableOn_const (by simp)).integrable_indicator measurableSet_Ioc
  have i2 : Integrable it := (integrableOn_const (by simp)).integrable_indicator measurableSet_Ioo
  have I : Integrable (fun q : ℝ × ℝ × ℝ => it q.2.2 * (ind a b q.2.1 * ind c d q.1 * G q.2.2 q.2.1 q.1)) (volume.prod (volume.prod volume)) := by
    refine ((((i1 c d).mul_prod ((i1 a b).mul_prod i2)).integrableOn.mul_continuousOn hG.continuousOn
      (isCompact_Icc (a := (c, a, -π)) (b := (d, b, π)))).integrable_of_forall_notMem_eq_zero fun q hq => ?_).congr (.of_forall fun q => by ring)
    --> q : ℝ × ℝ × ℝ;  hq : q ∉ Set.Icc (c, a, -π) (d, b, π)
    --> ⊢ ind c d q.1 * (ind a b q.2.1 * it q.2.2) * G q.2.2 q.2.1 q.1 = 0
    simp only [Set.mem_Icc, Prod.le_def] at hq
    --> hq : ¬((c ≤ q.1 ∧ a ≤ q.2.1 ∧ -π ≤ q.2.2) ∧ q.1 ≤ d ∧ q.2.1 ≤ b ∧ q.2.2 ≤ π)
    simp only [ind_eq, it_eq]; /-> ⊢ (if c < q.1 ∧ q.1 ≤ d then 1 else 0) * ((if a < q.2.1 ∧ q.2.1 ≤ b then 1 else 0) * if -π < q.2.2 ∧ q.2.2 < π then 1 else 0) * G q.2.2 q.2.1 q.1 = 0 -/ split_ifs <;> grind
  refine ⟨I, (integral_prod_symm _ I).trans ((integral_prod_symm _ I.integral_prod_right).trans ?_)⟩
  --> ⊢ ∫ (y : ℝ) (x : ℝ) (x_1 : ℝ), it (x_1, x, y).2.2 * (ind a b (x_1, x, y).2.1 * ind c d (x_1, x, y).1 * G (x_1, x, y).2.2 (x_1, x, y).2.1 (x_1, x, y).1) = 2 * π * …
  have e (f : ℝ → ℝ) : ∫ x, it x * f x = 2 * π * mn fun t => f (π * t) := by
    have := ind_int (neg_lt_self pi_pos) f
    --> this : ∫ (x : ℝ), ind (-π) π x * f x = (π - -π) * mn fun x => f (aff (-π) π x)
    simp only [ind, it, ← Set.indicator_mul_left, integral_indicator measurableSet_Ioc, integral_indicator measurableSet_Ioo, integral_Ioc_eq_integral_Ioo] at this ⊢
    --> this : ∫ (j : ℝ) in Set.Ioo (-π) π, 1 j * f j = (π - -π) * mn fun x => f (aff (-π) π x)
    --> ⊢ ∫ (j : ℝ) in Set.Ioo (-π) π, 1 j * f j = 2 * π * mn fun t => f (π * t)
    rw [this]; /-> ⊢ ((π - -π) * mn fun x => f (aff (-π) π x)) = 2 * π * mn fun t => f (π * t) -/ simp [aff, two_mul]
  simp only [mul_assoc, integral_const_mul, ind_int h, ind_int k, e, mn_mul, av]
lemma HI.sum' {X ι : Type} [MeasureSpace X] (s : Finset ι) {F : ι → X → ℝ} {a : ι → ℝ} (h : ∀ i ∈ s, HI (F i) (a i)) :
    HI (fun x => ∑ i ∈ s, F i x) (∑ i ∈ s, a i) := …  -- left out, as it's much like another proof
def Inc (n : ℕ) (r : ℕ → ℝ) : Prop := ∀ i < n, r i < r (i + 1)
lemma Inc.le {n r} (h : Inc n r) {i} (hi : i ≤ n) : r 0 ≤ r i := by
  induction i with
  | zero => rfl
  | succ i ih => exact (ih (by omega)).trans (h i hi).le
lemma Inc.sum {n r} (h : Inc n r) (x) : ∑ i ∈ Finset.range n, ind (r i) (r (i + 1)) x = ind (r 0) (r n) x := by
  induction n with
  --> h : Inc 0 r  ⊢ ∑ i ∈ Finset.range 0, ind (r i) (r (i + 1)) x = ind (r 0) (r 0) x
  | zero => simp [ind]
  | succ n ih =>
    --> ih : Inc n r → ∑ i ∈ Finset.range n, ind (r i) (r (i + 1)) x = ind (r 0) (r n) x;  h : Inc (n + 1) r
    --> ⊢ ∑ i ∈ Finset.range (n + 1), ind (r i) (r (i + 1)) x = ind (r 0) (r (n + 1)) x
    rw [Finset.sum_range_succ, ih fun i hi => h i (by omega)]
    --> ⊢ ind (r 0) (r n) x + ind (r n) (r (n + 1)) x = ind (r 0) (r (n + 1)) x
    have := h.le n.le_succ; have := h n n.lt_succ_self
    --> this✝ : r 0 ≤ r n;  this : r n < r (n + 1)
    simp only [ind_eq]; /-> ⊢ ((if r 0 < x ∧ x ≤ r n then 1 else 0) + if r n < x ∧ x ≤ r (n + 1) then 1 else 0) = if r 0 < x ∧ x ≤ r (n + 1) then 1 else 0 -/ split_ifs <;> grind
lemma BM.sum {ι : Type} (s : Finset ι) {f : ι → Space → ℝ} (h : ∀ i ∈ s, BM (f i)) : BM fun x => ∑ i ∈ s, f i x := by
  choose! C hC using fun i k => (h i k).2
  --> C : ι → ℝ;  hC : ∀ i ∈ s, ∀ (p : Space), |f i p| ≤ C i
  choose! R hR using fun i k => (h i k).3
  --> R : ι → ℝ;  hR : ∀ i ∈ s, InB (R i) (f i)
  obtain ⟨M, hM⟩ := (s.image R).exists_le
  --> M : ℝ;  hM : ∀ i ∈ Finset.image R s, i ≤ M
  exact ⟨Finset.measurable_sum _ fun i k => (h i k).1, ⟨_, fun p => (Finset.abs_sum_le_sum_abs _ _).trans (Finset.sum_le_sum fun i k => hC i k p)⟩,
    M, fun x hx => Finset.sum_eq_zero fun i k => hR i k x ((hM _ (Finset.mem_image_of_mem R k)).trans_lt hx)⟩
def xi (θ r f : ℝ) (p : Fin 3 → ℝ) : ℕ → ℝ | 0 => f | 1 => cos θ * p 0 + sin θ * p 1 | 2 => p 2 | _ => r * (cos θ * p 1 - sin θ * p 0)
def are (r z : ℕ → ℝ) (c : ℕ × ℕ) : ℝ := (r (c.2 + 1) - r c.2) * (z (c.1 + 1) - z c.1)
def inc (r z : ℕ → ℝ) (c : ℕ × ℕ) (x y : ℝ) : ℝ := ind (r c.2) (r (c.2 + 1)) x * ind (z c.1) (z (c.1 + 1)) y
def cls (l n : ℕ) : Finset (ℕ × ℕ) := Finset.range l ×ˢ Finset.range n
def Conf (X : ℕ × ℕ → ℕ → ℝ) : Prop := ∀ j i, X (j, i) 4 = X (j, i + 1) 0 ∧ X (j, i) 2 = X (j + 1, i) 1
def dofs (r z : ℕ → ℝ) (φ : Space → ℝ) (c : ℕ × ℕ) (t : ℝ) : ℕ → ℝ := dof fun x y => φ (cyl (π * t) (aff (r c.2) (r (c.2 + 1)) x) (aff (z c.1) (z (c.1 + 1)) y))
variable {n l : ℕ} {r z : ℕ → ℝ}
lemma inc_sum (hr : Inc n r) (hz : Inc l z) (x y) : ∑ c ∈ cls l n, inc r z c x y = ind (r 0) (r n) x * ind (z 0) (z l) y := by
  rw [← hr.sum, ← hz.sum, Finset.sum_mul_sum, cls, Finset.sum_product_right]; /-> ⊢ ∑ y_1 ∈ Finset.range n, ∑ x_1 ∈ Finset.range l, inc r z (x_1, y_1) x y = ∑ i ∈ Finset.range n, ∑ j ∈ Finset.range l, ind (r i) (r (i + 1)) x * ind (z j) (z (j + 1)) y -/ rfl
lemma inc_le {c : ℕ × ℕ} {x y A B : ℝ} (h : r c.2 < x → x ≤ r (c.2 + 1) → z c.1 < y → y ≤ z (c.1 + 1) → A ≤ B) : inc r z c x y * A ≤ inc r z c x y * B := by
  simp only [inc, ind_eq]; split_ifs <;> simp; /-> h✝¹ : r c.2 < x ∧ x ≤ r (c.2 + 1);  h✝ : z c.1 < y ∧ y ≤ z (c.1 + 1)  ⊢ A ≤ B -/ tauto
lemma cls_mem (hr : Inc n r) (hz : Inc l z) (r0 : 0 < r 0) {c} (h : c ∈ cls l n) : r c.2 < r (c.2 + 1) ∧ z c.1 < z (c.1 + 1) ∧ 0 < r c.2 ∧ 0 < are r z c := by
  simp [cls] at h
  --> h : c.1 < l ∧ c.2 < n
  exact ⟨hr _ h.2, hz _ h.1, r0.trans_le (hr.le h.2.le), mul_pos (sub_pos.2 (hr _ h.2)) (sub_pos.2 (hz _ h.1))⟩
def minv (a b : ℝ) : ℝ := 2 / (a + b) + ((b - a) / (a + b)) ^ 2 / a / 3
lemma mk_orb (hr : Inc n r) (hz : Inc l z) (r0 : 0 < r 0) (k : ℕ × ℕ → ℝ) : ∃ e, BM e ∧ ms e ≤ ∑ c ∈ cls l n, are r z c * k c ^ 2 * minv (r c.2) (r (c.2 + 1)) ∧
    ∀ φ, Tst φ → ∃ a, HI (fun p => e p * φ p) a ∧ a ^ 2 = 2 * π * (∑ c ∈ cls l n, are r z c * k c * mn (dofs r z φ c · 3)) ^ 2 := by
  obtain ⟨κ, hκ⟩ : ∃ κ : ℝ, 2 * π * κ ^ 2 = 1 := ⟨√(2 * π)⁻¹, by rw [sq_sqrt (by positivity)]; /-> ⊢ 2 * π * (2 * π)⁻¹ = 1 -/ field_simp⟩
  have M {c} := cls_mem hr hz r0 (c := c)
  --> M : ∀ {c : ℕ × ℕ}, c ∈ cls l n → r c.2 < r (c.2 + 1) ∧ z c.1 < z (c.1 + 1) ∧ 0 < r c.2 ∧ 0 < are r z c
  let e (p : Space) := ∑ c ∈ cls l n, inc r z c √(ss p) (p 2) * (κ * k c / √(ss p))
  have B : BM e := .sum _ fun c hc => by
    --> c : ℕ × ℕ;  hc : c ∈ cls l n  ⊢ BM fun p => inc r z c (√(ss p)) (p.ofLp 2) * (κ * k c / √(ss p))
    obtain ⟨-, -, p0, -⟩ := M hc
    --> p0 : 0 < r c.2
    refine ⟨by unfold inc ss; fun_prop, ⟨|κ * k c| / r c.2, fun p => ?_⟩, |r (c.2 + 1)| + |z c.1| + |z (c.1 + 1)|, fun p hp => ?_⟩ <;>
      simp only [inc, ind_eq] <;> split_ifs with a b <;> simp only [mul_zero, zero_mul, abs_zero, one_mul] <;> try positivity
    --> p : Space;  a : r c.2 < √(ss p) ∧ √(ss p) ≤ r (c.2 + 1)
    --> b : z c.1 < p.ofLp 2 ∧ p.ofLp 2 ≤ z (c.1 + 1)  ⊢ |κ * k c / √(ss p)| ≤ |κ * k c| / r c.2
    · rw [abs_div, abs_of_nonneg (sqrt_nonneg _)]; gcongr; /-> ⊢ r c.2 ≤ √(ss p) -/ exact a.1.le
    --> p : Space;  hp : |r (c.2 + 1)| + |z c.1| + |z (c.1 + 1)| < ‖p‖
    --> a : r c.2 < √(ss p) ∧ √(ss p) ≤ r (c.2 + 1);  b : z c.1 < p.ofLp 2 ∧ p.ofLp 2 ≤ z (c.1 + 1)
    --> ⊢ κ * k c / √(ss p) = 0
    · have : ‖p‖ ≤ √(ss p) + |p 2| := le_of_sq_le_sq (by nlinarith [nss p, sq_sqrt (ss_nn p), sq_abs (p 2), mul_nonneg (sqrt_nonneg (ss p)) (abs_nonneg (p 2))]) (by positivity)
      exfalso; /-> ⊢ False -/ grind
  have ec (θ x y) : max x 0 * e (cyl θ x y) = ∑ c ∈ cls l n, inc r z c x y * (κ * k c) := by
    rw [Finset.mul_sum]; refine Finset.sum_congr rfl fun c hc => ?_
    --> c : ℕ × ℕ;  hc : c ∈ cls l n
    --> ⊢ max x 0 * (inc r z c (√(ss (cyl θ x y))) ((cyl θ x y).ofLp 2) * (κ * k c / √(ss (cyl θ x y)))) = inc r z c x y * (κ * k c)
    by_cases! h : 0 < x
    --> h : 0 < x
    · simp only [ss_cyl, sqrt_sq h.le, cyl_2, max_eq_left h.le]; /-> ⊢ x * (inc r z c x y * (κ * k c / x)) = inc r z c x y * (κ * k c) -/ field_simp
    --> h : x ≤ 0
    · simp [h, inc, ind_eq, (h.trans (M hc).2.2.1.le).not_gt]
  clear_value e
  refine ⟨e, B, ?_, fun φ t => ?_⟩
  --> ⊢ ms e ≤ ∑ c ∈ cls l n, are r z c * k c ^ 2 * minv (r c.2) (r (c.2 + 1))
  · obtain ⟨m, ⟨C, b⟩, R, s⟩ := B
    --> m : Measurable e;  C : ℝ;  b : ∀ (p : Space), |e p| ≤ C;  R : ℝ;  s : InB R e
    let P (a b x : ℝ) := 2 / (a + b) + ((b - a) / (a + b)) ^ 2 / a * x ^ 2 - 2 * (b - a) / (a + b) ^ 2 * x
    refine ((l2_of m b s 2).integrable_sq.hi.cyl.le (HI.sum' (cls l n) fun c hc => HI.box (M hc).1 (M hc).2.1
      (fun _ x _ => (κ * k c) ^ 2 * P (r c.2) (r (c.2 + 1)) (iaf (r c.2) (r (c.2 + 1)) x)) (by simp only [P, iaf]; fun_prop)) fun ⟨y, x, θ⟩ => ?_).trans (Finset.sum_le_sum fun c hc => ?_)
    --> x✝ : ℝ × ℝ × ℝ;  y x θ : ℝ
    --> ⊢ it (y, x, θ).2.2 * (max (y, x, θ).2.1 0 * e (cyl (y, x, θ).2.2 (y, x, θ).2.1 (y, x, θ).1) ^ 2) ≤ ∑ i ∈ cls l n, it (y, x, θ).2.2 * (ind (r i.2) (r (i.2 + 1)) (y, x, θ).2.1 * ind (z i.1) (z (i.1 + 1)) (y, x, θ).1 * ((κ * k i) ^ 2 * P (r i.2) (r (i.2 + 1)) (iaf (r i.2) (r (i.2 + 1)) (y, x, θ).2.1)))
    · rw [← Finset.mul_sum]; refine mul_le_mul_of_nonneg_left ?_ (it_nn _); dsimp only
      --> ⊢ max x 0 * e (cyl θ x y) ^ 2 ≤ ∑ i ∈ cls l n, ind (r i.2) (r (i.2 + 1)) x * ind (z i.1) (z (i.1 + 1)) y * ((κ * k i) ^ 2 * P (r i.2) (r (i.2 + 1)) (iaf (r i.2) (r (i.2 + 1)) x))
      have ec := ec θ x y; generalize e (cyl θ x y) = E at ec ⊢
      --> E : ℝ;  ec : max x 0 * E = ∑ c ∈ cls l n, inc r z c x y * (κ * k c)  ⊢ max x 0 * E ^ 2 ≤ …
      refine le_trans (b := ∑ c ∈ cls l n, inc r z c x y * (κ * k c * (2 * E) - max x 0 * E ^ 2)) ?_ (Finset.sum_le_sum fun c hc => inc_le fun a b _ _ => ?_)
      --> ⊢ max x 0 * E ^ 2 ≤ ∑ c ∈ cls l n, inc r z c x y * (κ * k c * (2 * E) - max x 0 * E ^ 2)
      · simp only [mul_sub, Finset.sum_sub_distrib, ← mul_assoc _ (κ * _), ← Finset.sum_mul, ← ec, inc_sum hr hz, ind_eq]
        --> ⊢ max x 0 * E ^ 2 ≤ max x 0 * E * (2 * E) - ((if r 0 < x ∧ x ≤ r n then 1 else 0) * if z 0 < y ∧ y ≤ z l then 1 else 0) * (max x 0 * E ^ 2)
        have : 0 ≤ max x 0 * E ^ 2 := by positivity
        split_ifs <;> linarith
      --> c : ℕ × ℕ;  hc : c ∈ cls l n;  a : r c.2 < x;  b : x ≤ r (c.2 + 1);  x✝¹ : z c.1 < y
      --> x✝ : y ≤ z (c.1 + 1)
      --> ⊢ κ * k c * (2 * E) - max x 0 * E ^ 2 ≤ (κ * k c) ^ 2 * P (r c.2) (r (c.2 + 1)) (iaf (r c.2) (r (c.2 + 1)) x)
      · obtain ⟨ab, -, a0, -⟩ := M hc
        --> ab : r c.2 < r (c.2 + 1);  a0 : 0 < r c.2
        generalize r c.2 = u at *; generalize r (c.2 + 1) = v at *
        --> u : ℝ;  a : u < x;  a0 : 0 < u;  v : ℝ;  b : x ≤ v;  ab : u < v
        --> ⊢ κ * k c * (2 * E) - max x 0 * E ^ 2 ≤ (κ * k c) ^ 2 * P u v (iaf u v x)
        have x0 := a0.trans a; have v0 := a0.trans ab; have := sub_pos.2 ab; have := sub_pos.2 a
        --> x0 : 0 < x;  v0 : 0 < v;  this✝ : 0 < v - u;  this : 0 < x - u
        rw [max_eq_left x0.le, ← sub_nonneg]
        --> ⊢ 0 ≤ (κ * k c) ^ 2 * P u v (iaf u v x) - (κ * k c * (2 * E) - x * E ^ 2)
        calc 0 ≤ (κ * k c - x * E) ^ 2 / x + (κ * k c) ^ 2 * ((2 * x - u - v) / (u + v)) ^ 2 * (x - u) / (u * x) := by positivity
          _ = _ := by simp only [P, iaf]; field_simp; /-> ⊢ (κ * k c - x * E) ^ 2 * u * (u + v) ^ 2 + κ ^ 2 * k c ^ 2 * (x * 2 - u - v) ^ 2 * (x - u) = x * (κ ^ 2 * k c ^ 2 * (2 * u * (u + v) + (x * 2 - u - v) ^ 2 - 2 * u * (x * 2 - u - v)) - E * u * (u + v) ^ 2 * (κ * k c * 2 - x * E)) -/ ring
    --> c : ℕ × ℕ;  hc : c ∈ cls l n
    --> ⊢ 2 * π * ((r (c.2 + 1) - r c.2) * (z (c.1 + 1) - z c.1) * mn fun t => av fun x y => (κ * k c) ^ 2 * P (r c.2) (r (c.2 + 1)) (iaf (r c.2) (r (c.2 + 1)) (aff (r c.2) (r (c.2 + 1)) x))) ≤ …
    · simp only [iaf_aff (M hc).1, av, mn_const, mn_mul, P]
      --> ⊢ 2 * π * (… * ((κ * k c) ^ 2 * mn fun x => 2 / (r c.2 + r (c.2 + 1)) + ((r (c.2 + 1) - r c.2) / (r c.2 + r (c.2 + 1))) ^ 2 / r c.2 * x ^ 2 - 2 * (r (c.2 + 1) - r c.2) / (r c.2 + r (c.2 + 1)) ^ 2 * x)) ≤ …
      rw [(((MN.const _).add (MN.x2.mul _)).sub (MN.x1.mul _)).2]
      --> ⊢ 2 * π * (… * ((κ * k c) ^ 2 * (2 / (r c.2 + r (c.2 + 1)) + … * (1 / 3) - … * 0))) ≤ …
      have := congrArg (· * (are r z c * k c ^ 2 * minv (r c.2) (r (c.2 + 1)))) hκ
      --> this : 2 * π * κ ^ 2 * (are r z c * k c ^ 2 * minv (r c.2) (r (c.2 + 1))) = 1 * (are r z c * k c ^ 2 * minv (r c.2) (r (c.2 + 1)))
      simp only [are, minv] at this ⊢; linear_combination this
  --> φ : Space → ℝ;  t : Tst φ
  · have I : HI (fun p => e p * φ p) (∫ p, e p * φ p) := (B.int.locallyIntegrable.integrable_smul_right_of_hasCompactSupport t.sm.continuous t.cs).hi
    have := t.sm.continuous
    --> this : Continuous φ
    have J := (HI.sum' (cls l n) fun c hc => HI.box (M hc).1 (M hc).2.1 (fun θ x y => κ * k c * φ (cyl θ x y)) (by unfold cyl; fun_prop)).2.symm.trans
      (I.cyl.congr fun q => by rw [← Finset.mul_sum, ← mul_assoc (max _ _), ec, Finset.sum_mul]; simp only [inc, mul_assoc]).2
    --> J : ∑ i ∈ cls l n, 2 * π * ((r (i.2 + 1) - r i.2) * (z (i.1 + 1) - z i.1) * mn fun t => av fun x y => κ * k i * φ (cyl (π * t) (aff (r i.2) (r (i.2 + 1)) x) (aff (z i.1) (z (i.1 + 1)) y))) = ∫ (p : Space), e p * φ p
    refine ⟨_, I, ?_⟩
    --> ⊢ (∫ (p : Space), e p * φ p) ^ 2 = 2 * π * (∑ c ∈ cls l n, are r z c * k c * mn fun x => dofs r z φ c x 3) ^ 2
    have : ∫ p, e p * φ p = 2 * π * κ * ∑ c ∈ cls l n, are r z c * k c * mn (dofs r z φ c · 3) := by
      rw [← J, Finset.mul_sum]; refine Finset.sum_congr rfl fun c _ => ?_
      --> c : ℕ × ℕ;  x✝ : c ∈ cls l n
      --> ⊢ 2 * π * ((r (c.2 + 1) - r c.2) * (z (c.1 + 1) - z c.1) * mn fun t => av fun x y => κ * k c * φ (cyl (π * t) (aff (r c.2) (r (c.2 + 1)) x) (aff (z c.1) (z (c.1 + 1)) y))) = 2 * π * κ * (are r z c * k c * mn fun x => dofs r z φ c x 3)
      simp only [dofs, dof, av, mn_mul, are]; /-> ⊢ 2 * π * (… * (κ * k c * mn fun x => mn fun x_1 => mn fun x_2 => φ (cyl (π * x) (aff (r c.2) (r (c.2 + 1)) x_1) (aff (z c.1) (z (c.1 + 1)) x_2)))) = 2 * π * κ * ((r (c.2 + 1) - r c.2) * (z (c.1 + 1) - z c.1) * k c * mn fun x => mn fun x_1 => mn fun x_2 => φ (cyl (π * x) (aff (r c.2) (r (c.2 + 1)) x_1) (aff (z c.1) (z (c.1 + 1)) x_2))) -/ ring
    rw [this, mul_pow]; congr 1; /-> ⊢ (2 * π * κ) ^ 2 = 2 * π -/ linear_combination 2 * π * hκ
theorem fem (hr : Inc n r) (hz : Inc l z) (r0 : 0 < r 0) {O : Space → ℝ → (Fin 3 → ℝ) → ℝ} {μ : ℝ} {m : ℕ} {Fo : ℝ → ℝ → (ℕ → ℝ) → ℝ} {σ σ' : ℝ → ℝ}
    (sd : ∀ x, HasDerivAt σ (σ' x) x) (sc : Continuous σ') (s0 : σ 0 = 0)
    (oi : ∀ φ, Tst φ → Integrable fun p => O p (φ p) fun k => dv (e3 k) φ p)
    (oe : ∀ θ x y f p, 0 < x → Fo x y (xi θ x f p) = x * (O (cyl θ x y) f p - μ * f ^ 2) + (σ' x * f ^ 2 + 2 * σ x * f * xi θ x f p 1))
    (out : ∀ x y v, 0 < x → (x ≤ r 0 ∨ r n < x) ∨ y ≤ z 0 ∨ z l < y → 0 ≤ Fo x y v)
    {M : ℕ × ℕ → ℕ → ℕ → ℕ → ℝ} {K N : ℕ × ℕ → ℕ → ℕ → ℝ} {ac τ m1 m2 : ℕ × ℕ → ℝ} (ek : ℕ → ℕ × ℕ → ℝ)
    (inn : ∀ c ∈ cls l n, ∀ x y v, |x| ≤ 1 → |y| ≤ 1 → Qa (M c) x y v ≤ Fo (aff (r c.2) (r (c.2 + 1)) x) (aff (z c.1) (z (c.1 + 1)) y) v)
    (ok : ∀ c ∈ cls l n, CellOK (M c) (K c) (ac c) ((r (c.2 + 1) - r c.2) / 2) ((z (c.1 + 1) - z c.1) / 2) (N c) (τ c) (m1 c) (m2 c))
    (D0 : ∀ X, Conf X → 0 ≤ ∑ c ∈ cls l n, are r z c * Qd 5 (K c) (X c) + ∑ k ∈ Finset.range m, (∑ c ∈ cls l n, are r z c * ek k c * X c 3) ^ 2)
    (D1 : ∀ X, Conf X → 0 ≤ ∑ c ∈ cls l n, are r z c * (Qd 5 (K c) (X c) + ac c * X c 3 ^ 2)) :
    ∃ e, OneB O μ m e ∧ ∀ k, BM (e k) ∧ ms (e k) ≤ ∑ c ∈ cls l n, are r z c * ek k c ^ 2 * minv (r c.2) (r (c.2 + 1)) := by
  choose e e1 e2 e4 using fun k => mk_orb hr hz r0 (ek k)
  --> e : ℕ → Space → ℝ;  e1 : ∀ (k : ℕ), BM (e k)
  --> e2 : ∀ (k : ℕ), ms (e k) ≤ ∑ c ∈ cls l n, are r z c * ek k c ^ 2 * minv (r c.2) (r (c.2 + 1))
  --> e4 : ∀ (k : ℕ) (φ : Space → ℝ), Tst φ → ∃ a, HI (fun p => e k p * φ p) a ∧ a ^ 2 = 2 * π * (∑ c ∈ cls l n, are r z c * ek k c * mn fun x => dofs r z φ c x 3) ^ 2
  refine ⟨e, fun φ t => ?_, fun k => ⟨e1 k, e2 k⟩⟩
  --> φ : Space → ℝ;  t : Tst φ
  --> ⊢ 0 ≤ ∫ (p : Space), (O p (φ p) fun k => dv (e3 k) φ p) - μ * φ p ^ 2 + ∑ k ∈ Finset.range m, φ p * (e k p * ∫ (q : Space), e k q * φ q)
  choose E EI E2 using fun k => e4 k φ t
  --> E : ℕ → ℝ;  EI : ∀ (k : ℕ), HI (fun p => e k p * φ p) (E k)
  --> E2 : ∀ (k : ℕ), E k ^ 2 = 2 * π * (∑ c ∈ cls l n, are r z c * ek k c * mn fun x => dofs r z φ c x 3) ^ 2
  have Mm {c} := cls_mem hr hz r0 (c := c)
  --> Mm : ∀ {c : ℕ × ℕ}, c ∈ cls l n → r c.2 < r (c.2 + 1) ∧ z c.1 < z (c.1 + 1) ∧ 0 < r c.2 ∧ 0 < are r z c
  have I := (oi φ t).hi.sub (t.hms.mul μ)
  --> I : HI (fun x => (O x (φ x) fun k => dv (e3 k) φ x) - μ * φ x ^ 2) ((∫ (x : Space), O x (φ x) fun k => dv (e3 k) φ x) - μ * ms φ)
  generalize (∫ p, O p (φ p) fun k => dv (e3 k) φ p) - μ * ms φ = A at I
  --> A : ℝ;  I : HI (fun x => (O x (φ x) fun k => dv (e3 k) φ x) - μ * φ x ^ 2) A
  have J := (I.add (HI.sum (Finset.range m) fun k => (EI k).mul (E k))).2
  --> J : ∫ (x : Space), (O x (φ x) fun k => dv (e3 k) φ x) - μ * φ x ^ 2 + ∑ i ∈ Finset.range m, E i * (e i x * φ x) = A + ∑ i ∈ Finset.range m, E i * E i
  simp only [(EI _).2]
  --> ⊢ 0 ≤ ∫ (p : Space), … + ∑ x ∈ Finset.range m, φ p * (e x p * E x)
  refine le_of_le_of_eq ?_ (J.symm.trans (by congr 1; funext p; congr 2; funext k; /-> p : Space;  k : ℕ  ⊢ E k * (e k p * φ p) = φ p * (e k p * E k) -/ ring))
  --> ⊢ 0 ≤ A + ∑ i ∈ Finset.range m, E i * E i
  simp only [← sq, E2, ← Finset.mul_sum]
  --> ⊢ 0 ≤ A + 2 * π * ∑ i ∈ Finset.range m, (∑ c ∈ cls l n, are r z c * ek i c * mn fun x => dofs r z φ c x 3) ^ 2
  have sm := t.sm; have cφ := sm.continuous
  --> sm : ContDiff ℝ ∞ φ;  cφ : Continuous φ
  have cσ : Continuous σ := continuous_iff_continuousAt.2 fun x => (sd x).continuousAt
  let U (a : ℕ) (q : ℝ × ℝ × ℝ) := xi q.1 q.2.1 (φ (cyl q.1 q.2.1 q.2.2)) (fun k => dv (e3 k) φ (cyl q.1 q.2.1 q.2.2)) a
  have Uc (a) : Continuous (U a) := by simp only [U, cyl]; unfold xi; split <;> fun_prop
  have Uc' {X : Type} [TopologicalSpace X] {f : X → ℝ × ℝ × ℝ} (a) (h : Continuous f) : Continuous fun x => U a (f x) := (Uc a).comp h
  have d1 (θ y a b x) : HasDerivAt (fun x => U 0 (θ, aff a b x, y)) ((b - a) / 2 * U 1 (θ, aff a b x, y)) x :=
    (v3_der sm ((aff_der a b x).mul_const (cos θ)) ((aff_der a b x).mul_const (sin θ)) (hasDerivAt_const x y)).congr_deriv (by simp only [U, xi, cyl]; /-> θ y a b x : ℝ  ⊢ (b - a) / 2 * cos θ * dv (e3 0) φ (v3 (aff a b x * cos θ) (aff a b x * sin θ) y) + (b - a) / 2 * sin θ * dv (e3 1) φ (v3 (aff a b x * cos θ) (aff a b x * sin θ) y) + 0 * dv (e3 2) φ (v3 (aff a b x * cos θ) (aff a b x * sin θ) y) = (b - a) / 2 * (cos θ * dv (e3 0) φ (v3 (aff a b x * cos θ) (aff a b x * sin θ) y) + sin θ * dv (e3 1) φ (v3 (aff a b x * cos θ) (aff a b x * sin θ) y)) -/ ring)
  have d2 (θ x a b y) : HasDerivAt (fun y => U 0 (θ, x, aff a b y)) ((b - a) / 2 * U 2 (θ, x, aff a b y)) y :=
    (v3_der sm (hasDerivAt_const y (x * cos θ)) (hasDerivAt_const y (x * sin θ)) (aff_der a b y)).congr_deriv (by simp only [U, xi, cyl]; /-> θ x a b y : ℝ  ⊢ 0 * dv (e3 0) φ (v3 (x * cos θ) (x * sin θ) (aff a b y)) + 0 * dv (e3 1) φ (v3 (x * cos θ) (x * sin θ) (aff a b y)) + (b - a) / 2 * dv (e3 2) φ (v3 (x * cos θ) (x * sin θ) (aff a b y)) = (b - a) / 2 * dv (e3 2) φ (v3 (x * cos θ) (x * sin θ) (aff a b y)) -/ ring)
  have d3 (x y t) : HasDerivAt (fun t => U 0 (π * t, x, y)) (π * U 3 (π * t, x, y)) t :=
    (v3_der sm ((hasDerivAt_const_mul π).cos.const_mul x) ((hasDerivAt_const_mul π).sin.const_mul x) (hasDerivAt_const t y)).congr_deriv (by simp only [U, xi, cyl]; /-> x y t : ℝ  ⊢ x * (-sin (π * t) * π) * dv (e3 0) φ (v3 (x * cos (π * t)) (x * sin (π * t)) y) + x * (cos (π * t) * π) * dv (e3 1) φ (v3 (x * cos (π * t)) (x * sin (π * t)) y) + 0 * dv (e3 2) φ (v3 (x * cos (π * t)) (x * sin (π * t)) y) = π * (x * (cos (π * t) * dv (e3 1) φ (v3 (x * cos (π * t)) (x * sin (π * t)) y) - sin (π * t) * dv (e3 0) φ (v3 (x * cos (π * t)) (x * sin (π * t)) y))) -/ ring)
  obtain ⟨R, R0, hR⟩ := t.inB
  --> R : ℝ;  R0 : R > 0;  hR : InB R φ
  have U0 (θ x y) (h : R + 1 ≤ x ∨ y ≤ -(R + 1) ∨ R + 1 ≤ y) : U 0 (θ, x, y) = 0 :=
    hR _ (lt_of_pow_lt_pow_left₀ 2 (norm_nonneg _) (by rw [nss, ss_cyl, cyl_2]; dsimp only; /-> θ x y : ℝ;  h : R + 1 ≤ x ∨ y ≤ -(R + 1) ∨ R + 1 ≤ y  ⊢ R ^ 2 < x ^ 2 + y ^ 2 -/ rcases h with h | h | h <;> nlinarith only [h, R0, sq_nonneg x, sq_nonneg y]))
  have oe' (θ x y) (h : 0 < x) : Fo x y (fun a => U a (θ, x, y)) = x * (O (cyl θ x y) (φ (cyl θ x y)) (fun k => dv (e3 k) φ (cyl θ x y)) - μ * φ (cyl θ x y) ^ 2) +
    (σ' x * U 0 (θ, x, y) ^ 2 + 2 * σ x * U 0 (θ, x, y) * U 1 (θ, x, y)) := oe θ x y _ _ h
  have Ue (θ x y) : U 0 (θ, x, y) = φ (cyl θ x y) := rfl
  clear_value U
  have NL := HI.box (a := 0) (b := R + 1) (c := -(R + 1)) (d := R + 1) (by linarith) (by linarith)
    (fun θ x y => σ' x * U 0 (θ, x, y) ^ 2 + 2 * σ x * U 0 (θ, x, y) * U 1 (θ, x, y)) (by fun_prop)
  have N0 (θ) : (av fun x y => (fun x y => σ' x * U 0 (θ, x, y) ^ 2 + 2 * σ x * U 0 (θ, x, y) * U 1 (θ, x, y)) (aff 0 (R + 1) x) (aff (-(R + 1)) (R + 1) y)) = 0 := by
    refine (AV.swap (.mk' (by unfold aff; fun_prop) (fun y => ?_) (.const 0))).2
    --> y : ℝ  ⊢ MN (fun y_1 => … (aff 0 (R + 1) y_1) (aff (-(R + 1)) (R + 1) y)) 0
    generalize aff _ _ y = y
    --> ⊢ MN (fun y_1 => … (aff 0 (R + 1) y_1) y) 0
    have := MN.ftc (f := fun x => 2 / (R + 1) * (σ (aff 0 (R + 1) x) * U 0 (θ, aff 0 (R + 1) x, y) ^ 2))
      (g := fun x => (fun x => σ' x * U 0 (θ, x, y) ^ 2 + 2 * σ x * U 0 (θ, x, y) * U 1 (θ, x, y)) (aff 0 (R + 1) x))
      (fun x => ((((sd _).comp x (aff_der 0 (R + 1) x)).fun_mul ((d1 θ y 0 (R + 1) x).fun_pow 2)).const_mul _).congr_deriv (by simp; field_simp)) (by unfold aff; /-> ⊢ Continuous fun x => (fun x => …) ((0 + (R + 1)) / 2 + (R + 1 - 0) / 2 * x) -/ fun_prop)
    --> this : MN (fun x => (fun x => σ' x * U 0 (θ, x, y) ^ 2 + 2 * σ x * U 0 (θ, x, y) * U 1 (θ, x, y)) (aff 0 (R + 1) x)) ((2 / (R + 1) * (σ (aff 0 (R + 1) 1) * U 0 (θ, aff 0 (R + 1) 1, y) ^ 2) - 2 / (R + 1) * (σ (aff 0 (R + 1) (-1)) * U 0 (θ, aff 0 (R + 1) (-1), y) ^ 2)) / 2)
    simpa [s0, U0 θ (R + 1) y (.inl le_rfl)] using this
  simp only [N0, mn_const, mul_zero] at NL
  --> NL : HI (fun q => it q.2.2 * (ind 0 (R + 1) q.2.1 * ind (-(R + 1)) (R + 1) q.1 * (σ' q.2.1 * U 0 (q.2.2, q.2.1, q.1) ^ 2 + 2 * σ q.2.1 * U 0 (q.2.2, q.2.1, q.1) * U 1 (q.2.2, q.2.1, q.1)))) 0
  have L := (HI.sum' (cls l n) fun c hc => HI.box (Mm hc).1 (Mm hc).2.1 (fun θ x y => Qa (M c) (iaf (r c.2) (r (c.2 + 1)) x) (iaf (z c.1) (z (c.1 + 1)) y)
    fun a => U a (θ, x, y)) (by unfold Qa Qd iaf; fun_prop)).le (I.cyl.add NL) fun ⟨y, x, θ⟩ => by
    --> x✝ : ℝ × ℝ × ℝ;  y x θ : ℝ  ⊢ (long)
    rw [← Finset.mul_sum, ← mul_add]; refine mul_le_mul_of_nonneg_left ?_ (it_nn _); dsimp only
    --> ⊢ (∑ i ∈ cls l n, ind (r i.2) (r (i.2 + 1)) x * ind (z i.1) (z (i.1 + 1)) y * Qa (M i) (iaf (r i.2) (r (i.2 + 1)) x) (iaf (z i.1) (z (i.1 + 1)) y) fun a => U a (θ, x, y)) ≤ max x 0 * ((O (cyl θ x y) (φ (cyl θ x y)) fun k => dv (e3 k) φ (cyl θ x y)) - μ * φ (cyl θ x y) ^ 2) + ind 0 (R + 1) x * ind (-(R + 1)) (R + 1) y * (σ' x * U 0 (θ, x, y) ^ 2 + 2 * σ x * U 0 (θ, x, y) * U 1 (θ, x, y))
    refine le_trans (b := ∑ c ∈ cls l n, inc r z c x y * Fo x y fun a => U a (θ, x, y)) (Finset.sum_le_sum fun c hc => inc_le fun a b c' d => ?_) ?_
    --> c : ℕ × ℕ;  hc : c ∈ cls l n;  a : r c.2 < x;  b : x ≤ r (c.2 + 1);  c' : z c.1 < y
    --> d : y ≤ z (c.1 + 1)
    --> ⊢ (Qa (M c) (iaf (r c.2) (r (c.2 + 1)) x) (iaf (z c.1) (z (c.1 + 1)) y) fun a => U a (θ, x, y)) ≤ Fo x y fun a => U a (θ, x, y)
    · obtain ⟨x, hx, rfl⟩ := aff_surj a.le b
      --> hx : |x| ≤ 1;  a : r c.2 < aff (r c.2) (r (c.2 + 1)) x;  b : aff (r c.2) (r (c.2 + 1)) x ≤ r (c.2 + 1)
      --> ⊢ (Qa (M c) (iaf (r c.2) (r (c.2 + 1)) (aff (r c.2) (r (c.2 + 1)) x)) (iaf (z c.1) (z (c.1 + 1)) y) fun a => U a (θ, aff (r c.2) (r (c.2 + 1)) x, y)) ≤ Fo (aff (r c.2) (r (c.2 + 1)) x) y fun a => U a (θ, aff (r c.2) (r (c.2 + 1)) x, y)
      obtain ⟨y, hy, rfl⟩ := aff_surj c'.le d
      --> hy : |y| ≤ 1;  c' : z c.1 < aff (z c.1) (z (c.1 + 1)) y
      --> d : aff (z c.1) (z (c.1 + 1)) y ≤ z (c.1 + 1)
      --> ⊢ (Qa (M c) … (iaf (z c.1) (z (c.1 + 1)) (aff (z c.1) (z (c.1 + 1)) y)) fun a => U a (θ, aff (r c.2) (r (c.2 + 1)) x, aff (z c.1) (z (c.1 + 1)) y)) ≤ Fo (aff (r c.2) (r (c.2 + 1)) x) (aff (z c.1) (z (c.1 + 1)) y) fun a => U a (θ, aff (r c.2) (r (c.2 + 1)) x, aff (z c.1) (z (c.1 + 1)) y)
      rw [iaf_aff (Mm hc).1, iaf_aff (Mm hc).2.1]; /-> ⊢ (Qa (M c) x y …) ≤ … -/ exact inn c hc x y _ hx hy
    --> ⊢ (∑ c ∈ cls l n, inc r z c x y * Fo x y fun a => U a (θ, x, y)) ≤ …
    rw [← Finset.sum_mul, inc_sum hr hz]
    --> ⊢ (ind (r 0) (r n) x * ind (z 0) (z l) y * Fo x y fun a => U a (θ, x, y)) ≤ …
    by_cases! h : x ≤ 0
    --> h : x ≤ 0
    · simp [ind_eq, h, h.not_gt, (h.trans r0.le).not_gt]
    --> h : 0 < x
    trans Fo x y fun a => U a (θ, x, y)
    --> ⊢ (ind (r 0) (r n) x * ind (z 0) (z l) y * Fo x y fun a => U a (θ, x, y)) ≤ Fo x y fun a => U a (θ, x, y)
    · have := out x y (fun a => U a (θ, x, y)) h
      --> this : (x ≤ r 0 ∨ r n < x) ∨ y ≤ z 0 ∨ z l < y → 0 ≤ Fo x y fun a => U a (θ, x, y)
      simp only [ind_eq]; /-> ⊢ (((if r 0 < x ∧ x ≤ r n then 1 else 0) * if z 0 < y ∧ y ≤ z l then 1 else 0) * Fo x y fun a => U a (θ, x, y)) ≤ Fo x y fun a => U a (θ, x, y) -/ split_ifs <;> simp <;> apply this <;> grind only
    --> ⊢ (Fo x y fun a => U a (θ, x, y)) ≤ …
    rw [oe' θ x y h, max_eq_left h.le]
    --> ⊢ x * … + … ≤ x * ((O (cyl θ x y) (φ (cyl θ x y)) fun k => dv (e3 k) φ (cyl θ x y)) - μ * φ (cyl θ x y) ^ 2) + ind 0 (R + 1) x * ind (-(R + 1)) (R + 1) y * (σ' x * U 0 (θ, x, y) ^ 2 + 2 * σ x * U 0 (θ, x, y) * U 1 (θ, x, y))
    by_cases! k : R + 1 ≤ x ∨ y ≤ -(R + 1) ∨ R + 1 ≤ y
    --> k : R + 1 ≤ x ∨ y ≤ -(R + 1) ∨ R + 1 ≤ y
    · simp [U0 θ x y k]
    --> k : x < R + 1 ∧ -(R + 1) < y ∧ y < R + 1
    · simp only [ind_eq, h, k.1.le, k.2.1, k.2.2.le]; /-> ⊢ … ≤ … + ((if True ∧ True then 1 else 0) * if True ∧ True then 1 else 0) * … -/ simp
  --> L : ∑ i ∈ cls l n, 2 * π * ((r (i.2 + 1) - r i.2) * (z (i.1 + 1) - z i.1) * mn fun t => av fun x y => Qa (M i) (iaf (r i.2) (r (i.2 + 1)) (aff (r i.2) (r (i.2 + 1)) x)) (iaf (z i.1) (z (i.1 + 1)) (aff (z i.1) (z (i.1 + 1)) y)) fun a => U a (π * t, aff (r i.2) (r (i.2 + 1)) x, aff (z i.1) (z (i.1 + 1)) y)) ≤ A + 0
  choose! v V1 V2 using fun c hc => (ok c hc).use3 (fun a q => U a (π * q.1, aff (r c.2) (r (c.2 + 1)) q.2.1, aff (z c.1) (z (c.1 + 1)) q.2.2))
    (fun a => by unfold aff; fun_prop) (fun t x y => d1 (π * t) (aff (z c.1) (z (c.1 + 1)) y) (r c.2) (r (c.2 + 1)) x) (fun t x y => d2 (π * t) (aff (r c.2) (r (c.2 + 1)) x) (z c.1) (z (c.1 + 1)) y) (fun t x y => d3 (aff (r c.2) (r (c.2 + 1)) x) (aff (z c.1) (z (c.1 + 1)) y) t) (by simp [Ue, cyl]) (dofs r z φ c) (by simp only [Ue]; /-> c : ℕ × ℕ;  hc : c ∈ cls l n  ⊢ dofs r z φ c = fun t => dof fun x y => φ (cyl (π * t) (aff (r c.2) (r (c.2 + 1)) x) (aff (z c.1) (z (c.1 + 1)) y)) -/ rfl)
  --> v : ℕ × ℕ → ℝ
  --> V1 : ∀ c ∈ cls l n, MN (fun t => (Qd 5 (K c) fun a => dofs r z φ c t a - mn fun x => dofs r z φ c x a) + ac c * (dofs r z φ c t 3 - mn fun x => dofs r z φ c x 3) ^ 2) (v c)
  --> V2 : ∀ c ∈ cls l n, (Qd 5 (K c) fun a => mn fun x => dofs r z φ c x a) + v c ≤ mn fun t => av fun x y => Qa (M c) x y fun a => U a (π * (t, x, y).1, aff (r c.2) (r (c.2 + 1)) (t, x, y).2.1, aff (z c.1) (z (c.1 + 1)) (t, x, y).2.2)
  have C (t j i) : dofs r z φ (j, i) t 4 = dofs r z φ (j, i + 1) t 0 ∧ dofs r z φ (j, i) t 2 = dofs r z φ (j + 1, i) t 1 := by simp [dofs, dof]
  have k0 := D0 (fun c a => mn (dofs r z φ c · a)) fun j i => by simp only [C, and_self]
  --> k0 : 0 ≤ (∑ c ∈ cls l n, are r z c * Qd 5 (K c) fun a => mn fun x => dofs r z φ c x a) + ∑ k ∈ Finset.range m, (∑ c ∈ cls l n, are r z c * ek k c * mn fun x => dofs r z φ c x 3) ^ 2
  have k1 := (MN.const 0).le (MN.sum (cls l n) fun c hc => (V1 c hc).mul (are r z c)) fun t _ =>
    D1 (fun c a => dofs r z φ c t a - mn (dofs r z φ c · a)) fun j i => by simp only [C, and_self]
  --> k1 : 0 ≤ ∑ i ∈ cls l n, are r z i * v i
  have k2 := Finset.sum_le_sum fun c hc => mul_le_mul_of_nonneg_left (V2 c hc) (Mm hc).2.2.2.le
  --> k2 : ∑ i ∈ cls l n, are r z i * ((Qd 5 (K i) fun a => mn fun x => dofs r z φ i x a) + v i) ≤ ∑ i ∈ cls l n, are r z i * mn fun t => av fun x y => Qa (M i) x y fun a => U a (π * (t, x, y).1, aff (r i.2) (r (i.2 + 1)) (t, x, y).2.1, aff (z i.1) (z (i.1 + 1)) (t, x, y).2.2)
  simp only [mul_add, Finset.sum_add_distrib] at k2
  --> k2 : (∑ x ∈ cls l n, are r z x * Qd 5 (K x) fun a => mn fun x_1 => dofs r z φ x x_1 a) + ∑ x ∈ cls l n, are r z x * v x ≤ ∑ x ∈ cls l n, are r z x * mn fun t => av fun x_1 y => Qa (M x) x_1 y fun a => U a (π * t, aff (r x.2) (r (x.2 + 1)) x_1, aff (z x.1) (z (x.1 + 1)) y)
  rw [← Finset.mul_sum, Finset.sum_congr rfl fun c hc => by simp only [iaf_aff (Mm hc).1, iaf_aff (Mm hc).2.1]; rfl] at L
  --> L : (2 * π * ∑ c ∈ cls l n, (r (c.2 + 1) - r c.2) * (z (c.1 + 1) - z c.1) * mn fun t => av fun x y => Qa (M c) x y fun a => U a (π * t, aff (r c.2) (r (c.2 + 1)) x, aff (z c.1) (z (c.1 + 1)) y)) ≤ A + 0
  simp only [are] at k0 k1 k2 ⊢
  --> k0 : 0 ≤ (∑ c ∈ cls l n, (r (c.2 + 1) - r c.2) * (z (c.1 + 1) - z c.1) * …) + ∑ k ∈ Finset.range m, (∑ c ∈ cls l n, (r (c.2 + 1) - r c.2) * (z (c.1 + 1) - z c.1) * ek k c * mn fun x => dofs r z φ c x 3) ^ 2
  --> k1 : 0 ≤ ∑ i ∈ cls l n, (r (i.2 + 1) - r i.2) * (z (i.1 + 1) - z i.1) * v i
  --> k2 : (∑ x ∈ cls l n, (r (x.2 + 1) - r x.2) * (z (x.1 + 1) - z x.1) * …) + ∑ x ∈ cls l n, (r (x.2 + 1) - r x.2) * (z (x.1 + 1) - z x.1) * v x ≤ ∑ x ∈ cls l n, (r (x.2 + 1) - r x.2) * (z (x.1 + 1) - z x.1) * …
  --> ⊢ 0 ≤ A + 2 * π * ∑ i ∈ Finset.range m, (∑ c ∈ cls l n, (r (c.2 + 1) - r c.2) * (z (c.1 + 1) - z c.1) * ek i c * mn fun x => dofs r z φ c x 3) ^ 2
  linear_combination L + 2 * π * (k0 + k1 + k2)
end cylin
end PartB3

section PartC1
/-! Taylor models. -/
open Numerics
section TM
open Finset (range)
structure Cx where
  x : ℝ
  y : ℝ
  σ : ℝ
  hx : |x| ≤ 1
  hy : |y| ≤ 1
  hσ : 0 < σ
def tL (X : Cx) (a : ℕ → ℝ) : ℝ := a 1 * X.x + a 2 * X.y
def tQ (X : Cx) (a : ℕ → ℝ) : ℝ := a 3 * X.x * X.x + a 4 * X.x * X.y + a 5 * X.y * X.y
def En (X : Cx) (a : ℕ → ℝ) (v : ℝ) : Prop := ∃ e, |e| ≤ a 6 ∧ v = a 0 + tL X a + tQ X a + e
def rad (a : ℕ → ℝ) : ℝ := trad (a 1) (a 2) (a 3) (a 4) (a 5) (a 6)
def tM (a b : ℕ → ℝ) (k : ℕ) : ℝ := tmul k (a 0) (a 1) (a 2) (a 3) (a 4) (a 5) (a 6) (b 0) (b 1) (b 2) (b 3) (b 4) (b 5) (b 6)
def tC (a : ℕ → ℝ) (k : ℕ) : ℝ := tcen k (a k)
variable {X : Cx} {a b : ℕ → ℝ} {u v : ℝ}
lemma ab_a {x y A B : ℝ} (h : |x| ≤ A) (k : |y| ≤ B) : |x + y| ≤ A + B := (abs_add_le _ _).trans (add_le_add h k)
lemma ab_m {x y A B : ℝ} (h : |x| ≤ A) (k : |y| ≤ B) : |x * y| ≤ A * B := by
  rw [abs_mul]; exact mul_le_mul h k (abs_nonneg _) ((abs_nonneg _).trans h)
lemma ab_1 {x y A : ℝ} (h : |x| ≤ A) (k : |y| ≤ 1) : |x * y| ≤ A := by simpa only [mul_one] using ab_m h k
lemma tL_le (X a) : |tL X a| ≤ |a 1| + |a 2| := ab_a (ab_1 le_rfl X.hx) (ab_1 le_rfl X.hy)
lemma tQ_le (X a) : |tQ X a| ≤ |a 3| + |a 4| + |a 5| :=
  ab_a (ab_a (ab_1 (ab_1 le_rfl X.hx) X.hx) (ab_1 (ab_1 le_rfl X.hx) X.hy)) (ab_1 (ab_1 le_rfl X.hy) X.hy)
lemma En.cast (h : En X a u) (e : u = v) : En X a v := e ▸ h
lemma En.rd (h : En X a u) : |u - a 0| ≤ rad a := by
  obtain ⟨e, h, rfl⟩ := h
  --> e : ℝ;  h : |e| ≤ a 6  ⊢ |a 0 + tL X a + tQ X a + e - a 0| ≤ rad a
  exact le_of_eq_of_le (congrArg abs (by ring)) (ab_a (ab_a (tL_le X a) (tQ_le X a)) h)
lemma En.err {s e : ℝ} (h : |v - s| ≤ e) : En X (fun k => terr k s e) v := ⟨v - s, by simpa [terr] using h, by simp [terr, tL, tQ]⟩
lemma En.box {m : ℝ} (h : 0 ≤ v) (k : v ≤ m) : En X (fun k => terr k (m / 2) (m / 2)) v := .err (abs_le.2 ⟨by linarith, by linarith⟩)
lemma En.add (h : En X a u) (k : En X b v) : En X (fun k => a k + b k) (u + v) := by
  obtain ⟨e, h, rfl⟩ := h; obtain ⟨f, k, rfl⟩ := k
  --> e : ℝ;  h : |e| ≤ a 6;  f : ℝ;  k : |f| ≤ b 6
  --> ⊢ En X (fun k => a k + b k) (a 0 + tL X a + tQ X a + e + (b 0 + tL X b + tQ X b + f))
  exact ⟨_, ab_a h k, by simp only [tL, tQ]; /-> ⊢ a 0 + (a 1 * X.x + a 2 * X.y) + (a 3 * X.x * X.x + a 4 * X.x * X.y + a 5 * X.y * X.y) + e + (b 0 + (b 1 * X.x + b 2 * X.y) + (b 3 * X.x * X.x + b 4 * X.x * X.y + b 5 * X.y * X.y) + f) = a 0 + b 0 + ((a 1 + b 1) * X.x + (a 2 + b 2) * X.y) + ((a 3 + b 3) * X.x * X.x + (a 4 + b 4) * X.x * X.y + (a 5 + b 5) * X.y * X.y) + (e + f) -/ ring⟩
lemma En.sm (h : En X a u) (s : ℝ) : En X (fun k => tsm k s (a k)) (s * u) := by
  obtain ⟨e, h, rfl⟩ := h
  --> e : ℝ;  h : |e| ≤ a 6  ⊢ En X (fun k => tsm k s (a k)) (s * (a 0 + tL X a + tQ X a + e))
  exact ⟨s * e, ab_m le_rfl h, by simp [tL, tQ, tsm]; /-> ⊢ s * (a 0 + (a 1 * X.x + a 2 * X.y) + (a 3 * X.x * X.x + a 4 * X.x * X.y + a 5 * X.y * X.y) + e) = s * a 0 + (s * a 1 * X.x + s * a 2 * X.y) + (s * a 3 * X.x * X.x + s * a 4 * X.x * X.y + s * a 5 * X.y * X.y) + s * e -/ ring⟩
lemma En.cen (h : En X a u) : En X (tC a) (u - a 0) := by
  obtain ⟨e, h, rfl⟩ := h
  --> e : ℝ;  h : |e| ≤ a 6  ⊢ En X (tC a) (a 0 + tL X a + tQ X a + e - a 0)
  exact ⟨e, h, by simp [tL, tQ, tC, tcen]; /-> ⊢ a 0 + (a 1 * X.x + a 2 * X.y) + (a 3 * X.x * X.x + a 4 * X.x * X.y + a 5 * X.y * X.y) + e - a 0 = a 1 * X.x + a 2 * X.y + (a 3 * X.x * X.x + a 4 * X.x * X.y + a 5 * X.y * X.y) + e -/ ring⟩
lemma En.mul (h : En X a u) (k : En X b v) : En X (tM a b) (u * v) := by
  obtain ⟨e, h, rfl⟩ := h; obtain ⟨f, k, rfl⟩ := k
  --> e : ℝ;  h : |e| ≤ a 6;  f : ℝ;  k : |f| ≤ b 6
  --> ⊢ En X (tM a b) ((a 0 + tL X a + tQ X a + e) * (b 0 + tL X b + tQ X b + f))
  have p (a : ℕ → ℝ) := ab_a (ab_a (le_refl |a 0|) (tL_le X a)) (tQ_le X a)
  --> p : ∀ (a : ℕ → ℝ), |a 0 + tL X a + tQ X a| ≤ |a 0| + (|a 1| + |a 2|) + (|a 3| + |a 4| + |a 5|)
  exact ⟨_, ab_a (ab_a (ab_a (ab_m (tL_le X a) (tQ_le X b)) (ab_m (tQ_le X a) (ab_a (tL_le X b) (tQ_le X b)))) (ab_m h (ab_a (p b) k))) (ab_m (p a) k),
    by simp [tL, tQ, tM, tmul]; ring⟩
lemma rs_rem {e m : ℝ} (h : |e| ≤ m) (m1 : m < 1) : |1 / √(1 + e) - (1 - e / 2 + 3 / 8 * e ^ 2)| ≤ 3 / 8 * m ^ 3 / (1 - m) := by
  have e1 := (abs_le.1 h).1
  --> e1 : -m ≤ e
  have y0 : 0 < √(1 + e) := Real.sqrt_pos.2 (by linarith)
  have y2 : e = √(1 + e) ^ 2 - 1 := by rw [Real.sq_sqrt] <;> linarith
  generalize √(1 + e) = y at *
  --> y : ℝ;  y0 : 0 < y;  y2 : e = y ^ 2 - 1
  --> ⊢ |1 / y - (1 - e / 2 + 3 / 8 * e ^ 2)| ≤ 3 / 8 * m ^ 3 / (1 - m)
  have a : |(-e) ^ 3| ≤ m ^ 3 := by rw [abs_pow, abs_neg]; /-> ⊢ |e| ^ 3 ≤ m ^ 3 -/ gcongr
  have b : |(3 * y ^ 2 + 9 * y + 8) / (8 * y * (y + 1) ^ 3)| ≤ 3 / 8 / (1 - m) := by
    rw [abs_of_pos (by positivity)]
    --> ⊢ (3 * y ^ 2 + 9 * y + 8) / (8 * y * (y + 1) ^ 3) ≤ 3 / 8 / (1 - m)
    refine le_trans (b := 3 / 8 / y ^ 2) ?_ (by gcongr <;> linarith)
    --> ⊢ (3 * y ^ 2 + 9 * y + 8) / (8 * y * (y + 1) ^ 3) ≤ 3 / 8 / y ^ 2
    rw [div_le_div_iff₀ (by positivity) (by positivity)]; /-> ⊢ (3 * y ^ 2 + 9 * y + 8) * y ^ 2 ≤ 3 / 8 * (8 * y * (y + 1) ^ 3) -/ nlinarith only [y0, sq_nonneg y]
  refine le_of_eq_of_le (congrArg abs ?_) ((ab_m a b).trans (le_of_eq (by ring)))
  --> ⊢ 1 / y - (1 - e / 2 + 3 / 8 * e ^ 2) = (-e) ^ 3 * ((3 * y ^ 2 + 9 * y + 8) / (8 * y * (y + 1) ^ 3))
  rw [y2]; field_simp; /-> ⊢ (2 * 8 - y * ((2 - (y ^ 2 - 1)) * 8 + (y ^ 2 - 1) ^ 2 * 2 * 3)) * (y + 1) ^ 3 = -((y ^ 2 - 1) ^ 3 * 2 * (y * (y * 3 + 9) + 8)) -/ ring
lemma En.rs (h : En X a u) (g : rad a < 0.61 * a 0) : En X (fun k => trs k (a 0) (rad a) (tC a k) (tM (tC a) (tC a) k)) (1 / √u) := by
  have a0 : 0 < a 0 := by linarith [(abs_nonneg _).trans h.rd]
  have r := rs_rem (e := (u - a 0) / a 0) (m := rad a / a 0) (by rw [abs_div, abs_of_pos a0]; gcongr; exact h.rd) (by rw [div_lt_one a0]; /-> ⊢ rad a < a 0 -/ linarith)
  --> r : |1 / √(1 + (u - a 0) / a 0) - (1 - (u - a 0) / a 0 / 2 + 3 / 8 * ((u - a 0) / a 0) ^ 2)| ≤ 3 / 8 * (rad a / a 0) ^ 3 / (1 - rad a / a 0)
  rw [show 1 + (u - a 0) / a 0 = u / a 0 by field_simp; ring, Real.sqrt_div' _ a0.le, one_div_div, ← add_sub_cancel_right (_ - _) 1] at r
  --> r : |√(a 0) / √u - … + 1 - 1| ≤ …
  simp only [trs, if_pos g]
  --> ⊢ En X (fun k => tsm k (1 / √(a 0)) (terr k 1 (3 / 8 * (rad a / a 0) ^ 3 / (1 - rad a / a 0)) + tsm k (-1 / (2 * a 0)) (tC a k) + tsm k (3 / (8 * a 0 ^ 2)) (tM (tC a) (tC a) k))) (1 / √u)
  refine ((((En.err r).add (h.cen.sm _)).add ((h.cen.mul h.cen).sm _)).sm _).cast ?_
  --> ⊢ 1 / √(a 0) * (√(a 0) / √u - (1 - (u - a 0) / a 0 / 2 + 3 / 8 * ((u - a 0) / a 0) ^ 2) + 1 + -1 / (2 * a 0) * (u - a 0) + 3 / (8 * a 0 ^ 2) * ((u - a 0) * (u - a 0))) = 1 / √u
  have := Real.sqrt_pos.2 a0
  --> this : 0 < √(a 0)
  simp only [div_eq_mul_inv _ √u]; generalize (√u)⁻¹ = w
  --> w : ℝ  ⊢ 1 / √(a 0) * (√(a 0) * w - … + 1 + -1 / (2 * a 0) * (u - a 0) + …) = 1 * w
  field_simp; /-> ⊢ √(a 0) * w * a 0 ^ 2 * 2 * 8 - (a 0 * (a 0 * 2 - (u - a 0)) * 8 + (u - a 0) ^ 2 * 2 * 3) + a 0 ^ 2 * 2 * 8 + -(a 0 * (u - a 0) * 8) + (u - a 0) ^ 2 * 2 * 3 = √(a 0) * w * a 0 ^ 2 * 2 * 8 -/ ring
structure Ew (X : Cx) (k : ℤ) (a : ℕ → ℝ) (v : ℝ) : Prop where
  en : En X a (v * X.σ ^ k)
variable {k l n : ℤ} {o : ℕ → ℝ}
lemma En.w (h : En X a u) : Ew X 0 a u := ⟨by simpa using h⟩
lemma Ew.e0 (h : Ew X 0 a u) : En X a u := by simpa using h.1
lemma Ew.cast (h : Ew X k a u) (e : u = v) : Ew X k a v := e ▸ h
lemma Ew.wt (h : Ew X 0 a u) (e : u = v * X.σ) : Ew X 1 a v := ⟨by simpa [e] using h.1⟩
lemma Ew.cst (X) (s : ℝ) (o) (e : o = fun k => tcs k s) : Ew X 0 o s := e ▸ En.w ⟨0, by simp [tcs], by simp [tcs, tL, tQ]⟩
lemma Ew.box (X) (h : 0 ≤ v ∧ v ≤ 1) (o) (e : o = fun k => terr k (1 / 2) (1 / 2)) : Ew X 0 o v := e ▸ (En.box h.1 h.2).w
lemma Ew.add (h : Ew X k a u) (g : Ew X k b v) (o) (e : o = fun k => a k + b k) : Ew X k o (u + v) := e ▸ ⟨(h.1.add g.1).cast (by ring)⟩
lemma Ew.sm (h : Ew X k a u) (s : ℝ) (o) (e : o = fun k => tsm k s (a k)) : Ew X k o (s * u) := e ▸ ⟨(h.1.sm s).cast (by ring)⟩
lemma Ew.sub (h : Ew X k a u) (g : Ew X k b v) (o) (e : o = fun k => tsub k (a k) (b k)) : Ew X k o (u - v) :=
  (h.add (g.sm (-1) _ rfl) o (by subst e; funext k; simp only [tsub, tsm]; split_ifs <;> simp [sub_eq_add_neg])).cast (by ring)
lemma Ew.mul (h : Ew X k a u) (g : Ew X l b v) (n) (w : k + l = n) (o) (e : o = tM a b) : Ew X n o (u * v) :=
  e ▸ ⟨(h.1.mul g.1).cast (by rw [← w, zpow_add₀ X.hσ.ne']; /-> ⊢ u * X.σ ^ k * (v * X.σ ^ l) = u * v * (X.σ ^ k * X.σ ^ l) -/ ring)⟩
lemma Ew.lift (h : Ew X k a u) (g : Ew X l b 1) (n) (w : k + l = n) (o) (e : o = tM a b) : Ew X n o u := (h.mul g n w o e).cast (mul_one _)
lemma Ew.pos (h : Ew X k a u) (g : rad a < a 0) : 0 < u :=
  (mul_pos_iff_of_pos_right (zpow_pos X.hσ k)).1 (by linarith [(abs_le.1 h.1.rd).1])
def rsv (a : ℕ → ℝ) (u : ℝ) : ℝ := if rad a < 0.61 * a 0 then 1 / √u else 0
lemma Ew.rs (h : Ew X k a u) (n) (w : k = -n * 2) (d dd o : ℕ → ℝ) (e1 : d = tC a) (e2 : dd = tM d d)
    (e : o = fun k => trs k (a 0) (rad a) (d k) (dd k)) : Ew X n o (rsv a u) := by
  subst e e2 e1; unfold rsv; split_ifs with g
  --> g : rad a < 0.61 * a 0
  --> ⊢ Ew X n (fun k => trs k (a 0) (rad a) (tC a k) (tM (tC a) (tC a) k)) (1 / √u)
  · refine ⟨(h.1.rs g).cast ?_⟩
    --> ⊢ 1 / √(u * X.σ ^ k) = 1 / √u * X.σ ^ n
    rw [w, zpow_mul, zpow_ofNat, Real.sqrt_mul' _ (sq_nonneg _), Real.sqrt_sq (zpow_pos X.hσ _).le]; /-> ⊢ 1 / (√u * X.σ ^ (-n)) = 1 / √u * X.σ ^ n -/ simp [mul_comm]
  --> g : ¬rad a < 0.61 * a 0  ⊢ Ew X n (fun k => trs k (a 0) (rad a) (tC a k) (tM (tC a) (tC a) k)) 0
  · exact ⟨0, by simp [trs, g], by simp [trs, g, tL, tQ]⟩
lemma Ew.rs1 (h : Ew X k o (rsv a u)) (g : rad a < 0.61 * a 0) : Ew X k o (1 / √u) := h.cast (if_pos g)
lemma Ew.sel {m : ℝ} (h : Ew X 0 b (v * rsv a u)) (v0 : 0 ≤ v) (v1 : v / √u ≤ m) (o) (e : o = fun k => tsel k (a 0) (rad a) (b k) m) : Ew X 0 o (v / √u) := by
  subst e; unfold rsv at h; unfold tsel; split_ifs at h ⊢
  --> h✝ : rad a < 0.61 * a 0;  h : Ew X 0 b (v * (1 / √u))  ⊢ Ew X 0 (fun k => b k) (v / √u)
  · exact h.cast (by ring)
  --> h✝ : ¬rad a < 0.61 * a 0;  h : Ew X 0 b (v * 0)  ⊢ Ew X 0 (fun k => terr k (m / 2) (m / 2)) (v / √u)
  · exact (En.box (by positivity) v1).w
lemma Ew.unit (h : Ew X 0 b (v * rsv a u)) (g : 0 ≤ v ∧ v ^ 2 ≤ u) (o) (e : o = fun k => tsel k (a 0) (rad a) (b k) 1) : Ew X 0 o (v / √u) :=
  h.sel g.1 (div_le_one_of_le₀ (Real.le_sqrt_of_sq_le g.2) (Real.sqrt_nonneg _)) o e
lemma Ew.sqrt (h : Ew X 0 b (u * rsv a u)) (g : Ew X 0 a u) (u0 : 0 ≤ u) (o) (e : o = fun k => tsel k (a 0) (rad a) (b k) √(a 0 + rad a)) : Ew X 0 o √u :=
  (h.sel u0 (by rw [Real.div_sqrt]; gcongr; linarith [(abs_le.1 g.e0.rd).2]) o e).cast Real.div_sqrt
lemma Ew.max0 (h : Ew X k a u) (o) (e : o = fun k => tpos k (a 0) (rad a) (a k)) : Ew X k o (max u 0) := by
  subst e; constructor; rw [max_mul_of_nonneg _ _ (zpow_pos X.hσ k).le, zero_mul]; unfold tpos
  --> ⊢ En X (fun k => if rad a + 1e-6 < a 0 then a k else terr k (max (a 0 + rad a) 0 / 2) (max (a 0 + rad a) 0 / 2)) (max (u * X.σ ^ k) 0)
  obtain ⟨r1, r2⟩ := abs_le.1 h.1.rd
  --> r1 : -rad a ≤ u * X.σ ^ k - a 0;  r2 : u * X.σ ^ k - a 0 ≤ rad a
  split_ifs with g
  --> g : rad a + 1e-6 < a 0  ⊢ En X (fun k => a k) (max (u * X.σ ^ k) 0)
  · exact h.1.cast (max_eq_left (by linarith)).symm
  --> g : ¬rad a + 1e-6 < a 0
  --> ⊢ En X (fun k => terr k (max (a 0 + rad a) 0 / 2) (max (a 0 + rad a) 0 / 2)) (max (u * X.σ ^ k) 0)
  · exact En.box (le_max_right _ _) (max_le_max (by linarith) le_rfl)
def Pol (n : ℕ) (p : ℕ → ℕ → ℝ) (t u : ℝ) : ℝ := ∑ i ∈ range n, (∑ j ∈ range (n - i), p i j * u ^ j) * t ^ i
lemma shift1 (n : ℕ) (f : ℕ → ℝ) (x t : ℝ) :
    ∑ i ∈ range n, f i * x ^ i = ∑ a ∈ range n, (∑ i ∈ range (n - a), f (a + i) * (chs a i * t ^ i)) * (x - t) ^ a := by
  simp only [Finset.sum_mul]; rw [← Finset.sum_range_diag_flip]
  --> ⊢ ∑ i ∈ range n, f i * x ^ i = ∑ m ∈ range n, ∑ k ∈ range (m + 1), f (k + (m - k)) * (chs k (m - k) * t ^ (m - k)) * (x - t) ^ k
  refine Finset.sum_congr rfl fun i _ => ?_
  --> i : ℕ;  x✝ : i ∈ range n
  --> ⊢ f i * x ^ i = ∑ k ∈ range (i + 1), f (k + (i - k)) * (chs k (i - k) * t ^ (i - k)) * (x - t) ^ k
  conv_lhs => rw [← sub_add_cancel x t, add_pow, Finset.mul_sum]
  --> ⊢ ∑ i_1 ∈ range (i + 1), f i * ((x - t) ^ i_1 * t ^ (i - i_1) * ↑(i.choose i_1)) = …
  refine Finset.sum_congr rfl fun a h => ?_
  --> a : ℕ;  h : a ∈ range (i + 1)
  --> ⊢ f i * ((x - t) ^ a * t ^ (i - a) * ↑(i.choose a)) = f (a + (i - a)) * (chs a (i - a) * t ^ (i - a)) * (x - t) ^ a
  rw [chs, Nat.add_sub_cancel' (Finset.mem_range_succ_iff.1 h)]; /-> ⊢ f i * ((x - t) ^ a * t ^ (i - a) * ↑(i.choose a)) = f i * (↑(i.choose a) * t ^ (i - a)) * (x - t) ^ a -/ ring
lemma shift2 (f : ℕ) (x y t u : ℝ) : Pol (nn f) (pc f) x y = ∑ b ∈ range (nn f), ∑ a ∈ range (nn f - b), pq f t u a b * (x - t) ^ a * (y - u) ^ b := by
  have A (i) := shift1 (nn f - i) (pc f i) y u
  --> A : ∀ (i : ℕ), ∑ i_1 ∈ range (nn f - i), pc f i i_1 * y ^ i_1 = ∑ a ∈ range (nn f - i), (∑ i_1 ∈ range (nn f - i - a), pc f i (a + i_1) * (chs a i_1 * u ^ i_1)) * (y - u) ^ a
  have B (b) := shift1 (nn f - b) (fun i => ∑ j ∈ range (nn f - i - b), pc f i (b + j) * (chs b j * u ^ j)) x t
  --> B : ∀ (b : ℕ), ∑ i ∈ range (nn f - b), (∑ j ∈ range (nn f - i - b), pc f i (b + j) * (chs b j * u ^ j)) * x ^ i = ∑ a ∈ range (nn f - b), (∑ i ∈ range (nn f - b - a), (∑ j ∈ range (nn f - (a + i) - b), pc f (a + i) (b + j) * (chs b j * u ^ j)) * (chs a i * t ^ i)) * (x - t) ^ a
  simp only [Pol, A, pq, ← Finset.sum_mul, ← B]
  --> ⊢ ∑ x_1 ∈ range (nn f), (∑ a ∈ range (nn f - x_1), (∑ i ∈ range (nn f - x_1 - a), pc f x_1 (a + i) * (chs a i * u ^ i)) * (y - u) ^ a) * x ^ x_1 = ∑ x_1 ∈ range (nn f), (∑ i ∈ range (nn f - x_1), (∑ j ∈ range (nn f - i - x_1), pc f i (x_1 + j) * (chs x_1 j * u ^ j)) * x ^ i) * (y - u) ^ x_1
  simp only [Finset.sum_mul (range (nn f - _))]
  --> ⊢ ∑ x_1 ∈ range (nn f), ∑ i ∈ range (nn f - x_1), (∑ i_1 ∈ range (nn f - x_1 - i), pc f x_1 (i + i_1) * (chs i i_1 * u ^ i_1)) * (y - u) ^ i * x ^ x_1 = ∑ x_1 ∈ range (nn f), ∑ i ∈ range (nn f - x_1), … * (y - u) ^ x_1
  rw [Finset.sum_comm' (t' := range (nn f)) (s' := fun b => range (nn f - b)) (by simp only [Finset.mem_range]; /-> ⊢ ∀ (x y : ℕ), x < nn f ∧ y < nn f - x ↔ x < nn f - y ∧ y < nn f -/ omega)]
  --> ⊢ ∑ y_1 ∈ range (nn f), ∑ x_1 ∈ range (nn f - y_1), (∑ i ∈ range (nn f - x_1 - y_1), pc f x_1 (y_1 + i) * (chs y_1 i * u ^ i)) * (y - u) ^ y_1 * x ^ x_1 = …
  exact Finset.sum_congr rfl fun b _ => Finset.sum_congr rfl fun i _ => by ring
lemma nn3 (f : ℕ) : 3 ≤ nn f := by
  induction f using Nat.strong_induction_on with | _ f ih =>
  --> ih : ∀ m < f, 3 ≤ nn m
  rw [nn]; split_ifs
  --> h✝ : f < 5  ⊢ 3 ≤ nn0 f + 3
  · omega
  --> h✝ : ¬f < 5  ⊢ 3 ≤ nn ((f - 5) / 2) + (f - 5) % 2
  · have := ih ((f - 5) / 2) (by omega); /-> this : 3 ≤ nn ((f - 5) / 2) -/ omega
def PolB (X : Cx) (t0 u0 rt ru : ℝ) (A B C D E : ℕ → ℝ) (t u : ℝ) : Prop := ∀ (f) (q o : ℕ → ℝ), q = (fun k => pcf f k t0 u0 rt ru) →
  o = (fun k => tpol k (q 0) (q 1) (q 2) (q 3) (q 4) (q 5) (q 6) (A k) (B k) (C k) (D k) (E k)) → Ew X 0 o (Pol (nn f) (pc f) t u)
lemma Ew.pol (h : Ew X 0 a u) (g : Ew X 0 b v) (A B C D E : ℕ → ℝ) (e1 : A = tC a) (e2 : B = tC b) (e3 : C = tM A A) (e4 : D = tM A B) (e5 : E = tM B B) :
    PolB X (a 0) (b 0) (rad a) (rad b) A B C D E u v := by
  rintro f q o rfl rfl; subst e5 e4 e3 e2 e1
  --> f : ℕ  ⊢ (long)
  have x := h.e0.cen; have y := g.e0.cen
  --> x : En X (tC a) (u - a 0);  y : En X (tC b) (v - b 0)  ⊢ (long)
  have T : |pq f (a 0) (b 0) 0 0 + (∑ j ∈ range (nn f), ∑ i ∈ range (nn f - j), if i + j < 3 then 0 else pq f (a 0) (b 0) i j * (u - a 0) ^ i * (v - b 0) ^ j)
      - pq f (a 0) (b 0) 0 0| ≤ ptl f (a 0) (b 0) (rad a) (rad b) := by
    rw [add_sub_cancel_left]
    --> ⊢ |…| ≤ ptl f (a 0) (b 0) (rad a) (rad b)
    refine (Finset.abs_sum_le_sum_abs _ _).trans (Finset.sum_le_sum fun j _ => (Finset.abs_sum_le_sum_abs _ _).trans (Finset.sum_le_sum fun i _ => ?_))
    --> j : ℕ;  x✝¹ : j ∈ range (nn f);  i : ℕ;  x✝ : i ∈ range (nn f - j)  ⊢ (long)
    by_cases c : i + j < 3
    --> c : i + j < 3  ⊢ (long)
    · simp only [if_pos c, abs_zero, le_refl]
    --> c : ¬i + j < 3  ⊢ (long)
    · rw [if_neg c, if_neg c]
      exact ab_m (ab_m le_rfl (by rw [abs_pow]; exact pow_le_pow_left₀ (abs_nonneg _) h.e0.rd _)) (by rw [abs_pow]; /-> ⊢ |v - b 0| ^ j ≤ (fun k j => (if k = 0 then a 0 else if k = 1 then b 0 else if k = 2 then rad a else rad b) ^ j) 3 j -/ exact pow_le_pow_left₀ (abs_nonneg _) g.e0.rd _)
  refine (((((((En.err T).add (x.sm _)).add (y.sm _)).add ((x.mul x).sm _)).add ((x.mul y).sm _)).add ((y.mul y).sm _)).cast ?_).w
  rw [shift2 f u v (a 0) (b 0)]
  obtain ⟨n, hn⟩ := Nat.exists_eq_add_of_le' (nn3 f)
  --> n : ℕ;  hn : nn f = n + 3  ⊢ (long)
  have key (G : ℕ → ℕ → ℝ) : ∑ j ∈ range (n + 3), ∑ i ∈ range (n + 3 - j), G i j =
      (∑ j ∈ range (n + 3), ∑ i ∈ range (n + 3 - j), if i + j < 3 then 0 else G i j) + G 0 0 + G 1 0 + G 0 1 + G 2 0 + G 1 1 + G 0 2 := by
    simp +arith [Finset.sum_range_succ']; /-> ⊢ ∑ x ∈ range n, ∑ x_1 ∈ range (n - x), G x_1 (x + 3) + (∑ k ∈ range n, G (k + 1) 2 + G 0 2) + (∑ x ∈ range n, G (x + 2) 1 + G 1 1 + G 0 1) + (∑ x ∈ range n, G (x + 3) 0 + G 2 0 + G 1 0 + G 0 0) = ∑ x ∈ range n, ∑ x_1 ∈ range (n - x), G x_1 (x + 3) + ∑ k ∈ range n, G (k + 1) 2 + ∑ x ∈ range n, G (x + 2) 1 + ∑ x ∈ range n, G (x + 3) 0 + G 0 0 + G 1 0 + G 0 1 + G 2 0 + G 1 1 + G 0 2 -/ ring
  rw [hn, key fun i j => pq f (a 0) (b 0) i j * (u - a 0) ^ i * (v - b 0) ^ j]; simp [pcf]; ring
lemma Ew.vx (X : Cx) (a b : ℝ) : Ew X 0 (fun k => tvar k 1 a b) (aff a b X.x) := En.w ⟨0, by simp [tvar], by simp [tvar, tL, tQ, aff]⟩
lemma Ew.vy (X : Cx) (a b : ℝ) : Ew X 0 (fun k => tvar k 2 a b) (aff a b X.y) := En.w ⟨0, by simp [tvar], by simp [tvar, tL, tQ, aff]⟩
lemma aff_ex {a b t : ℝ} (h : a ≤ t) (k : t ≤ b) : ∃ x, |x| ≤ 1 ∧ aff a b x = t := by
  obtain ⟨x, h, e⟩ := intermediate_value_Icc (show (-1 : ℝ) ≤ 1 by norm_num) (f := aff a b) (by unfold aff; /-> ⊢ ContinuousOn (fun x => (a + b) / 2 + (b - a) / 2 * x) (Set.Icc (-1) 1) -/ fun_prop)
    (show t ∈ _ from ⟨by unfold aff; linarith, by unfold aff; /-> ⊢ t ≤ (a + b) / 2 + (b - a) / 2 * 1 -/ linarith⟩)
  --> x : ℝ;  h : x ∈ Set.Icc (-1) 1;  e : aff a b x = t
  exact ⟨x, abs_le.2 h, e⟩
lemma cover (r : ℕ → ℝ) {n : ℕ} {t : ℝ} (n0 : 0 < n) (h : r 0 ≤ t) (k : t ≤ r n) : ∃ i < n, ∃ x, |x| ≤ 1 ∧ aff (r i) (r (i + 1)) x = t := by
  induction n, n0 using Nat.le_induction with
  --> k : t ≤ r (Nat.succ 0)  ⊢ ∃ i < Nat.succ 0, ∃ x, |x| ≤ 1 ∧ aff (r i) (r (i + 1)) x = t
  | base => exact ⟨0, by simp, aff_ex h k⟩
  | succ n _ ih =>
    --> hmn✝ : Nat.succ 0 ≤ n;  ih : t ≤ r n → ∃ i < n, ∃ x, |x| ≤ 1 ∧ aff (r i) (r (i + 1)) x = t
    --> k : t ≤ r (n + 1)  ⊢ ∃ i < n + 1, ∃ x, |x| ≤ 1 ∧ aff (r i) (r (i + 1)) x = t
    rcases le_total t (r n) with c | c
    --> c : t ≤ r n
    · obtain ⟨i, a, b⟩ := ih c; /-> i : ℕ;  a : i < n;  b : ∃ x, |x| ≤ 1 ∧ aff (r i) (r (i + 1)) x = t -/ exact ⟨i, by omega, b⟩
    --> c : r n ≤ t
    · exact ⟨n, by simp, aff_ex c k⟩
lemma grid (m n : ℕ) (m0 : 0 < m) (n0 : 0 < n) {P Q σ : ℝ} (hP : 0 ≤ P ∧ P ≤ 1) (hQ : 0 ≤ Q ∧ Q ≤ 1) (hσ : 0 < σ) :
    ∃ c < m * n, ∃ X : Cx, X.σ = σ ∧ Ew X 0 (fun k => tgr k 1 (c / n) m) P ∧ Ew X 0 (fun k => tgr k 2 (c % n) n) Q := by
  obtain ⟨i, hi, x, hx, rfl⟩ := cover (fun i => i / m) (t := P) m0 (by simp [hP]) (by simp [m0.ne', hP])
  --> i : ℕ;  hi : i < m;  x : ℝ;  hx : |x| ≤ 1
  --> hP : 0 ≤ aff (↑i / ↑m) (↑(i + 1) / ↑m) x ∧ aff (↑i / ↑m) (↑(i + 1) / ↑m) x ≤ 1
  --> ⊢ ∃ c < m * n, ∃ X, X.σ = σ ∧ Ew X 0 (fun k => tgr k 1 (c / n) m) (aff (↑i / ↑m) (↑(i + 1) / ↑m) x) ∧ …
  obtain ⟨j, hj, y, hy, rfl⟩ := cover (fun i => i / n) (t := Q) n0 (by simp [hQ]) (by simp [n0.ne', hQ])
  --> j : ℕ;  hj : j < n;  y : ℝ;  hy : |y| ≤ 1
  --> hQ : 0 ≤ aff (↑j / ↑n) (↑(j + 1) / ↑n) y ∧ aff (↑j / ↑n) (↑(j + 1) / ↑n) y ≤ 1
  --> ⊢ ∃ c < m * n, ∃ X, X.σ = σ ∧ … ∧ Ew X 0 (fun k => tgr k 2 (c % n) n) (aff (↑j / ↑n) (↑(j + 1) / ↑n) y)
  refine ⟨n * i + j, by nlinarith, ⟨x, y, σ, hx, hy, hσ⟩, rfl, ?_⟩
  --> ⊢ Ew { x := x, y := y, σ := σ, hx := hx, hy := hy, hσ := hσ } 0 (fun k => tgr k 1 ((n * i + j) / n) m) (aff (↑i / ↑m) (↑(i + 1) / ↑m) x) ∧ Ew { x := x, y := y, σ := σ, hx := hx, hy := hy, hσ := hσ } 0 (fun k => tgr k 2 ((n * i + j) % n) n) (aff (↑j / ↑n) (↑(j + 1) / ↑n) y)
  rw [Nat.mul_add_div n0, Nat.mul_add_mod, Nat.div_eq_of_lt hj, Nat.mod_eq_of_lt hj]; push_cast
  --> ⊢ Ew … 0 (fun k => tgr k 1 (i + 0) m) (aff (↑i / ↑m) ((↑i + 1) / ↑m) x) ∧ Ew … 0 (fun k => tgr k 2 j n) (aff (↑j / ↑n) ((↑j + 1) / ↑n) y)
  exact ⟨Ew.vx _ _ _, Ew.vy _ _ _⟩
/-- Rational polar coordinates, with infinity at `P = 1`. -/
lemma chart {r z R : ℝ} (r0 L : ℝ) (h0 : 0 ≤ r0) (hL : 0 < L) (hr : 0 ≤ r) (hR : r0 ≤ R) (e : R ^ 2 = r ^ 2 + z ^ 2) :
    ∃ P Q σ : ℝ, (0 ≤ P ∧ P ≤ 1) ∧ (0 ≤ Q ∧ Q ≤ 1) ∧ 0 < σ ∧ (1 - P) * (1 + (2 * Q - 1) ^ 2) = σ ∧ (r0 + L * P) * (1 - (2 * Q - 1) ^ 2) = r * σ ∧
      (r0 + L * P) * (2 * (2 * Q - 1)) = z * σ ∧ (r0 + L * P) * (1 + (2 * Q - 1) ^ 2) = R * σ := by
  have R0 := h0.trans hR
  --> R0 : 0 ≤ R
  obtain ⟨q, q1, a, b⟩ : ∃ q : ℝ, |q| ≤ 1 ∧ R * (1 - q ^ 2) = r * (1 + q ^ 2) ∧ 2 * R * q = z * (1 + q ^ 2) := by
    rcases R0.eq_or_lt with rfl | R0
    --> hR : r0 ≤ 0;  e : 0 ^ 2 = r ^ 2 + z ^ 2;  R0 : 0 ≤ 0
    --> ⊢ ∃ q, |q| ≤ 1 ∧ 0 * (1 - q ^ 2) = r * (1 + q ^ 2) ∧ 2 * 0 * q = z * (1 + q ^ 2)
    · exact ⟨0, by simp, by nlinarith, by nlinarith⟩
    --> R0 : 0 < R
    have p : 0 < R + r := by positivity
    refine ⟨z / (R + r), ?_, ?_, ?_⟩
    --> ⊢ |z / (R + r)| ≤ 1
    · rw [abs_div, abs_of_pos p, div_le_one p]; /-> ⊢ |z| ≤ R + r -/ exact abs_le_of_sq_le_sq' (by nlinarith) p.le |> abs_le.2
    --> ⊢ R * (1 - (z / (R + r)) ^ 2) = r * (1 + (z / (R + r)) ^ 2)
    · field_simp; /-> ⊢ R * ((R + r) ^ 2 - z ^ 2) = r * ((R + r) ^ 2 + z ^ 2) -/ linear_combination (R + r) * e
    --> ⊢ 2 * R * (z / (R + r)) = z * (1 + (z / (R + r)) ^ 2)
    · field_simp; /-> ⊢ 2 * R * z * (R + r) = z * ((R + r) ^ 2 + z ^ 2) -/ linear_combination z * e
  obtain ⟨P, P0, P1, c⟩ : ∃ P : ℝ, 0 ≤ P ∧ P < 1 ∧ r0 + L * P = R * (1 - P) :=
    ⟨(R - r0) / (R + L), div_nonneg (by linarith) (by positivity), by rw [div_lt_one] <;> linarith, by field_simp; /-> ⊢ r0 * (R + L) + L * (R - r0) = R * (R + L - (R - r0)) -/ ring⟩
  obtain ⟨q1, q2⟩ := abs_le.1 q1
  --> q1 : -1 ≤ q;  q2 : q ≤ 1
  exact ⟨P, (q + 1) / 2, (1 - P) * (1 + q ^ 2), ⟨P0, P1.le⟩, ⟨by linarith, by linarith⟩, mul_pos (by linarith) (by positivity), by ring,
    by rw [c]; linear_combination (1 - P) * a, by rw [c]; linear_combination (1 - P) * b, by rw [c]; /-> ⊢ R * (1 - P) * (1 + (2 * ((q + 1) / 2) - 1) ^ 2) = R * ((1 - P) * (1 + q ^ 2)) -/ ring⟩
end TM
end PartC1

section PartC2
/-! The weight `wF`, the vector field `bF`, and the one-body form in cylindrical coordinates. -/
open Numerics
section Fields
open Finset (range)
open Real (cos sin sin_sq_add_cos_sq)
def lq (s z : ℝ) : ℝ := 1 + 4 / 121 * s + ((z + 0.3) / 8) ^ 2
def ft (s z : ℝ) : ℝ := 1 / √(lq s z)
def fu (s z : ℝ) : ℝ := (z + 0.3) / 8 * ft s z
def pwr (d : ℕ) (s z : ℝ) : ℝ := ft s z ^ ((d : ℤ) - 3)
def Fd (f : ℕ) (s z : ℝ) : ℝ := pwr (kd f) s z * Pol (nn f) (pc f) (ft s z - 1 / 2) (fu s z)
lemma lq_pos {s : ℝ} (h : 0 ≤ s) (z) : 0 < lq s z := by unfold lq; /-> ⊢ 0 < 1 + 4 / 121 * s + ((z + 0.3) / 8) ^ 2 -/ positivity
lemma ft_pos {s : ℝ} (h : 0 ≤ s) (z) : 0 < ft s z := by have := lq_pos h z; unfold ft; /-> this : 0 < lq s z  ⊢ 0 < 1 / √(lq s z) -/ positivity
lemma pwr_s {s : ℝ} (h : 0 ≤ s) (z d) : pwr d s z * ft s z = pwr (d + 1) s z := by
  rw [pwr, ← zpow_add_one₀ (ft_pos h z).ne', pwr]; congr 1; push_cast; /-> ⊢ ↑d - 3 + 1 = ↑d + 1 - 3 -/ ring
lemma pwr_1 {s : ℝ} (h : 0 ≤ s) (z) : lq s z = pwr 1 s z := by
  simp [pwr, ft, zpow_ofNat, Real.sq_sqrt (lq_pos h z).le]
lemma pwr_0 {s : ℝ} (h : 0 ≤ s) (z) : pwr 1 s z * pwr 2 s z = pwr 0 s z := (zpow_add₀ (ft_pos h z).ne' _ _).symm
lemma pwr_3 (s z) : 1 = pwr 3 s z := by simp [pwr]
lemma Fd_eq (f d s z) (h : kd f = d) : pwr d s z * Pol (nn f) (pc f) (ft s z - 1 / 2) (fu s z) = Fd f s z := h ▸ rfl
lemma pc_0 {f i j} (h : nn f ≤ i + j) : pc f i j = 0 := by rw [pc, if_pos h]
lemma id_z (f : ℕ) : (2 * f + 6 - 5) / 2 = f ∧ (2 * f + 6 - 5) % 2 = 1 ∧ ¬2 * f + 6 < 5 := by omega
lemma id_s (f : ℕ) : (2 * f + 5 - 5) / 2 = f ∧ (2 * f + 5 - 5) % 2 = 0 ∧ ¬2 * f + 5 < 5 := by omega
lemma nn_s (f) : nn (2 * f + 5) = nn f := by rw [nn]; simp only [id_s]; /-> ⊢ (if False then nn0 (2 * f + 5) + 3 else nn f + 0) = nn f -/ rfl
lemma nn_z (f) : nn (2 * f + 6) = nn f + 1 := by rw [nn]; simp only [id_z]; /-> ⊢ (if False then nn0 (2 * f + 6) + 3 else nn f + 1) = nn f + 1 -/ rfl
lemma kd_s (f) : kd (2 * f + 5) = kd f + 1 + 1 := by rw [kd]; simp only [id_s]; /-> ⊢ (if False then if 2 * f + 5 < 2 then 0 else if 2 * f + 5 = 2 then 3 else 1 else kd f + (2 - 0)) = kd f + 1 + 1 -/ rfl
lemma kd_z (f) : kd (2 * f + 6) = kd f + 1 := by rw [kd]; simp only [id_z]; /-> ⊢ (if False then if 2 * f + 6 < 2 then 0 else if 2 * f + 6 = 2 then 3 else 1 else kd f + (2 - 1)) = kd f + 1 -/ rfl
def Ep (f i j : ℕ) : ℝ := eop (kd f) i j (pc f i j) (pc f (i + 1) j)
lemma Ep_0 {f i j} (h : nn f ≤ i + j) : Ep f i j = 0 := by rw [Ep, pc_0 h, pc_0 (by omega)]; /-> ⊢ eop (kd f) i j 0 0 = 0 -/ simp [eop]
lemma pc_s (f i j) : pc (2 * f + 5) i j = Ep f i j / 60.5 := by
  rw [pc]; simp only [id_s, nn_s, if_false, if_true]; split_ifs with h
  --> h : nn f ≤ i + j  ⊢ 0 = Ep f i j / 60.5
  · rw [Ep_0 h, zero_div]
  --> h : ¬nn f ≤ i + j  ⊢ eop (kd f) i j (pc f i j) (pc f (i + 1) j) / 60.5 = Ep f i j / 60.5
  · rfl
lemma pc_z (f i j) : pc (2 * f + 6) i j = ((j + 1) * pc f i (j + 1) + if j = 0 then 0 else Ep f i (j - 1)) / 8 := by
  rw [pc]; simp only [id_z, nn_z, if_false, one_ne_zero]; by_cases h : nn f + 1 ≤ i + j
  --> h : nn f + 1 ≤ i + j
  --> ⊢ (if nn f + 1 ≤ i + j then 0 else ((↑j + 1) * pc f i (j + 1) + if j = 0 then 0 else eop (kd f) i (j - 1) (pc f i (j - 1)) (pc f (i + 1) (j - 1))) / 8) = …
  · rw [if_pos h, Ep_0 (by omega), pc_0 (by omega)]; /-> ⊢ 0 = ((↑j + 1) * 0 + if j = 0 then 0 else 0) / 8 -/ simp
  --> h : ¬nn f + 1 ≤ i + j
  --> ⊢ (if nn f + 1 ≤ i + j then 0 else ((↑j + 1) * pc f i (j + 1) + if j = 0 then 0 else eop (kd f) i (j - 1) (pc f i (j - 1)) (pc f (i + 1) (j - 1))) / 8) = …
  · rw [if_neg h]; /-> ⊢ ((↑j + 1) * pc f i (j + 1) + if j = 0 then 0 else eop (kd f) i (j - 1) (pc f i (j - 1)) (pc f (i + 1) (j - 1))) / 8 = ((↑j + 1) * pc f i (j + 1) + if j = 0 then 0 else Ep f i (j - 1)) / 8 -/ rfl
lemma Pol_sq {f N} (h : nn f ≤ N) (t u) : Pol (nn f) (pc f) t u = ∑ i ∈ range N, ∑ j ∈ range N, pc f i j * u ^ j * t ^ i := by
  simp only [Pol, Finset.sum_mul]
  --> ⊢ ∑ x ∈ range (nn f), ∑ i ∈ range (nn f - x), pc f x i * u ^ i * t ^ x = …
  rw [Finset.sum_subset (Finset.range_mono h) fun i _ k => by rw [Nat.sub_eq_zero_of_le (by simpa using k)]; /-> i : ℕ;  x✝ : i ∈ range N;  k : i ∉ range (nn f)  ⊢ ∑ i_1 ∈ range 0, pc f i i_1 * u ^ i_1 * t ^ i = 0 -/ rfl]
  --> ⊢ ∑ x ∈ range N, … = …
  exact Finset.sum_congr rfl fun i _ => Finset.sum_subset (Finset.range_mono (by omega)) fun j _ k => by
    --> i : ℕ;  x✝¹ : i ∈ range N;  j : ℕ;  x✝ : j ∈ range N;  k : j ∉ range (nn f - i)
    --> ⊢ pc f i j * u ^ j * t ^ i = 0
    rw [pc_0 (by rw [Finset.mem_range] at k; omega)]; /-> ⊢ 0 * u ^ j * t ^ i = 0 -/ simp
lemma tele (N) (A B : ℕ → ℕ → ℝ) {G H : ℕ → ℕ → ℝ} (h : ∀ i j, G i j = H i j + (A (i + 1) j - A i j) + (B i (j + 1) - B i j))
    (a : ∀ j, A N j = A 0 j) (b : ∀ i, B i N = B i 0) : ∑ i ∈ range N, ∑ j ∈ range N, G i j = ∑ i ∈ range N, ∑ j ∈ range N, H i j := by
  simp only [h, Finset.sum_add_distrib]
  --> ⊢ ∑ x ∈ range N, ∑ x_1 ∈ range N, H x x_1 + ∑ x ∈ range N, ∑ x_1 ∈ range N, (A (x + 1) x_1 - A x x_1) + ∑ x ∈ range N, ∑ x_1 ∈ range N, (B x (x_1 + 1) - B x x_1) = ∑ x ∈ range N, ∑ x_1 ∈ range N, H x x_1
  rw [Finset.sum_comm (f := fun i j => A (i + 1) j - A i j)]
  --> ⊢ … + ∑ y ∈ range N, ∑ x ∈ range N, (A (x + 1) y - A x y) + … = …
  simp only [fun j => Finset.sum_range_sub (fun i => A i j) N, fun i => Finset.sum_range_sub (B i) N, a, b]; /-> ⊢ … + ∑ x ∈ range N, (A 0 x - A 0 x) + ∑ x ∈ range N, (B x 0 - B x 0) = … -/ simp
lemma Pol_der (f) {L T U : ℝ → ℝ} {a b x : ℝ} (hL : HasDerivAt L ((3 - kd f) * (a / 60.5 + b / 8 * U x) * L x) x)
    (hT : HasDerivAt T (-(T x + 1 / 2) * (a / 60.5 + b / 8 * U x)) x) (hU : HasDerivAt U (b / 8 - U x * (a / 60.5 + b / 8 * U x)) x) :
    HasDerivAt (fun x => L x * Pol (nn f) (pc f) (T x) (U x))
      (L x * (a * Pol (nn (2 * f + 5)) (pc (2 * f + 5)) (T x) (U x) + b * Pol (nn (2 * f + 6)) (pc (2 * f + 6)) (T x) (U x))) x := by
  simp only [Pol_sq (Nat.le_succ (nn f)), Pol_sq (nn_z f).le, Pol_sq ((nn_s f).le.trans (Nat.le_add_right _ 1)), Finset.mul_sum, ← Finset.sum_add_distrib]
  --> ⊢ HasDerivAt (fun x => ∑ x_1 ∈ range (nn f).succ, ∑ i ∈ range (nn f).succ, L x * (pc f x_1 i * U x ^ i * T x ^ x_1)) (∑ x_1 ∈ range (nn f + 1), ∑ i ∈ range (nn f + 1), L x * (a * (pc (2 * f + 5) x_1 i * U x ^ i * T x ^ x_1) + b * (pc (2 * f + 6) x_1 i * U x ^ i * T x ^ x_1))) x
  refine (HasDerivAt.fun_sum fun i _ => .fun_sum fun j _ => hL.fun_mul (((hU.fun_pow j).const_mul _).fun_mul (hT.fun_pow i))).congr_deriv ?_
  --> ⊢ ∑ i ∈ range (nn f).succ, ∑ i_1 ∈ range (nn f).succ, ((3 - ↑(kd f)) * (a / 60.5 + b / 8 * U x) * L x * (pc f i i_1 * U x ^ i_1 * T x ^ i) + L x * (pc f i i_1 * (↑i_1 * U x ^ (i_1 - 1) * (b / 8 - U x * (a / 60.5 + b / 8 * U x))) * T x ^ i + pc f i i_1 * U x ^ i_1 * (↑i * T x ^ (i - 1) * (-(T x + 1 / 2) * (a / 60.5 + b / 8 * U x))))) = ∑ x_1 ∈ range (nn f + 1), …
  refine tele _ (fun i j => L x * (a / 60.5 + b / 8 * U x) / 2 * pc f i j * i * T x ^ (i - 1) * U x ^ j)
    (fun i j => L x * b / 8 * ((if j = 0 then 0 else Ep f i (j - 1)) * U x ^ j - pc f i j * j * U x ^ (j - 1)) * T x ^ i) (fun i j => ?_) (fun j => ?_) fun i => ?_
  --> i j : ℕ  ⊢ (long)
  · rw [pc_s, pc_z]; cases i <;> cases j <;> simp [Ep, eop] <;> ring
  --> j : ℕ
  --> ⊢ L x * (a / 60.5 + b / 8 * U x) / 2 * pc f (nn f).succ j * ↑(nn f).succ * T x ^ ((nn f).succ - 1) * U x ^ j = L x * (a / 60.5 + b / 8 * U x) / 2 * pc f 0 j * ↑0 * T x ^ (0 - 1) * U x ^ j
  · rw [pc_0 (by omega)]; /-> ⊢ L x * (a / 60.5 + b / 8 * U x) / 2 * 0 * ↑(nn f).succ * T x ^ ((nn f).succ - 1) * U x ^ j = … -/ simp
  --> i : ℕ
  --> ⊢ L x * b / 8 * ((if (nn f).succ = 0 then 0 else Ep f i ((nn f).succ - 1)) * U x ^ (nn f).succ - pc f i (nn f).succ * ↑(nn f).succ * U x ^ ((nn f).succ - 1)) * T x ^ i = L x * b / 8 * ((if 0 = 0 then 0 else Ep f i (0 - 1)) * U x ^ 0 - pc f i 0 * ↑0 * U x ^ (0 - 1)) * T x ^ i
  · rw [pc_0 (by omega), Ep_0 (by omega)]; /-> ⊢ L x * b / 8 * ((if (nn f).succ = 0 then 0 else 0) * U x ^ (nn f).succ - 0 * ↑(nn f).succ * U x ^ ((nn f).succ - 1)) * T x ^ i = … -/ simp
lemma Fd_der (f) {s z : ℝ → ℝ} {s' z' x : ℝ} (hs : HasDerivAt s s' x) (hz : HasDerivAt z z' x) (s0 : 0 ≤ s x) :
    HasDerivAt (fun x => Fd f (s x) (z x)) (Fd (2 * f + 5) (s x) (z x) * s' + Fd (2 * f + 6) (s x) (z x) * z') x := by
  have q0 := lq_pos s0 (z x); have t0 := (ft_pos s0 (z x)).ne'
  --> q0 : 0 < lq (s x) (z x);  t0 : ft (s x) (z x) ≠ 0
  have ζ := (hz.add_const 0.3).div_const 8
  --> ζ : HasDerivAt (fun x => (z x + 0.3) / 8) (z' / 8) x
  have q : HasDerivAt (fun x => lq (s x) (z x)) _ x := ((hs.const_mul _).const_add 1).fun_add (ζ.fun_pow 2)
  --> q : HasDerivAt (fun x => lq (s x) (z x)) (4 / 121 * s' + ↑2 * ((z x + 0.3) / 8) ^ (2 - 1) * (z' / 8)) x
  have t : HasDerivAt (fun x => ft (s x) (z x)) (-ft (s x) (z x) * (ft (s x) (z x) ^ 2 * s' / 60.5 + ft (s x) (z x) * z' / 8 * fu (s x) (z x))) x :=
    ((hasDerivAt_const x (1 : ℝ)).fun_div (q.sqrt q0.ne') (by positivity)).congr_deriv (by simp only [ft, fu]; /-> ⊢ (0 * √(lq (s x) (z x)) - 1 * ((4 / 121 * s' + ↑2 * ((z x + 0.3) / 8) ^ (2 - 1) * (z' / 8)) / (2 * √(lq (s x) (z x))))) / √(lq (s x) (z x)) ^ 2 = -(1 / √(lq (s x) (z x))) * ((1 / √(lq (s x) (z x))) ^ 2 * s' / 60.5 + 1 / √(lq (s x) (z x)) * z' / 8 * ((z x + 0.3) / 8 * (1 / √(lq (s x) (z x))))) -/ ring)
  refine (Pol_der f (L := fun x => pwr (kd f) (s x) (z x)) (T := fun x => ft (s x) (z x) - 1 / 2) (U := fun x => fu (s x) (z x))
    (a := ft (s x) (z x) ^ 2 * s') (b := ft (s x) (z x) * z') ?_ ((t.sub_const _).congr_deriv (by ring))
    ((ζ.fun_mul t).congr_deriv (by simp only [fu]; ring))).congr_deriv ?_
  --> ⊢ HasDerivAt (fun x => pwr (kd f) (s x) (z x)) ((3 - ↑(kd f)) * (ft (s x) (z x) ^ 2 * s' / 60.5 + ft (s x) (z x) * z' / 8 * fu (s x) (z x)) * pwr (kd f) (s x) (z x)) x
  · refine (HasDerivAt.comp (h := fun x => ft (s x) (z x)) x (hasDerivAt_zpow ((kd f : ℤ) - 3) _ (.inl t0)) t).congr_deriv ?_
    --> ⊢ ↑(↑(kd f) - 3) * ft (s x) (z x) ^ (↑(kd f) - 3 - 1) * (-ft (s x) (z x) * …) = (3 - ↑(kd f)) * (ft (s x) (z x) ^ 2 * s' / 60.5 + ft (s x) (z x) * z' / 8 * fu (s x) (z x)) * pwr (kd f) (s x) (z x)
    rw [zpow_sub_one₀ t0, pwr]; push_cast; field_simp; /-> ⊢ -((↑(kd f) - 3) * (ft (s x) (z x) * s' * 8 + 60.5 * z' * fu (s x) (z x))) = (ft (s x) (z x) * s' * 8 + 60.5 * z' * fu (s x) (z x)) * (3 - ↑(kd f)) -/ ring
  --> ⊢ pwr (kd f) (s x) (z x) * (ft (s x) (z x) ^ 2 * s' * Pol (nn (2 * f + 5)) (pc (2 * f + 5)) (ft (s x) (z x) - 1 / 2) (fu (s x) (z x)) + ft (s x) (z x) * z' * Pol (nn (2 * f + 6)) (pc (2 * f + 6)) (ft (s x) (z x) - 1 / 2) (fu (s x) (z x))) = Fd (2 * f + 5) (s x) (z x) * s' + Fd (2 * f + 6) (s x) (z x) * z'
  · simp only [Fd, kd_s, kd_z, ← pwr_s s0]; /-> ⊢ … = pwr (kd f) (s x) (z x) * ft (s x) (z x) * ft (s x) (z x) * Pol (nn (2 * f + 5)) (pc (2 * f + 5)) (ft (s x) (z x) - 1 / 2) (fu (s x) (z x)) * s' + pwr (kd f) (s x) (z x) * ft (s x) (z x) * Pol (nn (2 * f + 6)) (pc (2 * f + 6)) (ft (s x) (z x) - 1 / 2) (fu (s x) (z x)) * z' -/ ring
structure D2 (f fs fz : ℝ → ℝ → ℝ) : Prop where
  sm : ContDiff ℝ ∞ fun p : Space => f (ss p) (p 2)
  d : ∀ v p : Space, dv v (fun p : Space => f (ss p) (p 2)) p = fs (ss p) (p 2) * (2 * (p 0 * v 0 + p 1 * v 1)) + fz (ss p) (p 2) * v 2
@[fun_prop] lemma ss_sm : ContDiff ℝ ∞ ss := by unfold ss; fun_prop
lemma dv_ss (v p : Space) : dv v ss p = 2 * (p 0 * v 0 + p 1 * v 1) := by
  unfold ss; simp (disch := fun_prop) only [sq, dv_add, dv_mul, dv_co]; /-> ⊢ v.ofLp 0 * p.ofLp 0 + p.ofLp 0 * v.ofLp 0 + (v.ofLp 1 * p.ofLp 1 + p.ofLp 1 * v.ofLp 1) = … -/ ring
lemma D2.F (f : ℕ) : D2 (Fd f) (Fd (2 * f + 5)) (Fd (2 * f + 6)) := by
  have t : ContDiff ℝ ∞ fun p : Space => ft (ss p) (p 2) :=
    contDiff_const.div (ContDiff.sqrt (by unfold lq; fun_prop) fun p => (lq_pos (ss_nn p) _).ne') fun p => (Real.sqrt_pos.2 (lq_pos (ss_nn p) _)).ne'
  have u : ContDiff ℝ ∞ fun p : Space => fu (ss p) (p 2) := ContDiff.mul (by fun_prop) t
  have s : ContDiff ℝ ∞ fun p : Space => Fd f (ss p) (p 2) := by
    refine ContDiff.mul ?_ (.sum fun i _ => .mul (.sum fun j _ => contDiff_const.mul (u.pow j)) ((t.sub contDiff_const).pow i))
    --> ⊢ ContDiff ℝ ∞ fun p => pwr (kd f) (ss p) (p.ofLp 2)
    simp only [pwr, zpow_sub₀ (ft_pos (ss_nn _) _).ne', zpow_natCast, zpow_ofNat]
    --> ⊢ ContDiff ℝ ∞ fun p => ft (ss p) (p.ofLp 2) ^ kd f / ft (ss p) (p.ofLp 2) ^ 3
    exact (t.pow _).div (t.pow 3) fun p => (pow_pos (ft_pos (ss_nn p) _) 3).ne'
  refine ⟨s, fun v p => dv_eq s ((Fd_der f (has_dv ss_sm v p) (has_dv (smooth_co 2) v p) (ss_nn _)).congr_deriv ?_)⟩
  --> v p : Space
  --> ⊢ Fd (2 * f + 5) (ss (p + 0 • v)) ((p + 0 • v).ofLp 2) * dv v ss p + Fd (2 * f + 6) (ss (p + 0 • v)) ((p + 0 • v).ofLp 2) * dv v (fun p => p.ofLp 2) p = Fd (2 * f + 5) (ss p) (p.ofLp 2) * (2 * (p.ofLp 0 * v.ofLp 0 + p.ofLp 1 * v.ofLp 1)) + Fd (2 * f + 6) (ss p) (p.ofLp 2) * v.ofLp 2
  simp only [zero_smul, add_zero, dv_ss, dv_co]
lemma D2.c (c : ℝ) : D2 (fun _ _ => c) (fun _ _ => 0) fun _ _ => 0 := ⟨contDiff_const, by simp⟩
lemma D2.s : D2 (fun s _ => s) (fun _ _ => 1) fun _ _ => 0 := ⟨ss_sm, by simp [dv_ss]⟩
lemma D2.z (k) : D2 (fun _ z => z - zn k) (fun _ _ => 0) fun _ _ => 1 := ⟨by fun_prop, fun v p => by rw [dv_sub (smooth_co 2) contDiff_const]; /-> ⊢ dv v (fun p => p.ofLp 2) p - dv v (fun x => zn k) p = 0 * (2 * (p.ofLp 0 * v.ofLp 0 + p.ofLp 1 * v.ofLp 1)) + 1 * v.ofLp 2 -/ simp [dv_co]⟩
lemma D2.add {f a b g c d} (h : D2 f a b) (k : D2 g c d) : D2 (fun s z => f s z + g s z) (fun s z => a s z + c s z) fun s z => b s z + d s z :=
  ⟨h.1.add k.1, fun v p => by rw [dv_add h.1 k.1, h.2, k.2]; /-> ⊢ a (ss p) (p.ofLp 2) * (2 * (p.ofLp 0 * v.ofLp 0 + p.ofLp 1 * v.ofLp 1)) + b (ss p) (p.ofLp 2) * v.ofLp 2 + (c (ss p) (p.ofLp 2) * (2 * (p.ofLp 0 * v.ofLp 0 + p.ofLp 1 * v.ofLp 1)) + d (ss p) (p.ofLp 2) * v.ofLp 2) = (a (ss p) (p.ofLp 2) + c (ss p) (p.ofLp 2)) * (2 * (p.ofLp 0 * v.ofLp 0 + p.ofLp 1 * v.ofLp 1)) + (b (ss p) (p.ofLp 2) + d (ss p) (p.ofLp 2)) * v.ofLp 2 -/ ring⟩
lemma D2.mul {f a b g c d} (h : D2 f a b) (k : D2 g c d) :
    D2 (fun s z => f s z * g s z) (fun s z => a s z * g s z + f s z * c s z) fun s z => b s z * g s z + f s z * d s z :=
  ⟨h.1.mul k.1, fun v p => by rw [dv_mul h.1 k.1, h.2, k.2]; ring⟩
lemma D2.eq {f a b g c d} (h : D2 f a b) (e : ∀ s z, f s z = g s z ∧ a s z = c s z ∧ b s z = d s z) : D2 g c d := by
  convert h using 1 <;> funext s z <;> simp only [e]
def pi0 (z : ℝ) : ℝ := (z - zn 0) * (z - zn 1) * ((z - zn 2) * (z - zn 3))
def pi1 (z : ℝ) : ℝ := (z - zn 0 + (z - zn 1)) * ((z - zn 2) * (z - zn 3)) + (z - zn 0) * (z - zn 1) * (z - zn 2 + (z - zn 3))
def pi2 (z : ℝ) : ℝ := 2 * ((z - zn 0) * (z - zn 1) + (z - zn 2) * (z - zn 3) + (z - zn 0 + (z - zn 1)) * (z - zn 2 + (z - zn 3)))
def fbz (s z : ℝ) : ℝ := pi0 z * Fd 2 s z + s * Fd 3 s z
def bzs (s z : ℝ) : ℝ := pi0 z * Fd 9 s z + Fd 3 s z + s * Fd 11 s z
def bzz (s z : ℝ) : ℝ := pi1 z * Fd 2 s z + pi0 z * Fd 10 s z + s * Fd 12 s z
def fHs (s z : ℝ) : ℝ := Fd 5 s z + 4 * Fd 7 s z + s * (2 * Fd 19 s z + Fd 29 s z) + pi1 z * Fd 9 s z + pi0 z * Fd 25 s z + Fd 12 s z
def fHz (s z : ℝ) : ℝ := Fd 6 s z + 2 * Fd 8 s z + s * (2 * Fd 20 s z + Fd 30 s z) + pi2 z * Fd 2 s z + 2 * pi1 z * Fd 10 s z + pi0 z * Fd 26 s z
lemma D2.p0 : D2 (fun _ z => pi0 z) (fun _ _ => 0) fun _ z => pi1 z :=
  (((D2.z 0).mul (.z 1)).mul ((D2.z 2).mul (.z 3))).eq fun s z => ⟨rfl, by ring, by unfold pi1; /-> ⊢ (1 * (z - zn 1) + (z - zn 0) * 1) * ((z - zn 2) * (z - zn 3)) + (z - zn 0) * (z - zn 1) * (1 * (z - zn 3) + (z - zn 2) * 1) = (z - zn 0 + (z - zn 1)) * ((z - zn 2) * (z - zn 3)) + (z - zn 0) * (z - zn 1) * (z - zn 2 + (z - zn 3)) -/ ring⟩
lemma D2.p1 : D2 (fun _ z => pi1 z) (fun _ _ => 0) fun _ z => pi2 z :=
  ((((D2.z 0).add (.z 1)).mul ((D2.z 2).mul (.z 3))).add (((D2.z 0).mul (.z 1)).mul ((D2.z 2).add (.z 3)))).eq fun s z => ⟨rfl, by ring, by unfold pi2; /-> ⊢ (1 + 1) * ((z - zn 2) * (z - zn 3)) + (z - zn 0 + (z - zn 1)) * (1 * (z - zn 3) + (z - zn 2) * 1) + ((1 * (z - zn 1) + (z - zn 0) * 1) * (z - zn 2 + (z - zn 3)) + (z - zn 0) * (z - zn 1) * (1 + 1)) = 2 * ((z - zn 0) * (z - zn 1) + (z - zn 2) * (z - zn 3) + (z - zn 0 + (z - zn 1)) * (z - zn 2 + (z - zn 3))) -/ ring⟩
lemma D2.bz : D2 fbz bzs bzz := ((D2.p0.mul (.F 2)).add (D2.s.mul (.F 3))).eq fun s z => ⟨rfl, by norm_num [bzs]; ring, by norm_num [bzz]⟩
lemma D2.H : D2 (fun s z => Fd 0 s z + 2 * (Fd 1 s z + s * Fd 7 s z) + bzz s z) fHs fHz :=
  (((D2.F 0).add ((D2.c 2).mul ((D2.F 1).add (D2.s.mul (.F 7))))).add (((D2.p1.mul (.F 2)).add (D2.p0.mul (.F 10))).add (D2.s.mul (.F 12)))).eq
    fun s z => ⟨rfl, by norm_num [fHs]; ring, by norm_num [fHz]; /-> ⊢ Fd 6 s z + 2 * (Fd 8 s z + s * Fd 20 s z) + (pi2 z * Fd 2 s z + pi1 z * Fd 10 s z + (pi1 z * Fd 10 s z + pi0 z * Fd 26 s z) + s * Fd 30 s z) = Fd 6 s z + 2 * Fd 8 s z + s * (2 * Fd 20 s z + Fd 30 s z) + pi2 z * Fd 2 s z + 2 * pi1 z * Fd 10 s z + pi0 z * Fd 26 s z -/ ring⟩
def wF (p : Space) : ℝ := Fd 0 (ss p) (p 2)
def gF (p : Space) : ℝ := Fd 4 (ss p) (p 2)
def bF (p : Space) : Space := v3 (Fd 1 (ss p) (p 2) * p 0) (Fd 1 (ss p) (p 2) * p 1) (fbz (ss p) (p 2))
lemma wF_sm : ContDiff ℝ ∞ wF := (D2.F 0).1
lemma bF_sm : ContDiff ℝ ∞ bF := by
  unfold bF; simp only [v3_eq]
  --> ⊢ ContDiff ℝ ∞ fun p => (Fd 1 (ss p) (p.ofLp 2) * p.ofLp 0) • e3 0 + (Fd 1 (ss p) (p.ofLp 2) * p.ofLp 1) • e3 1 + fbz (ss p) (p.ofLp 2) • e3 2
  exact ((((D2.F 1).1.mul (smooth_co 0)).smul contDiff_const).add (((D2.F 1).1.mul (smooth_co 1)).smul contDiff_const)).add (D2.bz.1.smul contDiff_const)
lemma bF_cyl (θ r z) : bF (cyl θ r z) = cyl θ (Fd 1 (r ^ 2) z * r) (fbz (r ^ 2) z) := by rw [bF, ss_cyl]; /-> ⊢ v3 (Fd 1 (r ^ 2) ((cyl θ r z).ofLp 2) * (cyl θ r z).ofLp 0) (Fd 1 (r ^ 2) ((cyl θ r z).ofLp 2) * (cyl θ r z).ofLp 1) (fbz (r ^ 2) ((cyl θ r z).ofLp 2)) = … -/ simp [cyl, mul_assoc]
lemma cyl_inn (θ θ' a b c d) : ⟪cyl θ a b, cyl θ' c d⟫ = a * c * cos (θ - θ') + b * d := by rw [inn]; simp [cyl, Real.cos_sub]; /-> ⊢ a * cos θ * (c * cos θ') + a * sin θ * (c * sin θ') = a * c * (cos θ * cos θ' + sin θ * sin θ') -/ ring
lemma cyl_sub (θ a b c d) : cyl θ a b - cyl θ c d = cyl θ (a - c) (b - d) := by simp only [cyl, v3_eq]; /-> ⊢ (a * cos θ) • e3 0 + (a * sin θ) • e3 1 + b • e3 2 - ((c * cos θ) • e3 0 + (c * sin θ) • e3 1 + d • e3 2) = ((a - c) * cos θ) • e3 0 + ((a - c) * sin θ) • e3 1 + (b - d) • e3 2 -/ module
lemma cyl_n (θ r z) : ‖cyl θ r z‖ ^ 2 = r ^ 2 + z ^ 2 := by rw [nss]; /-> ⊢ ss (cyl θ r z) + (cyl θ r z).ofLp 2 ^ 2 = r ^ 2 + z ^ 2 -/ simp
lemma Rn_cyl (θ k) : Rn k = cyl θ 0 (zn k) := by simp [cyl, v3, Rn]
lemma bF_0 (k) : bF (Rn k) = 0 := by
  have : pi0 (zn k) = 0 := by rcases k with _ | _ | _ | k <;> simp [pi0, zn]
  rw [Rn_cyl 0, bF_cyl]; /-> ⊢ cyl 0 (Fd 1 (0 ^ 2) (zn k) * 0) (fbz (0 ^ 2) (zn k)) = 0 -/ simp [fbz, this, cyl, v3_eq]
lemma dv_b (l) (v p : Space) : dv v (fun p : Space => Fd 1 (ss p) (p 2) * p l) p =
    (Fd 7 (ss p) (p 2) * (2 * (p 0 * v 0 + p 1 * v 1)) + Fd 8 (ss p) (p 2) * v 2) * p l + Fd 1 (ss p) (p 2) * v l := by
  rw [dv_mul (D2.F 1).1 (smooth_co l), (D2.F 1).2, dv_co]
def J11 (r z : ℝ) : ℝ := Fd 1 (r ^ 2) z + 2 * r ^ 2 * Fd 7 (r ^ 2) z
def J12 (r z : ℝ) : ℝ := r * (Fd 8 (r ^ 2) z / 2 + bzs (r ^ 2) z)
lemma Jq (θ r z) (v : Space) : ∃ a t : ℝ, ‖v‖ ^ 2 = a ^ 2 + t ^ 2 + v 2 ^ 2 ∧ ⟪cyl θ r z, v⟫ = r * a + z * v 2 ∧
    dv v (fun y => ⟪v, bF y⟫) (cyl θ r z) = J11 r z * a ^ 2 + 2 * J12 r z * a * v 2 + bzz (r ^ 2) z * v 2 ^ 2 + Fd 1 (r ^ 2) z * t ^ 2 := by
  have e := sin_sq_add_cos_sq θ
  --> e : sin θ ^ 2 + cos θ ^ 2 = 1
  refine ⟨cos θ * v 0 + sin θ * v 1, cos θ * v 1 - sin θ * v 0, by rw [nsq]; linear_combination -(v 0 ^ 2 + v 1 ^ 2) * e, by rw [inn]; simp [cyl]; ring, ?_⟩
  --> ⊢ … = J11 r z * (cos θ * v.ofLp 0 + sin θ * v.ofLp 1) ^ 2 + 2 * J12 r z * (cos θ * v.ofLp 0 + sin θ * v.ofLp 1) * v.ofLp 2 + bzz (r ^ 2) z * v.ofLp 2 ^ 2 + Fd 1 (r ^ 2) z * (cos θ * v.ofLp 1 - sin θ * v.ofLp 0) ^ 2
  have s (l) : ContDiff ℝ ∞ fun y => bF y l := (smooth_co l).comp bF_sm
  have t (l) : ContDiff ℝ ∞ fun y => v l * bF y l := contDiff_const.mul (s l)
  simp only [inn]; rw [dv_add ((t 0).add (t 1)) (t 2), dv_add (t 0) (t 1)]; simp only [dv_cmul _ (s _)]
  --> ⊢ v.ofLp 0 * dv v (fun y => (bF y).ofLp 0) (cyl θ r z) + v.ofLp 1 * dv v (fun y => (bF y).ofLp 1) (cyl θ r z) + v.ofLp 2 * dv v (fun y => (bF y).ofLp 2) (cyl θ r z) = …
  simp only [bF, v3_0, v3_1, v3_2, dv_b, D2.bz.2, ss_cyl]; simp only [cyl, v3_0, v3_1, v3_2, J11, J12]
  linear_combination -(v 0 ^ 2 + v 1 ^ 2) * Fd 1 (r ^ 2) z * e
def pk (z : ℝ) : ℕ → ℝ
  | 0 => (z - zn 1) * ((z - zn 2) * (z - zn 3)) | 1 => (z - zn 0) * ((z - zn 2) * (z - zn 3))
  | 2 => (z - zn 3) * ((z - zn 0) * (z - zn 1)) | _ => (z - zn 2) * ((z - zn 0) * (z - zn 1))
def dq (k : ℕ) (r z : ℝ) : ℝ := r ^ 2 + (z - zn k) ^ 2
lemma dq_ge (k r z) : r ^ 2 ≤ dq k r z := le_add_of_nonneg_right (sq_nonneg _)
def Br (k : ℕ) (r z : ℝ) : ℝ := Fd 0 (r ^ 2) z + pk z k * Fd 2 (r ^ 2) z +
  (Fd 1 (r ^ 2) z + (z - zn k) * Fd 3 (r ^ 2) z - pk z k * Fd 2 (r ^ 2) z) * (r / √(dq k r z)) ^ 2
def Yc (r z : ℝ) : ℝ := qn 0 * (Br 0 r z / √(dq 0 r z)) + qn 1 * (Br 1 r z / √(dq 1 r z)) + qn 2 * (Br 2 r z / √(dq 2 r z)) + qn 3 * (Br 3 r z / √(dq 3 r z))
lemma Yc_nn {r z} (_ : 0 < Br 0 r z) (_ : 0 < Br 1 r z) (_ : 0 < Br 2 r z) (_ : 0 < Br 3 r z) : 0 ≤ Yc r z := by simp only [Yc, qn]; /-> ⊢ 0 ≤ 4 / 9 * (Br 0 r z / √(dq 0 r z)) + 3 / 9 * (Br 1 r z / √(dq 1 r z)) + 1 / 9 * (Br 2 r z / √(dq 2 r z)) + 1 / 9 * (Br 3 r z / √(dq 3 r z)) -/ positivity
lemma Yf_cyl (θ r z) : Yf wF bF (cyl θ r z) = Yc r z := by
  have key (k : ℕ) : wF (cyl θ r z) * (qn k * (1 / ‖cyl θ r z - Rn k‖)) + qn k * (⟪cyl θ r z - Rn k, bF (cyl θ r z)⟫ / ‖cyl θ r z - Rn k‖ ^ 3) =
      qn k * (Br k r z / √(dq k r z)) := by
    have e := cyl_n θ r (z - zn k)
    --> e : ‖cyl θ r (z - zn k)‖ ^ 2 = r ^ 2 + (z - zn k) ^ 2
    have p : pi0 z = (z - zn k) * pk z k := by rcases k with _ | _ | _ | k <;> simp only [pi0, pk, zn] <;> ring
    rw [Rn_cyl θ, cyl_sub, bF_cyl, cyl_inn, sub_zero, Br, dq, ← e, Real.sqrt_sq (norm_nonneg _), wF, ss_cyl, cyl_2, fbz, p, sub_self, Real.cos_zero]
    --> ⊢ Fd 0 (r ^ 2) z * (qn k * (1 / ‖cyl θ r (z - zn k)‖)) + qn k * ((r * (Fd 1 (r ^ 2) z * r) * 1 + (z - zn k) * ((z - zn k) * pk z k * Fd 2 (r ^ 2) z + r ^ 2 * Fd 3 (r ^ 2) z)) / ‖cyl θ r (z - zn k)‖ ^ 3) = qn k * ((Fd 0 (r ^ 2) z + pk z k * Fd 2 (r ^ 2) z + (Fd 1 (r ^ 2) z + (z - zn k) * Fd 3 (r ^ 2) z - pk z k * Fd 2 (r ^ 2) z) * (r / ‖cyl θ r (z - zn k)‖) ^ 2) / ‖cyl θ r (z - zn k)‖)
    generalize ‖cyl θ r (z - zn k)‖ = d at *
    --> d : ℝ;  e : d ^ 2 = r ^ 2 + (z - zn k) ^ 2
    --> ⊢ Fd 0 (r ^ 2) z * (qn k * (1 / d)) + qn k * (… / d ^ 3) = qn k * ((… + … * (r / d) ^ 2) / d)
    by_cases h : d = 0
    --> h : d = 0
    · simp [h]
    --> h : ¬d = 0
    field_simp; /-> ⊢ qn k * (Fd 0 (r ^ 2) z * d ^ 2 + (r ^ 2 * Fd 1 (r ^ 2) z + …)) = qn k * (d ^ 2 * (Fd 0 (r ^ 2) z + pk z k * Fd 2 (r ^ 2) z) + r ^ 2 * …) -/ linear_combination -qn k * pk z k * Fd 2 (r ^ 2) z * e
  rw [Yf, Vn, Finset.mul_sum, ← Finset.sum_add_distrib]; simp only [key]; /-> ⊢ ∑ x ∈ range 4, qn x * (Br x r z / √(dq x r z)) = Yc r z -/ simp [Finset.sum_range_succ, Yc]
lemma li_Yf : LI (Yf wF bF) := by
  have c (l : Fin 3) : LI fun x : Space => x l / ‖x‖ ^ 3 :=
    ⟨locallyIntegrable_of_norm_le_rpow (C := 1) (α := 2) (by simp) (by simp; norm_num) (.of_forall fun x => by
      --> l : Fin 3;  x : Space  ⊢ ‖x.ofLp l / ‖x‖ ^ 3‖ ≤ 1 * ‖x‖ ^ (-2)
      rcases eq_or_ne x 0 with rfl | h
      --> ⊢ ‖WithLp.ofLp 0 l / ‖0‖ ^ 3‖ ≤ 1 * ‖0‖ ^ (-2)
      · simp
      --> h : x ≠ 0
      have := norm_pos_iff.2 h
      --> this : 0 < ‖x‖
      rw [norm_div, norm_pow, norm_norm, div_le_iff₀ (by positivity), Real.rpow_neg this.le, Real.rpow_two]
      --> ⊢ ‖x.ofLp l‖ ≤ 1 * (‖x‖ ^ 2)⁻¹ * ‖x‖ ^ 3
      exact (PiLp.norm_apply_le x l).trans (le_of_eq (by field_simp))) (Measurable.aestronglyMeasurable (by fun_prop))⟩
  refine (LI.ml wF_sm.continuous li_Vn).add (.sum fun k => .ml continuous_const ?_)
  --> k : ℕ  ⊢ LI fun x => ⟪x - Rn k, bF x⟫ / ‖x - Rn k‖ ^ 3
  have d (l : Fin 3) := LI.mr ((smooth_co l).comp bF_sm).continuous ((c l).shift (Rn k))
  --> d : ∀ (l : Fin 3), LI fun x => (x - Rn k).ofLp l / ‖x - Rn k‖ ^ 3 * ((fun p => p.ofLp l) ∘ bF) x
  convert ((d 0).add (d 1)).add (d 2) using 1; funext p; simp only [inn, Function.comp]; /-> p : Space  ⊢ ((p - Rn k).ofLp 0 * (bF p).ofLp 0 + (p - Rn k).ofLp 1 * (bF p).ofLp 1 + (p - Rn k).ofLp 2 * (bF p).ofLp 2) / ‖p - Rn k‖ ^ 3 = (p - Rn k).ofLp 0 / ‖p - Rn k‖ ^ 3 * (bF p).ofLp 0 + (p - Rn k).ofLp 1 / ‖p - Rn k‖ ^ 3 * (bF p).ofLp 1 + (p - Rn k).ofLp 2 / ‖p - Rn k‖ ^ 3 * (bF p).ofLp 2 -/ ring
lemma ob_int {E : Type} [NormedAddCommGroup E] [NormedSpace ℝ E] [FiniteDimensional ℝ E] [MeasureSpace E] [BorelSpace E] [(volume : Measure E).IsAddHaarMeasure]
    (Z) {φ : E → ℝ} (t : Tst φ) {P : E → Space} (c : Continuous P) (h : LI fun x => Yf wF bF (P x)) (e : Fin 3 → E) :
    Integrable fun x => ob wF bF gF Z (P x) (φ x) fun k => dv (e k) φ x := by
  have := t.sm.continuous; have := wF_sm.continuous; have g : Continuous gF := (D2.F 4).1.continuous
  --> this✝ : Continuous[PseudoMetricSpace.toUniformSpace.toTopologicalSpace, _] φ;  this : Continuous wF
  have a (v) := (smooth_dv t.sm v).continuous
  --> a : ∀ (v : E), Continuous[PseudoMetricSpace.toUniformSpace.toTopologicalSpace, _] (dv v φ)
  have b (k l) := jb_cont bF_sm k l
  --> b : ∀ (k l : Fin 3), Continuous (jb bF k l)
  have d (v) := (smooth_dv (wF_sm.add (dvg_smooth bF_sm)) v).continuous
  --> d : ∀ (v : Space), Continuous (dv v fun x => wF x + dvg bF x)
  refine t.int ((LI.c ?_).add (.mr (by fun_prop) ((LI.c (g.comp c)).sub (.ml continuous_const h)))) fun x a b => by simp [ob, a, b]
  --> ⊢ Continuous[PseudoMetricSpace.toUniformSpace.toTopologicalSpace, _] fun x => wF (P x) / 2 * ∑ k, (fun k => dv (e k) φ x) k ^ 2 + ∑ k, (fun k => dv (e k) φ x) k * ∑ l, jb bF k l (P x) * (fun k => dv (e k) φ x) l + φ x / 2 * ∑ k, dv (e3 k) (fun y => wF y + dvg bF y) (P x) * (fun k => dv (e k) φ x) k
  exact .add (.add (.mul (by fun_prop) (continuous_finset_sum _ fun k _ => (a _).pow 2))
    (continuous_finset_sum _ fun k _ => (a _).mul (continuous_finset_sum _ fun l _ => ((b k l).comp c).mul (a _))))
    (.mul (by fun_prop) (continuous_finset_sum _ fun k _ => ((d _).comp c).mul (a _)))
def fq (x : ℝ) : ℝ := 1 / √(1 + cn 13 ^ 2 * x ^ 2)
lemma fq_box (x) : 0 ≤ fq x ∧ fq x ≤ 1 :=
  ⟨by unfold fq; positivity, div_le_one_of_le₀ (Real.one_le_sqrt.2 (le_add_of_nonneg_right (by positivity))) (by positivity)⟩
lemma fq_der (x) : HasDerivAt fq (-(cn 13 ^ 2 * x * fq x ^ 3)) x :=
  ((hasDerivAt_const x (1 : ℝ)).fun_div ((((hasDerivAt_pow 2 x).const_mul (cn 13 ^ 2)).const_add 1).sqrt (by positivity)) (by positivity)).congr_deriv (by
    --> ⊢ (0 * √(1 + cn 13 ^ 2 * x ^ 2) - 1 * (cn 13 ^ 2 * (↑2 * x ^ (2 - 1)) / (2 * √(1 + cn 13 ^ 2 * x ^ 2)))) / √(1 + cn 13 ^ 2 * x ^ 2) ^ 2 = -(cn 13 ^ 2 * x * fq x ^ 3)
    simp only [fq]; /-> ⊢ … = -(cn 13 ^ 2 * x * (1 / √(1 + cn 13 ^ 2 * x ^ 2)) ^ 3) -/ ring)
lemma flux_der (x) : HasDerivAt (fun x => cn 11 * (x * fq x)) (cn 11 * fq x ^ 3) x := by
  have : fq x ^ 2 * (1 + cn 13 ^ 2 * x ^ 2) = 1 := by rw [fq, div_pow, Real.sq_sqrt (by positivity)]; /-> ⊢ 1 ^ 2 / (1 + cn 13 ^ 2 * x ^ 2) * (1 + cn 13 ^ 2 * x ^ 2) = 1 -/ field_simp
  exact (((hasDerivAt_id' x).fun_mul (fq_der x)).const_mul _).congr_deriv (by linear_combination -cn 11 * fq x * this)
def A11 (r z : ℝ) : ℝ := Fd 0 (r ^ 2) z / 2 + J11 r z
def A22 (r z : ℝ) : ℝ := Fd 0 (r ^ 2) z / 2 + bzz (r ^ 2) z
def A33 (r z : ℝ) : ℝ := Fd 0 (r ^ 2) z / 2 + Fd 1 (r ^ 2) z
def ct1 (r z : ℝ) : ℝ := r * fHs (r ^ 2) z / 2 + cn 11 * fq r
def ct2 (r z : ℝ) : ℝ := fHz (r ^ 2) z / 4
def Uf (Z r z : ℝ) : ℝ := Fd 4 (r ^ 2) z - cn 10 - Z * Yc r z
def M00 (Z r z : ℝ) : ℝ := r * Uf Z r z + cn 11 * fq r ^ 3
def Q7 (a b c d e f g : ℝ) (v : ℕ → ℝ) : ℝ := a * v 0 ^ 2 + 2 * b * v 0 * v 1 + 2 * c * v 0 * v 2 + d * v 1 ^ 2 + 2 * e * v 1 * v 2 + f * v 2 ^ 2 + g * v 3 ^ 2
def FO (Z r z : ℝ) : (ℕ → ℝ) → ℝ := Q7 (M00 Z r z) (r * ct1 r z) (r * ct2 r z) (r * A11 r z) (r * J12 r z) (r * A22 r z) (A33 r z / r)
lemma FO_eq (Z θ x y f p) (h : 0 < x) : FO Z x y (xi θ x f p) =
    x * (ob wF bF gF Z (cyl θ x y) f p - cn 10 * f ^ 2) + (cn 11 * fq x ^ 3 * f ^ 2 + 2 * (cn 11 * (x * fq x)) * f * xi θ x f p 1) := by
  have H : (fun y => wF y + dvg bF y) = fun p : Space => Fd 0 (ss p) (p 2) + 2 * (Fd 1 (ss p) (p 2) + ss p * Fd 7 (ss p) (p 2)) + bzz (ss p) (p 2) := by
    funext p; simp only [dvg, jb, Fin.sum_univ_three, bF, v3_0, v3_1, v3_2, dv_b, D2.bz.2]; simp [e3, wF, ss]; /-> p : Space  ⊢ (long) -/ ring
  have k (a t : ℝ) : a / x * (x * t) ^ 2 = a * x * t ^ 2 := by field_simp
  rw [ob, H, Yf_cyl]; simp only [D2.H.2]
  --> ⊢ FO Z x y (xi θ x f p) = x * (wF (cyl θ x y) / 2 * ∑ k, p k ^ 2 + ∑ k, p k * ∑ l, jb bF k l (cyl θ x y) * p l + f / 2 * ∑ x_1, (fHs (ss (cyl θ x y)) ((cyl θ x y).ofLp 2) * (2 * ((cyl θ x y).ofLp 0 * (e3 x_1).ofLp 0 + (cyl θ x y).ofLp 1 * (e3 x_1).ofLp 1)) + fHz (ss (cyl θ x y)) ((cyl θ x y).ofLp 2) * (e3 x_1).ofLp 2) * p x_1 + (gF (cyl θ x y) - Z * Yc x y) * f ^ 2 - cn 10 * f ^ 2) + …
  simp only [jb, Fin.sum_univ_three, bF, v3_0, v3_1, v3_2, dv_b, D2.bz.2, wF, gF, ss_cyl, cyl_2]
  simp [e3, cyl, FO, Q7, xi, k, M00, Uf, ct1, ct2, A11, A22, A33, J11, J12]
  linear_combination x * (p 0 ^ 2 + p 1 ^ 2) * (Fd 0 (x ^ 2) y / 2 + Fd 1 (x ^ 2) y) * sin_sq_add_cos_sq θ
lemma FO_mono {Z Z' r z : ℝ} (h : Z ≤ Z') (r0 : 0 ≤ r) (Y : 0 ≤ Yc r z) (v) : FO Z' r z v ≤ FO Z r z v := by
  simp only [FO, Q7, M00, Uf]; gcongr
def PD2 (a b c : ℝ) : Prop := 0 < a ∧ 0 < a * c - b * b
lemma PD2.nn {a b c} (h : PD2 a b c) (x y : ℝ) : 0 ≤ a * x ^ 2 + 2 * b * x * y + c * y ^ 2 :=
  (mul_nonneg_iff_of_pos_left h.1).1 (by linear_combination y ^ 2 * h.2.le + sq_nonneg (a * x + b * y))
def dtA (r z : ℝ) : ℝ := A11 r z * A22 r z - J12 r z * J12 r z
def adj (r z : ℝ) : ℝ := A22 r z * ct1 r z ^ 2 - 2 * J12 r z * ct1 r z * ct2 r z + A11 r z * ct2 r z ^ 2
lemma FO_nn {Z r z} (r0 : 0 ≤ r) (h : PD2 (A11 r z) (J12 r z) (A22 r z)) (g : 0 < A33 r z) (k : 0 ≤ M00 Z r z * dtA r z - r * adj r z) (v) : 0 ≤ FO Z r z v := by
  have d : 0 < dtA r z := h.2
  have a := h.nn (dtA r z * v 1 + (A22 r z * ct1 r z - J12 r z * ct2 r z) * v 0) (dtA r z * v 2 + (A11 r z * ct2 r z - J12 r z * ct1 r z) * v 0)
  --> a : 0 ≤ A11 r z * (dtA r z * v 1 + (A22 r z * ct1 r z - J12 r z * ct2 r z) * v 0) ^ 2 + 2 * J12 r z * (dtA r z * v 1 + (A22 r z * ct1 r z - J12 r z * ct2 r z) * v 0) * (dtA r z * v 2 + (A11 r z * ct2 r z - J12 r z * ct1 r z) * v 0) + A22 r z * (dtA r z * v 2 + (A11 r z * ct2 r z - J12 r z * ct1 r z) * v 0) ^ 2
  have b : 0 ≤ dtA r z ^ 2 * (A33 r z / r * v 3 ^ 2) := by positivity
  have c := mul_nonneg (mul_nonneg d.le (sq_nonneg (v 0))) k
  --> c : 0 ≤ dtA r z * v 0 ^ 2 * (M00 Z r z * dtA r z - r * adj r z)
  refine (mul_nonneg_iff_of_pos_left (pow_pos d 2)).1 ?_
  --> ⊢ 0 ≤ dtA r z ^ 2 * FO Z r z v
  simp only [FO, Q7, dtA, adj] at a b c ⊢; linear_combination r * a + b + c
lemma FO_nn' {Z r z} (r0 : 0 ≤ r) (C : 0 ≤ cn 11) (h : PD2 (A11 r z) (J12 r z) (A22 r z)) (g : 0 < A33 r z) (k : 0 < Uf Z r z * dtA r z - adj r z) (v) : 0 ≤ FO Z r z v :=
  FO_nn r0 h g (by have : 0 ≤ cn 11 * fq r ^ 3 * dtA r z := mul_nonneg (mul_nonneg C (pow_nonneg (fq_box r).1 3)) h.2.le
                   --> ⊢ 0 ≤ M00 Z r z * dtA r z - r * adj r z
                   rw [M00]; linear_combination r * k.le + this) v
end Fields
end PartC2

section PartC3
/-! Pointwise lower bounds on the pair kernel, and configurations with a distant electron. -/
open Numerics
section Far
lemma seg {b : Space → Space} (hb : ContDiff ℝ ∞ b) (γ : ℝ) {om : Space → ℝ} (cv : ConvexOn ℝ Set.univ om)
    (h : ∀ p v, 0 ≤ dv v (fun y => ⟪v, b y⟫) p + γ * (‖p‖ ^ 3 * ‖v‖ ^ 2 + 3 * ‖p‖ * ⟪p, v⟫ ^ 2) + om p * ‖v‖ ^ 2) (x y : Space) :
    0 ≤ ⟪x - y, b x - b y⟫ + γ * (‖x‖ ^ 3 * ⟪x, x - y⟫ - ‖y‖ ^ 3 * ⟪y, x - y⟫) + (om x + om y) / 2 * ‖x - y‖ ^ 2 := by
  obtain ⟨v, rfl⟩ : ∃ v, x = y + v := ⟨x - y, by simp⟩
  --> ⊢ 0 ≤ ⟪y + v - y, b (y + v) - b y⟫ + γ * (‖y + v‖ ^ 3 * ⟪y + v, y + v - y⟫ - ‖y‖ ^ 3 * ⟪y, y + v - y⟫) + (om (y + v) + om y) / 2 * ‖y + v - y‖ ^ 2
  have l (t : ℝ) : HasDerivAt (fun t : ℝ => y + t • v) v t := by simpa using ((hasDerivAt_id t).smul_const v).const_add y
  have A (t : ℝ) : HasDerivAt (fun t : ℝ => ⟪v, b (y + t • v)⟫) (dv v (fun y => ⟪v, b y⟫) (y + t • v)) t :=
    HasFDerivAt.comp_hasDerivAt (l := fun y => ⟪v, b y⟫) t ((contDiff_const.inner ℝ hb).differentiable (by simp) _).hasFDerivAt (l t)
  have B (t : ℝ) : HasDerivAt (fun t : ℝ => ‖y + t • v‖ ^ 3) (3 * ‖y + t • v‖ * ⟪y + t • v, v⟫) t := by
    have := (hasFDerivAt_norm_rpow (y + t • v) (p := 3) (by norm_num)).comp_hasDerivAt t (l t)
    --> this : HasDerivAt ((fun x => ‖x‖ ^ 3) ∘ fun t => y + t • v) (((3 * ‖y + t • v‖ ^ (3 - 2)) • (innerSL ℝ) (y + t • v)) v) t
    simp only [Real.rpow_ofNat, show (3 - 2 : ℝ) = 1 by norm_num, Real.rpow_one] at this; /-> this : HasDerivAt ((fun x => ‖x‖ ^ 3) ∘ fun t => y + t • v) (((3 * ‖y + t • v‖) • (innerSL ℝ) (y + t • v)) v) t -/ exact this
  have C (t : ℝ) := (l t).inner ℝ (hasDerivAt_const t v)
  --> C : ∀ (t : ℝ), HasDerivAt (fun t => ⟪y + t • v, v⟫) (⟪y + t • v, 0⟫ + ⟪v, v⟫) t
  have D (t : ℝ) := ((A t).fun_add (((B t).fun_mul (C t)).const_mul γ)).fun_add
    ((((hasDerivAt_id' t).const_mul (om y)).fun_add ((hasDerivAt_pow 2 t).const_mul ((om (y + v) - om y) / 2))).mul_const (‖v‖ ^ 2))
  --> D : ∀ (t : ℝ), HasDerivAt (fun i => ⟪v, b (y + i • v)⟫ + γ * (‖y + i • v‖ ^ 3 * ⟪y + i • v, v⟫) + (om y * i + (om (y + v) - om y) / 2 * i ^ 2) * ‖v‖ ^ 2) (dv v (fun y => ⟪v, b y⟫) (y + t • v) + γ * (3 * ‖y + t • v‖ * ⟪y + t • v, v⟫ * ⟪y + t • v, v⟫ + ‖y + t • v‖ ^ 3 * (⟪y + t • v, 0⟫ + ⟪v, v⟫)) + (om y * 1 + (om (y + v) - om y) / 2 * (↑2 * t ^ (2 - 1))) * ‖v‖ ^ 2) t
  obtain ⟨t, ⟨t0, t1⟩, e⟩ := exists_hasDerivAt_eq_slope _ _ one_pos (fun t _ => (D t).continuousAt.continuousWithinAt) fun t _ => D t
  --> t : ℝ;  t0 : 0 < t;  t1 : t < 1
  have c := cv.2 (x := y) trivial (y := y + v) trivial (sub_pos.2 t1).le t0.le (by ring)
  --> c : om ((1 - t) • y + t • (y + v)) ≤ (1 - t) • om y + t • om (y + v)
  rw [show (1 - t) • y + t • (y + v) = y + t • v by module] at c
  --> c : om (y + t • v) ≤ (1 - t) • om y + t • om (y + v)
  simp only [one_smul, zero_smul, add_zero, inner_zero_right, real_inner_self_eq_norm_sq, smul_eq_mul] at e c
  --> c : om (y + t • v) ≤ (1 - t) * om y + t * om (y + v)
  --> e : dv v (fun y => ⟪v, b y⟫) (y + t • v) + γ * (3 * ‖y + t • v‖ * ⟪y + t • v, v⟫ * ⟪y + t • v, v⟫ + ‖y + t • v‖ ^ 3 * (0 + ‖v‖ ^ 2)) + (om y * 1 + (om (y + v) - om y) / 2 * (↑2 * t ^ (2 - 1))) * ‖v‖ ^ 2 = (⟪v, b (y + v)⟫ + γ * (‖y + v‖ ^ 3 * ⟪y + v, v⟫) + (om y * 1 + (om (y + v) - om y) / 2 * 1 ^ 2) * ‖v‖ ^ 2 - (⟪v, b y⟫ + γ * (‖y‖ ^ 3 * ⟪y, v⟫) + (om y * 0 + (om (y + v) - om y) / 2 * 0 ^ 2) * ‖v‖ ^ 2)) / (1 - 0)
  rw [add_sub_cancel_left, inner_sub_right]; push_cast at e
  --> e : … + (om y * 1 + (om (y + v) - om y) / 2 * (2 * t ^ 1)) * ‖v‖ ^ 2 = …
  --> ⊢ 0 ≤ ⟪v, b (y + v)⟫ - ⟪v, b y⟫ + γ * (‖y + v‖ ^ 3 * ⟪y + v, v⟫ - ‖y‖ ^ 3 * ⟪y, v⟫) + (om (y + v) + om y) / 2 * ‖v‖ ^ 2
  linear_combination h (y + t • v) v + ‖v‖ ^ 2 * c + e
def omn (r z R : ℝ) : ℝ := cn 0 + cn 1 * z + cn 2 * z ^ 2 + cn 3 * r ^ 2 + cn 4 * max (R ^ 3 - 64) 0
def omf (R : ℝ) : ℝ := cn 6 + cn 7 * R ^ 3
def kap (r z R : ℝ) : ℝ := Fd 0 (r ^ 2) z - omn r z R / 2
structure GF (r z R : ℝ) : Prop where
  w : 0 < Fd 0 (r ^ 2) z
  k : 0 < kap r z R
  j : PD2 (J11 r z + omn r z R) (J12 r z) (bzz (r ^ 2) z + omn r z R)
  j3 : 0 < Fd 1 (r ^ 2) z + omn r z R
  f : PD2 (J11 r z + omf R + 0.118 * cn 5 * (R ^ 3 + 3 * (R * r ^ 2))) (J12 r z + 0.118 * cn 5 * (3 * (R * (r * z))))
    (bzz (r ^ 2) z + omf R + 0.118 * cn 5 * (R ^ 3 + 3 * (R * z ^ 2)))
  f3 : 0 < Fd 1 (r ^ 2) z + omf R + 0.118 * cn 5 * R ^ 3
  fw : 0 < Fd 0 (r ^ 2) z - 1 / 2 * omf R - cn 5 * (R ^ 3 - 278.478)
  g : 0 < cn 8 * R ^ 2 + cn 9 - Fd 4 (r ^ 2) z
def Lg (c : ℝ) : ℝ := 0.8593 * c + 0.3793 * (3 / 2 * c ^ 2 - 1 / 2) + 0.1083 * (5 / 2 * c ^ 3 - 3 / 2 * c)
def HF (q d c : ℝ) : ℝ := 0.941 * (1 + q ^ 3) - 0.059 * ((1 + q + q ^ 2) * (1 + q) * ((1 - q) / √(d ^ 2)) ^ 2) - d * (0.7559 * (1 + q ^ 2) + q * Lg c)
structure GA : Prop where
  G : ∀ r z R, 0 ≤ r → 0 ≤ R → R ^ 2 = r ^ 2 + z ^ 2 → GF r z R
  H : ∀ q t : ℝ, 0 ≤ q ∧ q ≤ 1 → 0 ≤ t ∧ t ≤ 1 → 0 < HF q (1 - q + 2 * (q * t)) (1 - 2 * (t * (1 - q + q * t)))
  c : 0 ≤ cn 2 ∧ 0 ≤ cn 3 ∧ 0 ≤ cn 4 ∧ 0 ≤ cn 5 ∧ 0 ≤ cn 7 ∧ cn 8 ≤ 6.12965 * cn 5 ∧ 10462 * cn 5 + 10 * cn 9 ≤ (6.12965 * cn 5 - cn 8) * 160000
lemma GA.at (A : GA) (p : Space) : ∃ θ r z, p = cyl θ r z ∧ GF r z ‖p‖ := by
  obtain ⟨θ, r, z, h, rfl⟩ := cyl_surj p
  --> θ r z : ℝ;  h : 0 ≤ r  ⊢ ∃ θ_1 r_1 z_1, cyl θ r z = cyl θ_1 r_1 z_1 ∧ GF r_1 z_1 ‖cyl θ r z‖
  exact ⟨θ, r, z, rfl, A.G _ _ _ h (norm_nonneg _) (cyl_n ..)⟩
def omN (p : Space) : ℝ := cn 0 + cn 1 * p 2 + cn 2 * p 2 ^ 2 + cn 3 * ss p + cn 4 * max (‖p‖ ^ 3 - 64) 0
def kF (p : Space) : ℝ := wF p - omN p / 2
lemma omN_cyl (θ r z) : omN (cyl θ r z) = omn r z ‖cyl θ r z‖ := by rw [omN, ss_cyl]; /-> ⊢ cn 0 + cn 1 * (cyl θ r z).ofLp 2 + cn 2 * (cyl θ r z).ofLp 2 ^ 2 + cn 3 * r ^ 2 + cn 4 * max (‖cyl θ r z‖ ^ 3 - 64) 0 = omn r z ‖cyl θ r z‖ -/ rfl
lemma wF_cyl (θ r z) : wF (cyl θ r z) = Fd 0 (r ^ 2) z := by rw [wF, ss_cyl]; /-> ⊢ Fd 0 (r ^ 2) ((cyl θ r z).ofLp 2) = Fd 0 (r ^ 2) z -/ rfl
lemma gF_cyl (θ r z) : gF (cyl θ r z) = Fd 4 (r ^ 2) z := by rw [gF, ss_cyl]; /-> ⊢ Fd 4 (r ^ 2) ((cyl θ r z).ofLp 2) = Fd 4 (r ^ 2) z -/ rfl
lemma kF_cyl (θ r z) : kF (cyl θ r z) = kap r z ‖cyl θ r z‖ := by rw [kF, wF_cyl, omN_cyl, kap]
lemma GA.k0 (A : GA) (p) : 0 ≤ kF p := by obtain ⟨θ, r, z, rfl, h⟩ := A.at p; rw [kF_cyl]; /-> θ r z : ℝ;  h : GF r z ‖cyl θ r z‖  ⊢ 0 ≤ kap r z ‖cyl θ r z‖ -/ exact h.k.le
lemma GA.w0 (A : GA) (p) : 0 ≤ wF p := by obtain ⟨θ, r, z, rfl, h⟩ := A.at p; rw [wF_cyl]; /-> θ r z : ℝ;  h : GF r z ‖cyl θ r z‖  ⊢ 0 ≤ Fd 0 (r ^ 2) z -/ exact h.w.le
lemma cv_c (c : ℝ) : ConvexOn ℝ Set.univ fun _ : Space => c := convexOn_const c convex_univ
lemma cv_3 : ConvexOn ℝ Set.univ fun p : Space => ‖p‖ ^ 3 := convexOn_univ_norm.pow (fun _ _ => norm_nonneg _) 3
lemma GA.near (A : GA) (x y : Space) (n : x ≠ y) : (kF x + kF y) / ‖x - y‖ ≤ Kf wF bF x y := by
  obtain ⟨c2, c3, c4, -⟩ := A.c
  --> c2 : 0 ≤ cn 2;  c3 : 0 ≤ cn 3;  c4 : 0 ≤ cn 4
  have q (k : Fin 3) : ConvexOn ℝ Set.univ fun p : Space => p k ^ 2 := (Even.convexOn_pow (𝕜 := ℝ) even_two).comp_linearMap (EuclideanSpace.projₗ k)
  have cv : ConvexOn ℝ Set.univ omN := ((((cv_c _).add ((cn 1 • EuclideanSpace.projₗ (2 : Fin 3) : Space →ₗ[ℝ] ℝ).convexOn convex_univ)).add ((q 2).smul c2)).add
    (((q 0).add (q 1)).smul c3)).add (((cv_3.add (cv_c (-64))).sup (cv_c 0)).smul c4)
  have := seg bF_sm 0 cv (fun p v => by
    --> p v : Space
    --> ⊢ 0 ≤ dv v (fun y => ⟪v, bF y⟫) p + 0 * (‖p‖ ^ 3 * ‖v‖ ^ 2 + 3 * ‖p‖ * ⟪p, v⟫ ^ 2) + omN p * ‖v‖ ^ 2
    obtain ⟨θ, r, z, rfl, h⟩ := A.at p
    --> θ r z : ℝ;  h : GF r z ‖cyl θ r z‖
    --> ⊢ 0 ≤ dv v (fun y => ⟪v, bF y⟫) (cyl θ r z) + 0 * (‖cyl θ r z‖ ^ 3 * ‖v‖ ^ 2 + 3 * ‖cyl θ r z‖ * ⟪cyl θ r z, v⟫ ^ 2) + omN (cyl θ r z) * ‖v‖ ^ 2
    obtain ⟨a, t, e1, e2, e3⟩ := Jq θ r z v
    --> a t : ℝ;  e1 : ‖v‖ ^ 2 = a ^ 2 + t ^ 2 + v.ofLp 2 ^ 2;  e2 : ⟪cyl θ r z, v⟫ = r * a + z * v.ofLp 2
    --> e3 : dv v (fun y => ⟪v, bF y⟫) (cyl θ r z) = J11 r z * a ^ 2 + 2 * J12 r z * a * v.ofLp 2 + bzz (r ^ 2) z * v.ofLp 2 ^ 2 + Fd 1 (r ^ 2) z * t ^ 2
    rw [e1, e3, omN_cyl]; linear_combination h.j.nn a (v 2) + t ^ 2 * h.j3.le) x y
  --> this : 0 ≤ ⟪x - y, bF x - bF y⟫ + 0 * (‖x‖ ^ 3 * ⟪x, x - y⟫ - ‖y‖ ^ 3 * ⟪y, x - y⟫) + (omN x + omN y) / 2 * ‖x - y‖ ^ 2
  have d := norm_sub_pos_iff.2 n
  --> d : 0 < ‖x - y‖
  refine sub_nonneg.1 ((div_nonneg this (pow_pos d 3).le).trans_eq ?_)
  --> ⊢ (⟪x - y, bF x - bF y⟫ + 0 * (‖x‖ ^ 3 * ⟪x, x - y⟫ - ‖y‖ ^ 3 * ⟪y, x - y⟫) + (omN x + omN y) / 2 * ‖x - y‖ ^ 2) / ‖x - y‖ ^ 3 = Kf wF bF x y - (kF x + kF y) / ‖x - y‖
  simp only [Kf, kF]; field_simp; /-> ⊢ (⟪x - y, bF x - bF y⟫ + …) * 2 + (omN x + omN y) * ‖x - y‖ ^ 2 = 2 * (‖x - y‖ ^ 2 * (wF x + wF y) + ⟪x - y, bF x - bF y⟫) - ‖x - y‖ ^ 2 * (2 * wF x - omN x + (2 * wF y - omN y)) -/ ring
def K0 (R S d : ℝ) : ℝ := 0.941 * (R ^ 3 + S ^ 3) / d - 0.059 * (R ^ 3 - S ^ 3) * (R ^ 2 - S ^ 2) / d ^ 3
lemma GA.far1 (A : GA) (x y : Space) (n : x ≠ y) : cn 5 * (K0 ‖x‖ ‖y‖ ‖x - y‖ - 556.956 / ‖x - y‖) ≤ Kf wF bF x y := by
  have := seg bF_sm (0.118 * cn 5) (om := fun p => omf ‖p‖) ((cv_c _).add (cv_3.smul A.c.2.2.2.2.1)) (fun p v => by
    --> p v : Space
    --> ⊢ 0 ≤ dv v (fun y => ⟪v, bF y⟫) p + 0.118 * cn 5 * (‖p‖ ^ 3 * ‖v‖ ^ 2 + 3 * ‖p‖ * ⟪p, v⟫ ^ 2) + omf ‖p‖ * ‖v‖ ^ 2
    obtain ⟨θ, r, z, rfl, h⟩ := A.at p
    --> θ r z : ℝ;  h : GF r z ‖cyl θ r z‖
    --> ⊢ 0 ≤ dv v (fun y => ⟪v, bF y⟫) (cyl θ r z) + 0.118 * cn 5 * (‖cyl θ r z‖ ^ 3 * ‖v‖ ^ 2 + 3 * ‖cyl θ r z‖ * ⟪cyl θ r z, v⟫ ^ 2) + omf ‖cyl θ r z‖ * ‖v‖ ^ 2
    obtain ⟨a, t, e1, e2, e3⟩ := Jq θ r z v
    --> a t : ℝ;  e1 : ‖v‖ ^ 2 = a ^ 2 + t ^ 2 + v.ofLp 2 ^ 2;  e2 : ⟪cyl θ r z, v⟫ = r * a + z * v.ofLp 2
    --> e3 : dv v (fun y => ⟪v, bF y⟫) (cyl θ r z) = J11 r z * a ^ 2 + 2 * J12 r z * a * v.ofLp 2 + bzz (r ^ 2) z * v.ofLp 2 ^ 2 + Fd 1 (r ^ 2) z * t ^ 2
    rw [e1, e2, e3]; linear_combination h.f.nn a (v 2) + t ^ 2 * h.f3.le) x y
  --> this : 0 ≤ ⟪x - y, bF x - bF y⟫ + 0.118 * cn 5 * (‖x‖ ^ 3 * ⟪x, x - y⟫ - ‖y‖ ^ 3 * ⟪y, x - y⟫) + (omf ‖x‖ + omf ‖y‖) / 2 * ‖x - y‖ ^ 2
  have w (p) : 0 ≤ wF p - 1 / 2 * omf ‖p‖ - cn 5 * (‖p‖ ^ 3 - 278.478) := by obtain ⟨θ, r, z, rfl, h⟩ := A.at p; rw [wF_cyl]; /-> θ r z : ℝ;  h : GF r z ‖cyl θ r z‖  ⊢ 0 ≤ Fd 0 (r ^ 2) z - 1 / 2 * omf ‖cyl θ r z‖ - cn 5 * (‖cyl θ r z‖ ^ 3 - 278.478) -/ exact h.fw.le
  have d := norm_sub_pos_iff.2 n
  --> d : 0 < ‖x - y‖
  have e : ⟪x, y⟫ = (‖x‖ ^ 2 + ‖y‖ ^ 2 - ‖x - y‖ ^ 2) / 2 := by rw [norm_sub_sq_real]; /-> ⊢ ⟪x, y⟫ = (‖x‖ ^ 2 + ‖y‖ ^ 2 - (‖x‖ ^ 2 - 2 * ⟪x, y⟫ + ‖y‖ ^ 2)) / 2 -/ ring
  simp only [inner_sub_right x, inner_sub_right y, real_inner_comm x y, e, real_inner_self_eq_norm_sq] at this
  --> this : 0 ≤ ⟪x - y, bF x - bF y⟫ + 0.118 * cn 5 * (‖x‖ ^ 3 * (‖x‖ ^ 2 - (‖x‖ ^ 2 + ‖y‖ ^ 2 - ‖x - y‖ ^ 2) / 2) - ‖y‖ ^ 3 * ((‖x‖ ^ 2 + ‖y‖ ^ 2 - ‖x - y‖ ^ 2) / 2 - ‖y‖ ^ 2)) + …
  refine sub_nonneg.1 ((add_nonneg (div_nonneg this (pow_pos d 3).le) (div_nonneg (add_nonneg (w x) (w y)) d.le)).trans_eq ?_)
  --> ⊢ (⟪x - y, bF x - bF y⟫ + 0.118 * cn 5 * (‖x‖ ^ 3 * (‖x‖ ^ 2 - (‖x‖ ^ 2 + ‖y‖ ^ 2 - ‖x - y‖ ^ 2) / 2) - ‖y‖ ^ 3 * ((‖x‖ ^ 2 + ‖y‖ ^ 2 - ‖x - y‖ ^ 2) / 2 - ‖y‖ ^ 2)) + (omf ‖x‖ + omf ‖y‖) / 2 * ‖x - y‖ ^ 2) / ‖x - y‖ ^ 3 + (wF x - 1 / 2 * omf ‖x‖ - cn 5 * (‖x‖ ^ 3 - 278.478) + (wF y - 1 / 2 * omf ‖y‖ - cn 5 * (‖y‖ ^ 3 - 278.478))) / ‖x - y‖ = Kf wF bF x y - …
  simp only [Kf, K0]; field_simp; ring
lemma GA.far2 (A : GA) {R S d c : ℝ} (S0 : 0 ≤ S) (h : S ≤ R) (R0 : 0 < R) (d0 : 0 < d) (c1 : |c| ≤ 1) (e : d ^ 2 = R ^ 2 + S ^ 2 - 2 * R * S * c) :
    0.7559 * (R ^ 2 + S ^ 2) + R * S * Lg c ≤ K0 R S d ∧ 0.764 * R ^ 3 / d ≤ K0 R S d := by
  obtain ⟨c0, c1⟩ := abs_le.1 c1
  --> c0 : -1 ≤ c;  c1 : c ≤ 1
  constructor; swap
  --> ⊢ 0.764 * R ^ 3 / d ≤ K0 R S d
  · have : 0 ≤ 1 - c := by linarith
    refine sub_nonneg.1 (le_of_le_of_eq (b := (0.764 * S ^ 3 * d ^ 2 + 0.118 * (R + S) * ((R - S) ^ 2 * d ^ 2 + (R ^ 2 + R * S + S ^ 2) * R * S * (1 - c))) / d ^ 3) (by positivity) ?_)
    --> ⊢ (0.764 * S ^ 3 * d ^ 2 + 0.118 * (R + S) * ((R - S) ^ 2 * d ^ 2 + (R ^ 2 + R * S + S ^ 2) * R * S * (1 - c))) / d ^ 3 = K0 R S d - 0.764 * R ^ 3 / d
    rw [K0]; field_simp; rw [e]; /-> ⊢ 0.764 * S ^ 3 * (R ^ 2 + S ^ 2 - 2 * R * S * c) + 0.118 * (R + S) * ((R ^ 2 + S ^ 2 - 2 * R * S * c) * (R - S) ^ 2 + S * R * (R * (R + S) + S ^ 2) * (1 - c)) = (R ^ 2 + S ^ 2 - 2 * R * S * c) * 0.941 * (R ^ 3 + S ^ 3) - 59e-3 * (R ^ 3 - S ^ 3) * (R ^ 2 - S ^ 2) - 0.764 * (R ^ 2 + S ^ 2 - 2 * R * S * c) * R ^ 3 -/ ring
  --> ⊢ 0.7559 * (R ^ 2 + S ^ 2) + R * S * Lg c ≤ K0 R S d
  obtain ⟨q, q0, rfl⟩ : ∃ q, 0 ≤ q ∧ S = R * q := ⟨S / R, by positivity, by field_simp⟩
  --> ⊢ 0.7559 * (R ^ 2 + (R * q) ^ 2) + R * (R * q) * Lg c ≤ K0 R (R * q) d
  obtain ⟨d, d1, rfl⟩ : ∃ q, 0 < q ∧ d = R * q := ⟨d / R, by positivity, by field_simp⟩
  --> ⊢ 0.7559 * (R ^ 2 + (R * q) ^ 2) + R * (R * q) * Lg c ≤ K0 R (R * q) (R * d)
  have q1 : q ≤ 1 := by nlinarith only [h, R0]
  replace e : d ^ 2 = 1 + q ^ 2 - 2 * q * c := mul_left_cancel₀ (pow_pos R0 2).ne' (by linear_combination e)
  have H : 0 < HF q d c := by
    rcases q0.eq_or_lt with rfl | q0
    --> q0 : 0 ≤ 0;  S0 : 0 ≤ R * 0;  h : R * 0 ≤ R;  q1 : 0 ≤ 1;  e : d ^ 2 = 1 + 0 ^ 2 - 2 * 0 * c
    --> ⊢ 0 < HF 0 d c
    · obtain rfl : d = 1 := by nlinarith only [e, d1]
      --> ⊢ 0 < HF 0 1 c
      norm_num [HF]
    --> q0 : 0 < q
    have a : 1 - q ≤ d := abs_le_of_sq_le_sq' (by linear_combination -e + 2 * q * c1) d1.le |>.2
    have b : d ≤ 1 + q := abs_le_of_sq_le_sq' (by linear_combination e + 2 * q * c0) (by positivity) |>.2
    refine (A.H q ((d - 1 + q) / (2 * q)) ⟨q0.le, q1⟩ ⟨div_nonneg (by linarith) (by positivity), div_le_one_of_le₀ (by linarith) (by positivity)⟩).trans_eq ?_
    --> ⊢ HF q (1 - q + 2 * (q * ((d - 1 + q) / (2 * q)))) (1 - 2 * ((d - 1 + q) / (2 * q) * (1 - q + q * ((d - 1 + q) / (2 * q))))) = HF q d c
    congr 1 <;> field_simp <;> linarith only [e]
  refine sub_nonneg.1 (le_of_le_of_eq (b := HF q d c * R ^ 2 / d) (by positivity) ?_)
  --> ⊢ HF q d c * R ^ 2 / d = K0 R (R * q) (R * d) - (0.7559 * (R ^ 2 + (R * q) ^ 2) + R * (R * q) * Lg c)
  rw [HF, K0, Real.sqrt_sq d1.le]; field_simp; /-> ⊢ 0.941 * (1 + q ^ 3) * d ^ 2 - 59e-3 * (1 + q) * (1 + q + q ^ 2) * (1 - q) ^ 2 - d ^ 3 * (0.7559 * (1 + q ^ 2) + q * Lg c) = 0.941 * (1 + q ^ 3) * d ^ 2 - 59e-3 * (1 - q ^ 3) * (1 - q ^ 2) - d ^ 3 * (0.7559 * (1 + q ^ 2) + q * Lg c) -/ ring
lemma sum_pair {K k : Fin 10 → Fin 10 → ℝ} (u : Fin 10 → ℝ) (p : 0 ≤ ∑ i, ∑ j, k i j) (h : ∀ i j, i ≠ j → u i + u j + k i j ≤ K i j) (d : ∀ i, K i i = 0) :
    ∑ i, (9 * u i - k i i / 2) ≤ (∑ i, ∑ j, K i j) / 2 := by
  have : ∑ i, ∑ j, (u i + u j + k i j - if i = j then 2 * u i + k i i else 0) ≤ ∑ i, ∑ j, K i j := by
    gcongr with i _ j; split_ifs with e
    --> i : Fin 10;  a✝¹ : i ∈ Finset.univ;  j : Fin 10;  a✝ : j ∈ Finset.univ;  e : i = j
    --> ⊢ u i + u j + k i j - (2 * u i + k i i) ≤ K i j
    · rw [e, d]; /-> ⊢ u j + u j + k j j - (2 * u j + k j j) ≤ 0 -/ linarith
    --> i : Fin 10;  a✝¹ : i ∈ Finset.univ;  j : Fin 10;  a✝ : j ∈ Finset.univ;  e : ¬i = j
    --> ⊢ u i + u j + k i j - 0 ≤ K i j
    · linarith [h i j e]
  simp [Finset.sum_add_distrib, ← Finset.mul_sum, ← Finset.sum_div] at this ⊢; /-> this : 10 * ∑ x, u x + 10 * ∑ x, u x + ∑ x, ∑ x_1, k x x_1 ≤ ∑ i, ∑ j, K i j + (2 * ∑ x, u x + ∑ x, k x x)  ⊢ 9 * ∑ i, u i ≤ (∑ i, ∑ j, K i j) / 2 + (∑ i, k i i) / 2 -/ linarith
lemma gram_nn {ι : Type} (s : Finset ι) (c : ι → ℝ) (f : Fin 10 → ι → ℝ) (h : ∀ a, 0 ≤ c a) : 0 ≤ ∑ i, ∑ j, ∑ a ∈ s, c a * (f i a * f j a) := by
  simp only [Finset.sum_comm (t := s), ← Finset.mul_sum, ← Finset.sum_mul]
  --> ⊢ 0 ≤ ∑ x ∈ s, c x * ((∑ i, f i x) * ∑ i, f i x)
  exact Finset.sum_nonneg fun a _ => mul_nonneg (h a) (mul_self_nonneg _)
def sph (x y z : ℝ) : Fin 15 → ℝ := ![x, y, z, x * y, x * z, y * z, x ^ 2 - y ^ 2, 2 * z ^ 2 - x ^ 2 - y ^ 2, z * (2 * z ^ 2 - 3 * x ^ 2 - 3 * y ^ 2),
  x * (4 * z ^ 2 - x ^ 2 - y ^ 2), y * (4 * z ^ 2 - x ^ 2 - y ^ 2), z * (x ^ 2 - y ^ 2), x * y * z, x * (x ^ 2 - 3 * y ^ 2), y * (3 * x ^ 2 - y ^ 2)]
lemma Lg_nn (R : Fin 10 → ℝ) (n : Fin 10 → Space) (h : ∀ i, ⟪n i, n i⟫ = 1) : 0 ≤ ∑ i, ∑ j, R i * R j * Lg ⟪n i, n j⟫ := by
  refine (gram_nn .univ (let a := 0.8593; let b := 0.3793; let c := 0.1083;
    ![a, a, a, 3 * b, 3 * b, 3 * b, 3 / 4 * b, b / 4, c / 4, 3 / 8 * c, 3 / 8 * c, 15 / 4 * c, 15 * c, 5 / 8 * c, 5 / 8 * c])
    (fun i a => R i * sph (n i 0) (n i 1) (n i 2) a) (by norm_num [Fin.forall_fin_succ])).trans_eq
    (Finset.sum_congr rfl fun i _ => Finset.sum_congr rfl fun j _ => ?_)
  --> i : Fin 10;  x✝¹ : i ∈ Finset.univ;  j : Fin 10;  x✝ : j ∈ Finset.univ
  --> ⊢ ∑ a, (let a := 0.8593; let b := 0.3793; let c := 0.1083; ![a, a, a, 3 * b, 3 * b, 3 * b, 3 / 4 * b, b / 4, c / 4, 3 / 8 * c, 3 / 8 * c, 15 / 4 * c, 15 * c, 5 / 8 * c, 5 / 8 * c]) a * (R i * sph ((n i).ofLp 0) ((n i).ofLp 1) ((n i).ofLp 2) a * (R j * sph ((n j).ofLp 0) ((n j).ofLp 1) ((n j).ofLp 2) a)) = R i * R j * Lg ⟪n i, n j⟫
  have : ⟪n i, n i⟫ * ⟪n j, n j⟫ = 1 := by rw [h, h, one_mul]
  simp only [Fin.sum_univ_succ, Fin.sum_univ_zero, sph, Matrix.cons_val_zero, Matrix.cons_val_succ, Lg]
  linear_combination (norm := (simp only [inn]; ring)) -R i * R j * (0.3793 / 2 + 0.1083 * 3 / 2 * ⟪n i, n j⟫) * this
lemma Kf_self (w b p) : Kf w b p p = 0 := by simp [Kf]
theorem GA.far (A : GA) (x : Cf 10) (hx : ∀ i j, i ≠ j → x i ≠ x j) (l) (hl : 400 < ‖x l‖) : ∑ i, gF (x i) ≤ (∑ i, ∑ j, Kf wF bF (x i) (x j)) / 2 := by
  obtain ⟨-, -, -, c5, -, c8, c9⟩ := A.c
  --> c5 : 0 ≤ cn 5;  c8 : cn 8 ≤ 6.12965 * cn 5
  --> c9 : 10462 * cn 5 + 10 * cn 9 ≤ (6.12965 * cn 5 - cn 8) * 160000
  have (i : Fin 10) : ∃ n : Space, ‖n‖ = 1 ∧ x i = ‖x i‖ • n := by
    by_cases h : x i = 0
    --> h : x i = 0
    · exact ⟨e3 0, by simp [e3], by simp [h]⟩
    --> h : ¬x i = 0
    · exact ⟨‖x i‖⁻¹ • x i, by simp [norm_smul, h], by simp [h]⟩
  choose n n1 n2 using this
  --> n : Fin 10 → Space;  n1 : ∀ (i : Fin 10), ‖n i‖ = 1;  n2 : ∀ (i : Fin 10), x i = ‖x i‖ • n i
  have n3 (i) : ⟪n i, n i⟫ = 1 := by simp [n1]
  have S := sum_pair (K := fun i j => Kf wF bF (x i) (x j)) (k := fun i j => cn 5 * (‖x i‖ * ‖x j‖ * Lg ⟪n i, n j⟫)) (fun i => cn 5 * (0.7559 * ‖x i‖ ^ 2 - 116.235))
    (by simp only [← Finset.mul_sum]; exact mul_nonneg c5 (Lg_nn _ n n3)) (fun i j ne => by
    --> i j : Fin 10;  ne : i ≠ j
    --> ⊢ cn 5 * (0.7559 * ‖x i‖ ^ 2 - 116.235) + cn 5 * (0.7559 * ‖x j‖ ^ 2 - 116.235) + cn 5 * (‖x i‖ * ‖x j‖ * Lg ⟪n i, n j⟫) ≤ Kf wF bF (x i) (x j)
    wlog h : ‖x j‖ ≤ ‖x i‖ generalizing i j
    --> this : ∀ (i j : Fin 10), i ≠ j → ‖x j‖ ≤ ‖x i‖ → cn 5 * (0.7559 * ‖x i‖ ^ 2 - 116.235) + cn 5 * (0.7559 * ‖x j‖ ^ 2 - 116.235) + cn 5 * (‖x i‖ * ‖x j‖ * Lg ⟪n i, n j⟫) ≤ Kf wF bF (x i) (x j)
    --> h : ¬‖x j‖ ≤ ‖x i‖
    · have := this j i ne.symm (le_of_not_ge h)
      --> this : … + cn 5 * (0.7559 * ‖x i‖ ^ 2 - 116.235) + cn 5 * (‖x j‖ * ‖x i‖ * Lg ⟪n j, n i⟫) ≤ Kf wF bF (x j) (x i)
      rw [Kf, ← neg_sub (x i), ← neg_sub (bF (x i)), norm_neg, inner_neg_neg, real_inner_comm] at this
      --> this : … + cn 5 * (‖x j‖ * ‖x i‖ * Lg ⟪n i, n j⟫) ≤ (wF (x j) + wF (x i)) / ‖x i - x j‖ + ⟪x i - x j, bF (x i) - bF (x j)⟫ / ‖x i - x j‖ ^ 3
      rw [Kf]; /-> ⊢ … ≤ (wF (x i) + wF (x j)) / ‖x i - x j‖ + ⟪x i - x j, bF (x i) - bF (x j)⟫ / ‖x i - x j‖ ^ 3 -/ linear_combination this
    --> h : ‖x j‖ ≤ ‖x i‖
    have c1 : |⟪n i, n j⟫| ≤ 1 := by simpa [n1] using abs_real_inner_le_norm (n i) (n j)
    have e : ‖x i - x j‖ ^ 2 = ‖x i‖ ^ 2 + ‖x j‖ ^ 2 - 2 * ‖x i‖ * ‖x j‖ * ⟪n i, n j⟫ := by
      rw [norm_sub_sq_real, congrArg₂ (inner ℝ) (n2 i) (n2 j), real_inner_smul_left, real_inner_smul_right]; /-> ⊢ ‖x i‖ ^ 2 - 2 * (‖x i‖ * (‖x j‖ * ⟪n i, n j⟫)) + ‖x j‖ ^ 2 = … -/ ring
    have d0 := norm_sub_pos_iff.2 (hx i j ne); have S0 := norm_nonneg (x j); have R0 := S0.trans h
    --> d0 : 0 < ‖x i - x j‖;  S0 : 0 ≤ ‖x j‖;  R0 : 0 ≤ ‖x i‖
    have k1 := A.far1 _ _ (hx i j ne)
    --> k1 : cn 5 * (K0 ‖x i‖ ‖x j‖ ‖x i - x j‖ - 556.956 / ‖x i - x j‖) ≤ Kf wF bF (x i) (x j)
    have k0 := (div_nonneg (add_nonneg (A.k0 _) (A.k0 _)) d0.le).trans (A.near _ _ (hx i j ne))
    --> k0 : 0 ≤ Kf wF bF (x i) (x j)
    generalize ⟪n i, n j⟫ = c, ‖x i‖ = R, ‖x j‖ = S, ‖x i - x j‖ = d at *
    --> c R S d : ℝ;  h : S ≤ R;  c1 : |c| ≤ 1;  e : d ^ 2 = R ^ 2 + S ^ 2 - 2 * R * S * c;  d0 : 0 < d
    --> S0 : 0 ≤ S;  R0 : 0 ≤ R;  k1 : cn 5 * (K0 R S d - 556.956 / d) ≤ Kf wF bF (x i) (x j)
    --> ⊢ cn 5 * (0.7559 * R ^ 2 - 116.235) + cn 5 * (0.7559 * S ^ 2 - 116.235) + cn 5 * (R * S * Lg c) ≤ Kf wF bF (x i) (x j)
    have L : Lg c ≤ 1.35 := by
      have := mul_nonneg (sub_nonneg.2 (abs_le.1 c1).2) (show 0 ≤ 0.8593 + 0.3793 * 1.5 * (1 + c) + 0.1083 / 2 * (5 * c ^ 2 + 5 * c + 2) by nlinarith only [sq_nonneg (c + 1.55)])
      --> this : 0 ≤ (1 - c) * (0.8593 + 0.3793 * 1.5 * (1 + c) + 0.1083 / 2 * (5 * c ^ 2 + 5 * c + 2))
      rw [Lg]; /-> ⊢ 0.8593 * c + 0.3793 * (3 / 2 * c ^ 2 - 1 / 2) + 0.1083 * (5 / 2 * c ^ 3 - 3 / 2 * c) ≤ 1.35 -/ linarith only [this]
    have P : 0.7559 * (R ^ 2 + S ^ 2) + R * S * Lg c ≤ 2.87 * R ^ 2 := by grw [L, h]; /-> ⊢ 0.7559 * (R ^ 2 + R ^ 2) + R * R * 1.35 ≤ 2.87 * R ^ 2 -/ linarith only [sq_nonneg R]
    rcases le_total R 9 with h9 | h9
    --> h9 : R ≤ 9
    · have : R ^ 2 ≤ 9 ^ 2 := by gcongr
      linear_combination cn 5 * P + k0 + 2.87 * cn 5 * this
    --> h9 : 9 ≤ R
    have R1 : 0 < R := by linarith only [h9]
    obtain ⟨a, b⟩ := A.far2 S0 h R1 d0 c1 e
    --> a : 0.7559 * (R ^ 2 + S ^ 2) + R * S * Lg c ≤ K0 R S d;  b : 0.764 * R ^ 3 / d ≤ K0 R S d
    have t1 : 0 ≤ 1 - 729 / R ^ 3 := sub_nonneg.2 (div_le_one_of_le₀ (by grw [← h9]; norm_num) (by positivity))
    have t2 : 729 / R ^ 3 * R ^ 2 ≤ 81 := by field_simp; /-> ⊢ 729 ≤ R * 81 -/ linarith only [h9]
    have t3 : 729 / R ^ 3 * R ^ 3 = 729 := by field_simp
    linear_combination k1 + cn 5 * ((1 - 729 / R ^ 3) * a + 729 / R ^ 3 * (b + P) + 2.87 * t2 - 0.764 / d * t3)) fun i => Kf_self ..
  --> S : ∑ i, (9 * (cn 5 * (0.7559 * ‖x i‖ ^ 2 - 116.235)) - cn 5 * (‖x i‖ * ‖x i‖ * Lg ⟪n i, n i⟫) / 2) ≤ (∑ i, ∑ j, Kf wF bF (x i) (x j)) / 2
  have g (p) : gF p ≤ cn 8 * ‖p‖ ^ 2 + cn 9 := by obtain ⟨θ, r, z, rfl, h⟩ := A.at p; rw [gF_cyl]; /-> θ r z : ℝ;  h : GF r z ‖cyl θ r z‖  ⊢ Fd 4 (r ^ 2) z ≤ cn 8 * ‖cyl θ r z‖ ^ 2 + cn 9 -/ linarith only [h.g]
  have G := Finset.sum_le_sum (s := .univ) fun i _ => g (x i)
  --> G : ∑ i, gF (x i) ≤ ∑ i, (cn 8 * ‖x i‖ ^ 2 + cn 9)
  have B : 400 ^ 2 ≤ ∑ i, ‖x i‖ ^ 2 := le_trans (by gcongr) (Finset.single_le_sum (fun i _ => sq_nonneg ‖x i‖) (Finset.mem_univ l))
  simp only [n3, Lg] at S
  --> S : ∑ x_1, (9 * (cn 5 * (0.7559 * ‖x x_1‖ ^ 2 - 116.235)) - cn 5 * (‖x x_1‖ * ‖x x_1‖ * (0.8593 * 1 + 0.3793 * (3 / 2 * 1 ^ 2 - 1 / 2) + 0.1083 * (5 / 2 * 1 ^ 3 - 3 / 2 * 1))) / 2) ≤ …
  generalize ∑ i, ∑ j, Kf wF bF (x i) (x j) = T at *
  --> T : ℝ
  --> S : ∑ x_1, (9 * (cn 5 * (0.7559 * ‖x x_1‖ ^ 2 - 116.235)) - cn 5 * (‖x x_1‖ * ‖x x_1‖ * (0.8593 * 1 + 0.3793 * (3 / 2 * 1 ^ 2 - 1 / 2) + 0.1083 * (5 / 2 * 1 ^ 3 - 3 / 2 * 1))) / 2) ≤ T / 2
  --> ⊢ ∑ i, gF (x i) ≤ T / 2
  have := mul_le_mul_of_nonneg_left B (sub_nonneg.2 c8)
  --> this : (6.12965 * cn 5 - cn 8) * 400 ^ 2 ≤ (6.12965 * cn 5 - cn 8) * ∑ i, ‖x i‖ ^ 2
  simp only [Fin.sum_univ_succ, Fin.sum_univ_zero] at S G this ⊢; /-> ⊢ gF (x 0) + (gF (x (Fin.succ 0)) + (gF (x (Fin.succ 0).succ) + (gF (x (Fin.succ 0).succ.succ) + (gF (x (Fin.succ 0).succ.succ.succ) + (gF (x (Fin.succ 0).succ.succ.succ.succ) + (gF (x (Fin.succ 0).succ.succ.succ.succ.succ) + (gF (x (Fin.succ 0).succ.succ.succ.succ.succ.succ) + (gF (x (Fin.succ 0).succ.succ.succ.succ.succ.succ.succ) + (gF (x (Fin.succ 0).succ.succ.succ.succ.succ.succ.succ.succ) + 0))))))))) ≤ T / 2 -/ linarith only [S, G, this, c9, c5]
end Far
end PartC3

section PartC4
/-! Random rounding of two electrons to the corners of their cells. -/
section Round
variable {ι κ : Type} [Fintype ι] [Fintype κ] {E : Type} [NormedAddCommGroup E] [InnerProductSpace ℝ E]
structure Prob (ι : Type) [Fintype ι] where
  p : ι → ℝ
  nn : ∀ i, 0 ≤ p i
  one : ∑ i, p i = 1
namespace Prob
variable (p : Prob ι) (q : Prob κ)
def ev (f : ι → E) : E := ∑ i, p.p i • f i
def var (f : ι → E) : ℝ := p.ev fun i => ‖f i - p.ev f‖ ^ 2
lemma ev_c (c : E) : (p.ev fun _ => c) = c := by rw [ev, ← Finset.sum_smul, p.one, one_smul]
lemma ev_add (f g : ι → E) : (p.ev fun i => f i + g i) = p.ev f + p.ev g := by simp [ev, Finset.sum_add_distrib]
lemma ev_neg (f : ι → E) : (p.ev fun i => -f i) = -p.ev f := by simp [ev]
lemma ev_sub (f g : ι → E) : (p.ev fun i => f i - g i) = p.ev f - p.ev g := by simp [ev, smul_sub]
lemma ev_mul (c : ℝ) (f : ι → ℝ) : (p.ev fun i => c * f i) = c * p.ev f := by simp [ev, Finset.mul_sum, mul_left_comm]
lemma ev_inn (c : E) (f : ι → E) : (p.ev fun i => ⟪c, f i⟫) = ⟪c, p.ev f⟫ := by simp [ev, inner_sum, inner_smul_right]
lemma mono {f g : ι → ℝ} (h : ∀ i, f i ≤ g i) : p.ev f ≤ p.ev g := Finset.sum_le_sum fun i _ => mul_le_mul_of_nonneg_left (h i) (p.nn i)
lemma ev_le {f : ι → ℝ} {c} (h : ∀ i, f i ≤ c) : p.ev f ≤ c := (p.mono h).trans_eq (p.ev_c c)
lemma le_ev {f : ι → ℝ} {c} (h : ∀ i, c ≤ f i) : c ≤ p.ev f := (p.ev_c c).ge.trans (p.mono h)
lemma ev_norm (f : ι → E) : ‖p.ev f‖ ≤ p.ev fun i => ‖f i‖ := (norm_sum_le _ _).trans_eq (by simp [ev, norm_smul, abs_of_nonneg (p.nn _)])
lemma var_nn (f : ι → E) : 0 ≤ p.var f := p.le_ev fun _ => sq_nonneg _
lemma cs (f g : ι → ℝ) : (p.ev fun i => f i * g i) ^ 2 ≤ (p.ev fun i => f i ^ 2) * p.ev fun i => g i ^ 2 :=
  Finset.sum_sq_le_sum_mul_sum_of_sq_le_mul _ (fun i _ => mul_nonneg (p.nn i) (sq_nonneg _)) (fun i _ => mul_nonneg (p.nn i) (sq_nonneg _))
    fun i _ => le_of_eq (by simp only [smul_eq_mul]; /-> ⊢ (p.p i * (f i * g i)) ^ 2 = p.p i * f i ^ 2 * (p.p i * g i ^ 2) -/ ring)
def pr : Prob (ι × κ) := ⟨fun i => p.p i.1 * q.p i.2, fun i => mul_nonneg (p.nn _) (q.nn _), by simp [Fintype.sum_prod_type, ← Finset.mul_sum, p.one, q.one]⟩
lemma ev_pr (f : ι × κ → E) : (p.pr q).ev f = p.ev fun i => q.ev fun j => f (i, j) := by simp [ev, pr, Fintype.sum_prod_type, Finset.smul_sum, mul_smul]
lemma pr_add (f : ι → E) (g : κ → E) : ((p.pr q).ev fun i => f i.1 + g i.2) = p.ev f + q.ev g := by simp only [ev_pr, ev_add, ev_c]
lemma pr_sub (f : ι → E) (g : κ → E) : ((p.pr q).ev fun i => f i.1 - g i.2) = p.ev f - q.ev g := by simp only [ev_pr, ev_sub, ev_c]
lemma var_add (f : ι → E) (g : κ → E) : ((p.pr q).var fun i => f i.1 + g i.2) = p.var f + q.var g := by
  simp only [var, pr_add, add_sub_add_comm, norm_add_sq_real]
  --> ⊢ ((p.pr q).ev fun i => ‖f i.1 - p.ev f‖ ^ 2 + 2 * ⟪f i.1 - p.ev f, g i.2 - q.ev g⟫ + ‖g i.2 - q.ev g‖ ^ 2) = (p.ev fun i => ‖f i - p.ev f‖ ^ 2) + q.ev fun i => ‖g i - q.ev g‖ ^ 2
  simp only [ev_pr, ev_add, ev_mul, ev_inn, ev_sub, ev_c, sub_self, inner_zero_right]; /-> ⊢ ((p.ev fun i => ‖f i - p.ev f‖ ^ 2) + 2 * 0 + q.ev fun j => ‖g j - q.ev g‖ ^ 2) = … -/ ring
lemma var_sub (f : ι → E) (g : κ → E) : ((p.pr q).var fun i => f i.1 - g i.2) = p.var f + q.var g := by
  simp only [sub_eq_add_neg]; rw [var_add p q f fun i => -g i]; /-> ⊢ (p.var f + q.var fun i => -g i) = p.var f + q.var g -/ simp only [var, ev_neg, ← neg_sub', norm_neg]
lemma var_le (f : ι → E) (c : E) {R} (h : ∀ i, ‖f i - c‖ ^ 2 ≤ R) : p.var f ≤ R := by
  have := p.ev_le fun i => (sub_add_sub_cancel' (p.ev f) c (f i)).symm ▸ h i
  --> this : (p.ev fun i => ‖p.ev f - c + (f i - p.ev f)‖ ^ 2) ≤ R
  simp only [norm_add_sq_real, ev_add, ev_mul, ev_inn, ev_sub, ev_c, sub_self, inner_zero_right] at this
  --> this : (‖p.ev f - c‖ ^ 2 + 2 * 0 + p.ev fun i => ‖f i - p.ev f‖ ^ 2) ≤ R
  rw [var]; /-> ⊢ (p.ev fun i => ‖f i - p.ev f‖ ^ 2) ≤ R -/ linarith [sq_nonneg ‖p.ev f - c‖]
end Prob
lemma nrm2 (a b : ℝ) (V v : Space) : ‖a • V + b • v‖ ^ 2 = a ^ 2 * ‖V‖ ^ 2 + b ^ 2 * ‖v‖ ^ 2 + a * b * (‖V‖ ^ 2 + ‖v‖ ^ 2 - ‖V - v‖ ^ 2) := by
  simp only [norm_add_sq_real, norm_sub_sq_real, norm_smul, mul_pow, Real.norm_eq_abs, sq_abs, real_inner_smul_left, real_inner_smul_right]; /-> ⊢ a ^ 2 * ‖V‖ ^ 2 + 2 * (b * (a * ⟪V, v⟫)) + b ^ 2 * ‖v‖ ^ 2 = a ^ 2 * ‖V‖ ^ 2 + b ^ 2 * ‖v‖ ^ 2 + a * b * (‖V‖ ^ 2 + ‖v‖ ^ 2 - (‖V‖ ^ 2 - 2 * ⟪V, v⟫ + ‖v‖ ^ 2)) -/ ring
lemma inn_le {R B : Space} {c : ℝ} (c0 : 0 ≤ c) (h : ‖R‖ ^ 2 ≤ c ^ 2) : ⟪R, B⟫ ≤ c * ‖B‖ :=
  (real_inner_le_norm _ _).trans (by gcongr; /-> ⊢ ‖R‖ ≤ c -/ exact (abs_le_of_sq_le_sq' h c0).2)
lemma coul2 (V v B : Space) {m : ℝ} (m0 : 0 < m) (hd : m ≤ ‖V‖) (ha : m ≤ ‖v‖) :
    ⟪V, B⟫ / ‖V‖ ^ 3 - ⟪v, B⟫ / ‖v‖ ^ 3 ≤ 2 * ‖V - v‖ / m ^ 3 * ‖B‖ ∧
    ⟪V, B⟫ / ‖V‖ ^ 3 - ⟪V, B⟫ / ‖v‖ ^ 3 + 3 * ⟪v, V - v⟫ * ⟪v, B⟫ / ‖v‖ ^ 5 ≤ 3 * ‖V - v‖ ^ 2 / m ^ 4 * ‖B‖ := by
  have d0 := m0.trans_le hd; have a0 := m0.trans_le ha
  --> d0 : 0 < ‖V‖;  a0 : 0 < ‖v‖
  obtain ⟨s, s0, e⟩ := exists_nonneg_add_of_le (sq_le_sq.2 ((abs_norm_sub_norm_le V v).trans (le_abs_self _)))
  --> s : ℝ;  s0 : 0 ≤ s;  e : (‖V‖ - ‖v‖) ^ 2 + s = ‖V - v‖ ^ 2
  constructor
  --> ⊢ ⟪V, B⟫ / ‖V‖ ^ 3 - ⟪v, B⟫ / ‖v‖ ^ 3 ≤ 2 * ‖V - v‖ / m ^ 3 * ‖B‖
  · refine le_of_eq_of_le ?_ (inn_le (R := (1 / ‖V‖ ^ 3) • V + (-1 / ‖v‖ ^ 3) • v) (by positivity) ?_)
    --> ⊢ ⟪V, B⟫ / ‖V‖ ^ 3 - ⟪v, B⟫ / ‖v‖ ^ 3 = ⟪(1 / ‖V‖ ^ 3) • V + (-1 / ‖v‖ ^ 3) • v, B⟫
    · simp only [inner_add_left, real_inner_smul_left]; /-> ⊢ ⟪V, B⟫ / ‖V‖ ^ 3 - ⟪v, B⟫ / ‖v‖ ^ 3 = 1 / ‖V‖ ^ 3 * ⟪V, B⟫ + -1 / ‖v‖ ^ 3 * ⟪v, B⟫ -/ ring
    --> ⊢ ‖(1 / ‖V‖ ^ 3) • V + (-1 / ‖v‖ ^ 3) • v‖ ^ 2 ≤ (2 * ‖V - v‖ / m ^ 3) ^ 2
    rw [nrm2, div_pow (2 * _), mul_pow, ← e]; generalize ‖V‖ = d, ‖v‖ = a at *
    --> d a : ℝ;  hd : m ≤ d;  ha : m ≤ a;  d0 : 0 < d;  a0 : 0 < a;  e : (d - a) ^ 2 + s = ‖V - v‖ ^ 2
    --> ⊢ (1 / d ^ 3) ^ 2 * d ^ 2 + (-1 / a ^ 3) ^ 2 * a ^ 2 + 1 / d ^ 3 * (-1 / a ^ 3) * (d ^ 2 + a ^ 2 - ((d - a) ^ 2 + s)) ≤ 2 ^ 2 * ((d - a) ^ 2 + s) / (m ^ 3) ^ 2
    calc _ = (d - a) ^ 2 * (1 / (a * d ^ 2) + 1 / (a ^ 2 * d)) ^ 2 + s / (a ^ 3 * d ^ 3) := by field_simp; /-> ⊢ a ^ 4 + d ^ 4 + -(d * a * (d ^ 2 + a ^ 2 - ((d - a) ^ 2 + s))) = (d - a) ^ 2 * (a + d) ^ 2 + d * a * s -/ ring
      _ ≤ (d - a) ^ 2 * (1 / (m * m ^ 2) + 1 / (m ^ 2 * m)) ^ 2 + 4 * s / (m ^ 3 * m ^ 3) := by gcongr; /-> ⊢ s ≤ 4 * s -/ linarith only [s0]
      _ = _ := by ring
  --> ⊢ ⟪V, B⟫ / ‖V‖ ^ 3 - ⟪V, B⟫ / ‖v‖ ^ 3 + 3 * ⟪v, V - v⟫ * ⟪v, B⟫ / ‖v‖ ^ 5 ≤ 3 * ‖V - v‖ ^ 2 / m ^ 4 * ‖B‖
  · refine le_of_eq_of_le ?_ (inn_le (R := (1 / ‖V‖ ^ 3 - 1 / ‖v‖ ^ 3) • V + (3 * ⟪v, V - v⟫ / ‖v‖ ^ 5) • v) (by positivity) ?_)
    --> ⊢ … = ⟪(1 / ‖V‖ ^ 3 - 1 / ‖v‖ ^ 3) • V + (3 * ⟪v, V - v⟫ / ‖v‖ ^ 5) • v, B⟫
    · simp only [inner_add_left, real_inner_smul_left]; /-> ⊢ … = (1 / ‖V‖ ^ 3 - 1 / ‖v‖ ^ 3) * ⟪V, B⟫ + 3 * ⟪v, V - v⟫ / ‖v‖ ^ 5 * ⟪v, B⟫ -/ ring
    --> ⊢ ‖(1 / ‖V‖ ^ 3 - 1 / ‖v‖ ^ 3) • V + (3 * ⟪v, V - v⟫ / ‖v‖ ^ 5) • v‖ ^ 2 ≤ (3 * ‖V - v‖ ^ 2 / m ^ 4) ^ 2
    have : ⟪v, V - v⟫ = (‖V‖ ^ 2 - ‖v‖ ^ 2 - ‖V - v‖ ^ 2) / 2 := by rw [norm_sub_sq_real, inner_sub_right, real_inner_comm, real_inner_self_eq_norm_sq]; /-> ⊢ ⟪V, v⟫ - ‖v‖ ^ 2 = (‖V‖ ^ 2 - ‖v‖ ^ 2 - (‖V‖ ^ 2 - 2 * ⟪V, v⟫ + ‖v‖ ^ 2)) / 2 -/ ring
    rw [nrm2, this, ← e]; generalize ‖V‖ = d, ‖v‖ = a at *
    --> d a : ℝ;  hd : m ≤ d;  ha : m ≤ a;  d0 : 0 < d;  a0 : 0 < a;  e : (d - a) ^ 2 + s = ‖V - v‖ ^ 2
    --> this : ⟪v, V - v⟫ = (d ^ 2 - a ^ 2 - ‖V - v‖ ^ 2) / 2
    --> ⊢ (1 / d ^ 3 - 1 / a ^ 3) ^ 2 * d ^ 2 + (3 * ((d ^ 2 - a ^ 2 - ((d - a) ^ 2 + s)) / 2) / a ^ 5) ^ 2 * a ^ 2 + (1 / d ^ 3 - 1 / a ^ 3) * (3 * ((d ^ 2 - a ^ 2 - ((d - a) ^ 2 + s)) / 2) / a ^ 5) * (d ^ 2 + a ^ 2 - ((d - a) ^ 2 + s)) ≤ (3 * ((d - a) ^ 2 + s) / m ^ 4) ^ 2
    calc _ = ((d - a) ^ 2 * (1 / (d ^ 2 * a ^ 2) + 2 / (d * a ^ 3))) ^ 2 + 3 * s * (d - a) ^ 2 * (1 / (d ^ 3 * a ^ 5) - 1 / (d * a ^ 7)) + s ^ 2 * (3 / 4 / a ^ 8 + 3 / 2 / (a ^ 5 * d ^ 3)) := by field_simp; /-> ⊢ (a ^ 2 * (a ^ 3 - d ^ 3) ^ 2 * 2 ^ 2 + d ^ 4 * 3 ^ 2 * (d ^ 2 - a ^ 2 - ((d - a) ^ 2 + s)) ^ 2 + d * (a ^ 3 - d ^ 3) * 3 * (d ^ 2 - a ^ 2 - ((d - a) ^ 2 + s)) * 2 * (d ^ 2 + a ^ 2 - ((d - a) ^ 2 + s))) * 4 = 2 * (a * (d - a) ^ 2 * 2 * (a * (d - a) ^ 2 * (a + d * 2) ^ 2 + d * 3 * s * (a ^ 2 - d ^ 2)) * 4 + d * 3 * s ^ 2 * (d ^ 3 * 2 + a ^ 3 * 4)) -/ ring
      _ ≤ ((d - a) ^ 2 * (1 / (m ^ 2 * m ^ 2) + 2 / (m * m ^ 3))) ^ 2 + 3 * s * (d - a) ^ 2 * (6 / (m ^ 3 * m ^ 5) - 0) + s ^ 2 * (3 / m ^ 8 + 6 / (m ^ 5 * m ^ 3)) := by
        gcongr <;> first | positivity | norm_num
      _ = _ := by ring
lemma Prob.main (p : Prob ι) (V B : ι → Space) (W : ι → ℝ) {m : ℝ} (m0 : 0 < m) (hd : ∀ i, m ≤ ‖V i‖) (ha : m ≤ ‖p.ev V‖) (W0 : 0 ≤ p.ev W) :
    ∃ c d : ℝ, c ^ 2 ≤ p.var W * p.var V ∧ d ^ 2 ≤ p.var B * p.var V ∧ (p.ev fun i => W i / ‖V i‖ + ⟪V i, B i⟫ / ‖V i‖ ^ 3) ≤
      p.ev W / ‖p.ev V‖ + ⟪p.ev V, p.ev B⟫ / ‖p.ev V‖ ^ 3 + c / m ^ 2 + 2 * d / m ^ 3 + (p.ev W / m ^ 3 + 3 * ‖p.ev B‖ / m ^ 4) * p.var V := by
  refine ⟨_, _, p.cs _ _, p.cs _ _, ?_⟩
  --> ⊢ … ≤ … + (p.ev fun i => ‖W i - p.ev W‖ * ‖V i - p.ev V‖) / m ^ 2 + (2 * p.ev fun i => ‖B i - p.ev B‖ * ‖V i - p.ev V‖) / m ^ 3 + …
  rw [Prob.var]; generalize ev : p.ev V = v, eb : p.ev B = b, ew : p.ev W = w at *
  --> v b : Space;  w : ℝ;  ev : p.ev V = v;  eb : p.ev B = b;  ew : p.ev W = w;  ha : m ≤ ‖v‖;  W0 : 0 ≤ w
  --> ⊢ … ≤ w / ‖v‖ + ⟪v, b⟫ / ‖v‖ ^ 3 + (p.ev fun i => ‖W i - w‖ * ‖V i - v‖) / m ^ 2 + (2 * p.ev fun i => ‖B i - b‖ * ‖V i - v‖) / m ^ 3 + (w / m ^ 3 + 3 * ‖b‖ / m ^ 4) * p.ev fun i => ‖V i - v‖ ^ 2
  have a0 := m0.trans_le ha
  --> a0 : 0 < ‖v‖
  refine (p.mono (g := fun i => w / ‖v‖ + 1 / ‖v‖ * (W i - w) + (-w / ‖v‖ ^ 3 - 3 * ⟪v, b⟫ / ‖v‖ ^ 5) * ⟪v, V i - v⟫ + 1 / ‖v‖ ^ 3 * (⟪b, V i⟫ + ⟪v, B i - b⟫)
    + 1 / m ^ 2 * (‖W i - w‖ * ‖V i - v‖) + 2 / m ^ 3 * (‖B i - b‖ * ‖V i - v‖) + (w / m ^ 3 + 3 * ‖b‖ / m ^ 4) * ‖V i - v‖ ^ 2) fun i => ?_).trans_eq ?_
  --> i : ι
  --> ⊢ … ≤ w / ‖v‖ + 1 / ‖v‖ * (W i - w) + (-w / ‖v‖ ^ 3 - 3 * ⟪v, b⟫ / ‖v‖ ^ 5) * ⟪v, V i - v⟫ + 1 / ‖v‖ ^ 3 * (⟪b, V i⟫ + ⟪v, B i - b⟫) + 1 / m ^ 2 * (‖W i - w‖ * ‖V i - v‖) + 2 / m ^ 3 * (‖B i - b‖ * ‖V i - v‖) + (w / m ^ 3 + 3 * ‖b‖ / m ^ 4) * ‖V i - v‖ ^ 2
  · have hd := hd i; have d0 := m0.trans_le hd
    --> hd : m ≤ ‖V i‖;  d0 : 0 < ‖V i‖
    have c1 := (coul1 v (V i - v) a0 (by rwa [add_sub_cancel])).2
    --> c1 : 1 / ‖v + (V i - v)‖ - 1 / ‖v‖ + ⟪v, V i - v⟫ / ‖v‖ ^ 3 ≤ ‖V i - v‖ ^ 2 / (‖v‖ ^ 2 * ‖v + (V i - v)‖)
    rw [add_sub_cancel] at c1
    --> c1 : 1 / ‖V i‖ - 1 / ‖v‖ + ⟪v, V i - v⟫ / ‖v‖ ^ 3 ≤ ‖V i - v‖ ^ 2 / (‖v‖ ^ 2 * ‖V i‖)
    have c2 : ‖V i - v‖ ^ 2 / (‖v‖ ^ 2 * ‖V i‖) ≤ ‖V i - v‖ ^ 2 / (m ^ 2 * m) := by gcongr
    have c3 : (W i - w) * (1 / ‖V i‖ - 1 / ‖v‖) ≤ ‖W i - w‖ * (‖V i - v‖ / (m * m)) := by
      refine (le_abs_self _).trans ?_
      --> ⊢ |(W i - w) * (1 / ‖V i‖ - 1 / ‖v‖)| ≤ ‖W i - w‖ * (‖V i - v‖ / (m * m))
      rw [abs_mul, div_sub_div _ _ d0.ne' a0.ne', abs_div, abs_of_pos (mul_pos d0 a0), one_mul, mul_one, abs_sub_comm ‖v‖, Real.norm_eq_abs]
      --> ⊢ |W i - w| * (|‖V i‖ - ‖v‖| / (‖V i‖ * ‖v‖)) ≤ |W i - w| * (‖V i - v‖ / (m * m))
      gcongr; /-> ⊢ |‖V i‖ - ‖v‖| ≤ ‖V i - v‖ -/ exact abs_norm_sub_norm_le _ _
    have c4 := (coul2 _ _ (B i - b) m0 hd ha).1
    --> c4 : ⟪V i, B i - b⟫ / ‖V i‖ ^ 3 - ⟪v, B i - b⟫ / ‖v‖ ^ 3 ≤ 2 * ‖V i - v‖ / m ^ 3 * ‖B i - b‖
    rw [inner_sub_right] at c4; rw [real_inner_comm (V i) b]
    --> c4 : (⟪V i, B i⟫ - ⟪V i, b⟫) / ‖V i‖ ^ 3 - ⟪v, B i - b⟫ / ‖v‖ ^ 3 ≤ 2 * ‖V i - v‖ / m ^ 3 * ‖B i - b‖
    --> ⊢ … ≤ … + 1 / ‖v‖ ^ 3 * (⟪V i, b⟫ + ⟪v, B i - b⟫) + 1 / m ^ 2 * (‖W i - w‖ * ‖V i - v‖) + 2 / m ^ 3 * (‖B i - b‖ * ‖V i - v‖) + …
    linear_combination w * (c1 + c2) + c3 + c4 + (coul2 _ _ b m0 hd ha).2
  --> ⊢ (p.ev fun i => w / ‖v‖ + 1 / ‖v‖ * (W i - w) + (-w / ‖v‖ ^ 3 - 3 * ⟪v, b⟫ / ‖v‖ ^ 5) * ⟪v, V i - v⟫ + 1 / ‖v‖ ^ 3 * (⟪b, V i⟫ + ⟪v, B i - b⟫) + 1 / m ^ 2 * (‖W i - w‖ * ‖V i - v‖) + 2 / m ^ 3 * (‖B i - b‖ * ‖V i - v‖) + (w / m ^ 3 + 3 * ‖b‖ / m ^ 4) * ‖V i - v‖ ^ 2) = …
  · simp only [Prob.ev_add, Prob.ev_mul, Prob.ev_inn, Prob.ev_sub, Prob.ev_c, ev, eb, ew, sub_self, inner_zero_right, real_inner_comm v b]; /-> ⊢ (((w / ‖v‖ + 1 / ‖v‖ * 0 + … * 0 + 1 / ‖v‖ ^ 3 * (⟪v, b⟫ + 0) + 1 / m ^ 2 * p.ev fun i => ‖W i - w‖ * ‖V i - v‖) + 2 / m ^ 3 * p.ev fun i => ‖B i - b‖ * ‖V i - v‖) + …) = w / ‖v‖ + ⟪v, b⟫ / ‖v‖ ^ 3 + (p.ev fun i => ‖W i - w‖ * ‖V i - v‖) / m ^ 2 + (2 * p.ev fun i => ‖B i - b‖ * ‖V i - v‖) / m ^ 3 + (w / m ^ 3 + 3 * ‖b‖ / m ^ 4) * p.ev fun i => ‖V i - v‖ ^ 2 -/ ring
attribute [irreducible] Prob.ev Prob.var
structure Nd where
  (X B : Space)
  (σ W RW RB e k : ℝ)
def PairOK (a b : Nd) (P : ℝ) : Prop := (‖a.X - b.X‖ < 5 * (a.σ + b.σ) → P ≤ (a.k + b.k) / (5 * (a.σ + b.σ))) ∧
  ∀ m c d : ℝ, 3 * (a.σ + b.σ) ≤ m → m ≤ ‖a.X - b.X‖ → ‖a.X - b.X‖ ≤ m + 2 * (a.σ + b.σ) →
    c ^ 2 ≤ (a.RW ^ 2 + b.RW ^ 2) * (a.σ ^ 2 + b.σ ^ 2) → d ^ 2 ≤ (a.RB ^ 2 + b.RB ^ 2) * (a.σ ^ 2 + b.σ ^ 2) →
    P + 1 / m ^ 2 * (c + (a.e + b.e)) + 2 * d / m ^ 3 + (a.σ ^ 2 + b.σ ^ 2) * (1 / m ^ 3 * (a.W + b.W) + 3 / m ^ 4 * ‖a.B - b.B‖) ≤
      (a.W + b.W) / ‖a.X - b.X‖ + ⟪a.X - b.X, a.B - b.B⟫ / ‖a.X - b.X‖ ^ 3
structure Rnd (p : Prob ι) (n : ι → Nd) (x b : Space) (σ w k : ℝ) : Prop where
  s0 : 0 < σ
  s : ∀ i, (n i).σ = σ
  X : p.ev (fun i => (n i).X) = x
  ball : ∃ c, ∀ i, ‖(n i).X - c‖ ^ 2 ≤ σ ^ 2
  W0 : ∀ i, 0 ≤ (n i).W
  W : p.ev (fun i => (n i).W) ≤ w
  k : p.ev (fun i => (n i).k) ≤ k
  B : ‖p.ev (fun i => (n i).B) - b‖ ≤ p.ev fun i => (n i).e
  RW : ∀ j, p.var (fun i => (n i).W) ≤ (n j).RW ^ 2
  RB : ∀ j, p.var (fun i => (n i).B) ≤ (n j).RB ^ 2
lemma Rnd.geo {p : Prob ι} {n x b σ w k} (h : Rnd p n x b σ w k) : p.var (fun i => (n i).X) ≤ σ ^ 2 ∧ ∀ i j, ‖(n i).X - (n j).X‖ ≤ 2 * σ := by
  obtain ⟨c, hc⟩ := h.ball
  --> c : Space;  hc : ∀ (i : ι), ‖(n i).X - c‖ ^ 2 ≤ σ ^ 2
  have (i : ι) := (abs_le_of_sq_le_sq' (hc i) h.s0.le).2
  --> this : ∀ (i : ι), ‖(n i).X - c‖ ≤ σ
  exact ⟨p.var_le _ c hc, fun i j => by rw [← sub_sub_sub_cancel_right _ _ c, two_mul]; /-> i j : ι  ⊢ ‖(n i).X - c - ((n j).X - c)‖ ≤ σ + σ -/ exact norm_sub_le_of_le (this i) (this j)⟩
theorem Rnd.pair [Nonempty ι] {p q : Prob ι} {n l x y b c σ τ w v k j} (h : Rnd p n x b σ w k) (g : Rnd q l y c τ v j) (ne : x ≠ y) (k0 : 0 ≤ k + j)
    (K : (k + j) / ‖x - y‖ ≤ (w + v) / ‖x - y‖ + ⟪x - y, b - c⟫ / ‖x - y‖ ^ 3) {P : ι × ι → ℝ} (ok : ∀ i, PairOK (n i.1) (l i.2) (P i)) :
    (p.pr q).ev P ≤ (w + v) / ‖x - y‖ + ⟪x - y, b - c⟫ / ‖x - y‖ ^ 3 := by
  simp only [PairOK, h.s, g.s] at ok
  have a0 := norm_sub_pos_iff.2 ne; have s0 := h.s0; have t0 := g.s0
  --> a0 : 0 < ‖x - y‖;  s0 : 0 < σ;  t0 : 0 < τ
  have eV := p.pr_sub q (fun i => (n i).X) fun i => (l i).X
  --> eV : ((p.pr q).ev fun i => (n i.1).X - (l i.2).X) = (p.ev fun i => (n i).X) - q.ev fun i => (l i).X
  rw [h.X, g.X] at eV
  --> eV : ((p.pr q).ev fun i => (n i.1).X - (l i.2).X) = x - y
  obtain ⟨o, ho⟩ := Finite.exists_max fun i : ι × ι => ‖(n i.1).X - (l i.2).X‖
  --> o : ι × ι;  ho : ∀ (x : ι × ι), ‖(n x.1).X - (l x.2).X‖ ≤ ‖(n o.1).X - (l o.2).X‖
  rcases lt_or_ge ‖(n o.1).X - (l o.2).X‖ (5 * (σ + τ)) with D | D
  --> D : ‖(n o.1).X - (l o.2).X‖ < 5 * (σ + τ)
  · have := ((p.pr q).ev_norm _).trans ((p.pr q).ev_le ho)
    --> this : ‖(p.pr q).ev fun i => (n i.1).X - (l i.2).X‖ ≤ ‖(n o.1).X - (l o.2).X‖
    rw [eV] at this
    --> this : ‖x - y‖ ≤ ‖(n o.1).X - (l o.2).X‖
    refine ((p.pr q).mono fun i => (ok i).1 ((ho i).trans_lt D)).trans (le_trans ?_ K)
    --> ⊢ ((p.pr q).ev fun i => ((n i.1).k + (l i.2).k) / (5 * (σ + τ))) ≤ (k + j) / ‖x - y‖
    simp only [div_eq_inv_mul _ (5 * (σ + τ)), Prob.ev_mul]
    --> ⊢ ((5 * (σ + τ))⁻¹ * (p.pr q).ev fun i => (n i.1).k + (l i.2).k) ≤ (k + j) / ‖x - y‖
    rw [p.pr_add q (fun i => (n i).k) fun i => (l i).k, inv_mul_eq_div]
    --> ⊢ ((p.ev fun i => (n i).k) + q.ev fun i => (l i).k) / (5 * (σ + τ)) ≤ (k + j) / ‖x - y‖
    exact div_le_div₀ k0 (add_le_add h.k g.k) a0 (this.trans D.le)
  --> D : 5 * (σ + τ) ≤ ‖(n o.1).X - (l o.2).X‖
  have di (i : ι × ι) : ‖(n o.1).X - (l o.2).X - ((n i.1).X - (l i.2).X)‖ ≤ 2 * σ + 2 * τ := by rw [sub_sub_sub_comm]; /-> ⊢ ‖(n o.1).X - (n i.1).X - ((l o.2).X - (l i.2).X)‖ ≤ 2 * σ + 2 * τ -/ exact norm_sub_le_of_le (h.geo.2 _ _) (g.geo.2 _ _)
  have da := ((p.pr q).ev_norm _).trans ((p.pr q).ev_le di)
  --> da : ‖(p.pr q).ev fun i => (n o.1).X - (l o.2).X - ((n i.1).X - (l i.2).X)‖ ≤ 2 * σ + 2 * τ
  rw [Prob.ev_sub, Prob.ev_c] at da
  --> da : ‖(n o.1).X - (l o.2).X - (p.pr q).ev fun i => (n i.1).X - (l i.2).X‖ ≤ 2 * σ + 2 * τ
  obtain ⟨m, em⟩ : ∃ m, ‖(n o.1).X - (l o.2).X‖ = m + 2 * (σ + τ) := ⟨_, (sub_add_cancel _ _).symm⟩
  have lo {V} (h : ‖(n o.1).X - (l o.2).X - V‖ ≤ 2 * σ + 2 * τ) : m ≤ ‖V‖ := by linarith only [(norm_sub_norm_le _ _).trans h, em]
  have m0 : 0 < m := by linarith only [em, D, s0, t0]
  have W0 := (p.pr q).le_ev fun i => add_nonneg (h.W0 i.1) (g.W0 i.2)
  --> W0 : 0 ≤ (p.pr q).ev fun i => (n i.1).W + (l i.2).W
  obtain ⟨c1, c2, h1, h2, M⟩ := (p.pr q).main (fun i => (n i.1).X - (l i.2).X) (fun i => (n i.1).B - (l i.2).B) (fun i => (n i.1).W + (l i.2).W) m0 (fun i => lo (di i)) (lo da) W0
  --> c1 c2 : ℝ
  --> h1 : c1 ^ 2 ≤ ((p.pr q).var fun i => (n i.1).W + (l i.2).W) * (p.pr q).var fun i => (n i.1).X - (l i.2).X
  --> h2 : c2 ^ 2 ≤ ((p.pr q).var fun i => (n i.1).B - (l i.2).B) * (p.pr q).var fun i => (n i.1).X - (l i.2).X
  have vV := (p.var_sub q (fun i => (n i).X) fun i => (l i).X).trans_le (add_le_add h.geo.1 g.geo.1)
  --> vV : ((p.pr q).var fun i => (n i.1).X - (l i.2).X) ≤ σ ^ 2 + τ ^ 2
  have T := ((p.pr q).mono fun i => (ok i).2 m c1 c2 (by linarith only [em, D]) (lo (di i)) ((ho i).trans_eq em)
    (h1.trans (mul_le_mul ((p.var_add q (fun i => (n i).W) fun i => (l i).W).trans_le (add_le_add (h.RW _) (g.RW _))) vV (Prob.var_nn ..) (by positivity)))
    (h2.trans (mul_le_mul ((p.var_sub q (fun i => (n i).B) fun i => (l i).B).trans_le (add_le_add (h.RB _) (g.RB _))) vV (Prob.var_nn ..) (by positivity)))).trans M
  have nB := (p.pr q).ev_norm fun i => (n i.1).B - (l i.2).B
  --> nB : ‖(p.pr q).ev fun i => (n i.1).B - (l i.2).B‖ ≤ (p.pr q).ev fun i => ‖(n i.1).B - (l i.2).B‖
  have eW := (p.pr_add q (fun i => (n i).W) fun i => (l i).W).trans_le (add_le_add h.W g.W)
  --> eW : ((p.pr q).ev fun i => (n i.1).W + (l i.2).W) ≤ w + v
  have eB := norm_sub_le_of_le h.B g.B
  --> eB : ‖(p.ev fun i => (n i).B) - b - ((q.ev fun i => (l i).B) - c)‖ ≤ (p.ev fun i => (n i).e) + q.ev fun i => (l i).e
  rw [sub_sub_sub_comm, ← p.pr_sub, ← p.pr_add] at eB
  --> eB : ‖((p.pr q).ev fun i => (n i.1).B - (l i.2).B) - (b - c)‖ ≤ (p.pr q).ev fun i => (n i.1).e + (l i.2).e
  have ma := lo da
  --> ma : m ≤ ‖(p.pr q).ev fun i => (n i.1).X - (l i.2).X‖
  rw [eV] at T ma
  --> ma : m ≤ ‖x - y‖
  have I {R : Space} {e} (h : ‖R‖ ≤ e) : ⟪x - y, R⟫ / ‖x - y‖ ^ 3 ≤ e / m ^ 2 := by
    refine le_trans ?_ (div_le_div₀ ((norm_nonneg _).trans h) h (pow_pos m0 2) (pow_le_pow_left₀ m0.le ma 2))
    --> ⊢ ⟪x - y, R⟫ / ‖x - y‖ ^ 3 ≤ ‖R‖ / ‖x - y‖ ^ 2
    grw [real_inner_le_norm]; field_simp; /-> ⊢ ‖R‖ ≤ ‖R‖ -/ rfl
  have I := I eB
  --> I : ⟪x - y, ((p.pr q).ev fun i => (n i.1).B - (l i.2).B) - (b - c)⟫ / ‖x - y‖ ^ 3 ≤ ((p.pr q).ev fun i => (n i.1).e + (l i.2).e) / m ^ 2
  rw [inner_sub_right] at I
  --> I : (⟪x - y, (p.pr q).ev fun i => (n i.1).B - (l i.2).B⟫ - ⟪x - y, b - c⟫) / ‖x - y‖ ^ 3 ≤ …
  have vV := mul_le_mul_of_nonneg_left vV (add_nonneg (div_nonneg W0 (pow_pos m0 3).le)
    (show 0 ≤ 3 * ‖(p.pr q).ev fun i => (n i.1).B - (l i.2).B‖ / m ^ 4 by positivity))
  --> vV : ((((p.pr q).ev fun i => (n i.1).W + (l i.2).W) / m ^ 3 + 3 * ‖(p.pr q).ev fun i => (n i.1).B - (l i.2).B‖ / m ^ 4) * (p.pr q).var fun i => (n i.1).X - (l i.2).X) ≤ (((p.pr q).ev fun i => (n i.1).W + (l i.2).W) / m ^ 3 + 3 * ‖(p.pr q).ev fun i => (n i.1).B - (l i.2).B‖ / m ^ 4) * (σ ^ 2 + τ ^ 2)
  simp only [Prob.ev_add, Prob.ev_mul, Prob.ev_c] at T I vV eW
  --> I : … ≤ (((p.pr q).ev fun i => (n i.1).e) + (p.pr q).ev fun i => (l i.2).e) / m ^ 2
  --> vV : (((((p.pr q).ev fun i => (n i.1).W) + (p.pr q).ev fun i => (l i.2).W) / m ^ 3 + …) * …) ≤ ((((p.pr q).ev fun i => (n i.1).W) + (p.pr q).ev fun i => (l i.2).W) / m ^ 3 + …) * (σ ^ 2 + τ ^ 2)
  --> eW : (((p.pr q).ev fun i => (n i.1).W) + (p.pr q).ev fun i => (l i.2).W) ≤ w + v
  linear_combination T + I + vV + eW / ‖x - y‖ + (σ ^ 2 + τ ^ 2) * (3 / m ^ 4) * nB
end Round
end PartC4

section PartC5
/-! The integer test along a ring is sound. -/
open Numerics
section Ring
def Ub (n : ℕ) (x : ℝ) : Prop := |x| ≤ n
def Sg (n : ℕ) (x : ℝ) : Prop := x + OO ≤ n
lemma cdiv (a k : ℕ) : (a : ℝ) / k ≤ (a / k : ℕ) + 1 := by simpa only [Nat.floor_div_eq_div] using (Nat.lt_floor_add_one ((a : ℝ) / k)).le
lemma fdiv (a k : ℕ) : ((a / k : ℕ) : ℝ) ≤ a / k := Nat.cast_div_le
lemma csub (a b : ℕ) : (a : ℝ) - b ≤ (a - b : ℕ) := sub_le_iff_le_add.2 (mod_cast le_tsub_add)
variable {v n : ℕ} {x y : ℝ}
lemma Ub.of (n : ℕ) : Ub n n := (Nat.abs_cast n).le
lemma Ub.le (h : Ub v x) : x ≤ v := le_of_abs_le h
lemma Ub.mk (h : 0 ≤ x) (g : x ≤ v) : Ub v x := (abs_of_nonneg h).trans_le g
lemma Ub.add (h : Ub v x) (g : Ub n y) : Ub (v + n) (x + y) := by rw [Ub, Nat.cast_add]; /-> ⊢ |x + y| ≤ ↑v + ↑n -/ exact (abs_add_le _ _).trans (add_le_add h g)
lemma Ub.mul (h : Ub v x) (g : Ub n y) : Ub (v * n) (x * y) := by rw [Ub, Nat.cast_mul, abs_mul]; /-> ⊢ |x| * |y| ≤ ↑v * ↑n -/ exact mul_le_mul h g (abs_nonneg _) v.cast_nonneg
lemma Ub.c (h : Ub v x) (n : ℕ) : Ub (n * v) (n * x) := (Ub.of n).mul h
lemma Ub.dv (h : Ub v x) (k : ℕ) : Ub (v / k + 1) (x / k) := by
  rw [Ub, Nat.cast_succ, abs_div, Nat.abs_cast]; /-> ⊢ |x| / ↑k ≤ ↑(v / k) + 1 -/ exact (div_le_div_of_nonneg_right h k.cast_nonneg).trans (cdiv _ _)
lemma Ub.N (h : Ub v x) (n : ℕ) : Ub (mN v n) (x * n / 4096) := (h.mul (.of n)).dv 4096
lemma Ub.U (h : Ub v x) (g : Ub n y) : Ub (mU v n) (x * y / 65536) := (h.mul g).dv 65536
lemma Ub.L (h : Ub v x) (g : Ub n y) : Ub (mL v n) (x * y / 16777216) := (h.mul g).dv 16777216
lemma mD_le (h : v ≤ x) (g : n ≤ y) : mD v n ≤ x * y / 65536 := (fdiv _ _).trans (by have := v.cast_nonneg.trans h; push_cast; /-> this : 0 ≤ x  ⊢ ↑v * ↑n / 65536 ≤ x * y / 65536 -/ gcongr)
lemma adf_eq (a b : ℕ) : adf a b = |(a : ℝ) - b| := by rw [adf, Nat.cast_sub min_le_max]; push_cast; exact max_sub_min_eq_abs' _ _
lemma hyp_le (a b : ℕ) : (a : ℝ) ^ 2 + b ^ 2 ≤ hyp a b ^ 2 := by
  wlog h : b ≤ a
  --> this : ∀ (a b : ℕ), b ≤ a → ↑a ^ 2 + ↑b ^ 2 ≤ ↑(hyp a b) ^ 2;  h : ¬b ≤ a
  · have := this b a (by omega)
    --> this : ↑b ^ 2 + ↑a ^ 2 ≤ ↑(hyp b a) ^ 2
    rwa [hyp, max_comm b, min_comm b, add_comm] at this
  --> h : b ≤ a
  have H := cdiv (max (256 * a + 51 * b) (218 * a + 145 * b)) 256
  --> H : ↑(max (256 * a + 51 * b) (218 * a + 145 * b)) / ↑256 ≤ ↑(max (256 * a + 51 * b) (218 * a + 145 * b) / 256) + 1
  rw [hyp, max_eq_left h, min_eq_right h, Nat.cast_succ]
  --> ⊢ ↑a ^ 2 + ↑b ^ 2 ≤ (↑(max (256 * a + 51 * b) (218 * a + 145 * b) / 256) + 1) ^ 2
  refine le_trans ?_ (pow_le_pow_left₀ (by positivity) H 2)
  --> ⊢ ↑a ^ 2 + ↑b ^ 2 ≤ (↑(max (256 * a + 51 * b) (218 * a + 145 * b)) / ↑256) ^ 2
  replace h : (b : ℝ) ≤ a := mod_cast h
  have b0 : (0 : ℝ) ≤ b := b.cast_nonneg
  push_cast
  --> ⊢ ↑a ^ 2 + ↑b ^ 2 ≤ (max (256 * ↑a + 51 * ↑b) (218 * ↑a + 145 * ↑b) / 256) ^ 2
  rcases le_total (b : ℝ) (0.4145 * a) with k | k
  --> k : ↑b ≤ 0.4145 * ↑a
  · grw [← le_max_left]; /-> ⊢ ↑a ^ 2 + ↑b ^ 2 ≤ ((256 * ↑a + 51 * ↑b) / 256) ^ 2 -/ nlinarith only [mul_nonneg b0 (sub_nonneg.2 k), sq_nonneg (b : ℝ)]
  --> k : 0.4145 * ↑a ≤ ↑b
  · grw [← le_max_right]; /-> ⊢ ↑a ^ 2 + ↑b ^ 2 ≤ ((218 * ↑a + 145 * ↑b) / 256) ^ 2 -/ nlinarith only [mul_nonneg (sub_nonneg.2 h) (sub_nonneg.2 k), sq_nonneg ((a : ℝ) - b), sq_nonneg (b - 0.4145 * a : ℝ)]
lemma Sg.of (v : ℕ) : Sg v (v - OO) := (sub_add_cancel _ _).le
lemma Sg.sc (h : Sg v x) (n k : ℕ) : Sg (if OO ≤ v then OO + (v - OO) * n / k + 1 else OO - (OO - v) * n / k) (x * n / k) := by
  unfold Sg at *; split_ifs with c
  --> h : x + ↑OO ≤ ↑v;  c : OO ≤ v  ⊢ x * ↑n / ↑k + ↑OO ≤ ↑(OO + (v - OO) * n / k + 1)
  · have := cdiv ((v - OO) * n) k; push_cast [c] at this ⊢; /-> this : (↑v - ↑OO) * ↑n / ↑k ≤ ↑((v - OO) * n / k) + 1  ⊢ x * ↑n / ↑k + ↑OO ≤ ↑OO + ↑((v - OO) * n / k) + 1 -/ linear_combination this + (n / k : ℝ) * h
  --> h : x + ↑OO ≤ ↑v;  c : ¬OO ≤ v  ⊢ x * ↑n / ↑k + ↑OO ≤ ↑(OO - (OO - v) * n / k)
  · have := fdiv ((OO - v) * n) k; push_cast [le_of_not_ge c] at this; /-> this : ↑((OO - v) * n / k) ≤ (↑OO - ↑v) * ↑n / ↑k -/ linear_combination this + (n / k : ℝ) * h + csub OO ((OO - v) * n / k)
lemma Sg.a (h : Sg v x) (n : ℕ) : Sg (sc12 v n) (x * n / 4096) := h.sc n 4096
lemma Sg.b (h : Sg v x) (n : ℕ) : Sg (sc14 v n) (x * n / 16384) := h.sc n 16384
lemma Sg.c (h : Sg v x) (n : ℕ) : Sg (sc16 v n) (x * n / 65536) := h.sc n 65536
lemma Sg.d (h : Sg v x) (n : ℕ) : Sg (sc24 v n) (x * n / 16777216) := h.sc n 16777216
lemma Sg.sub (a b : ℕ) : Sg (a - b) (a - b - OO) := (sub_add_cancel _ _).trans_le (csub a b)
lemma Sg.h (h : Sg v x) (g : Sg n y) (t : ℕ) : Sg (hor v n t) (x + y * t / 65536) := by
  have := g.c t; refine le_trans ?_ (csub _ _); unfold Sg at *; push_cast; /-> h : x + ↑OO ≤ ↑v;  g : y + ↑OO ≤ ↑n;  this : y * ↑t / 65536 + ↑OO ≤ ↑(sc16 n t)  ⊢ x + y * ↑t / 65536 + ↑OO ≤ ↑v + ↑(sc16 n t) - ↑OO -/ linarith only [this, h]
lemma rlo_sq (i) : (rlo i : ℝ) * rlo i * i ≤ 281474976710656 := by
  unfold rlo; split_ifs with h
  --> h : rd i * rd i * i ≤ 281474976710656  ⊢ ↑(rd i) * ↑(rd i) * ↑i ≤ 281474976710656
  exacts [mod_cast h, by norm_num]
lemma rlo_le (y0 : 0 < y) (h : 65536 * y ≤ n) : rlo n ≤ 65536 * (√y)⁻¹ := by
  refine (abs_le_of_sq_le_sq' ?_ (by positivity)).2
  --> ⊢ ↑(rlo n) ^ 2 ≤ (65536 * (√y)⁻¹) ^ 2
  rw [mul_pow, inv_pow, Real.sq_sqrt y0.le, le_mul_inv_iff₀ y0]
  --> ⊢ ↑(rlo n) ^ 2 * y ≤ 65536 ^ 2
  linear_combination (rlo_sq n + (rlo n : ℝ) ^ 2 * h) / 65536
lemma le_rhi (n0 : 0 < n) (h : n ≤ 65536 * y) : Ub (rhi n) (65536 * (√y)⁻¹) := by
  have n1 : (1 : ℝ) ≤ n := mod_cast n0
  have y0 : 0 < y := by linarith
  have : 281474976710656 ≤ (rhi n : ℝ) * rhi n * n := by
    unfold rhi; split_ifs with h
    --> h : 281474976710656 ≤ (rd n + 1) * (rd n + 1) * n  ⊢ 281474976710656 ≤ ↑(rd n + 1) * ↑(rd n + 1) * ↑n
    exacts [mod_cast h, by push_cast; /-> h : ¬281474976710656 ≤ (rd n + 1) * (rd n + 1) * n  ⊢ 281474976710656 ≤ 16777216 * 16777216 * ↑n -/ linarith only [n1]]
  refine abs_le_of_sq_le_sq ?_ (by positivity)
  --> ⊢ (65536 * (√y)⁻¹) ^ 2 ≤ ↑(rhi n) ^ 2
  rw [mul_pow, inv_pow, Real.sq_sqrt y0.le, mul_inv_le_iff₀ y0]
  --> ⊢ 65536 ^ 2 ≤ ↑(rhi n) ^ 2 * y
  linear_combination (this + (rhi n : ℝ) ^ 2 * h) / 65536
lemma chord {f f' f'' : ℝ → ℝ} {a b C m τ : ℝ} (C0 : 0 ≤ C) (h : ∀ x ∈ Set.Icc a b, HasDerivAt f (f' x) x ∧ HasDerivAt f' (f'' x) x ∧ (b - a) ^ 2 * f'' x ≤ C)
    (ha : m ≤ f a) (hb : m ≤ f b) (ht : τ ∈ Set.Icc a b) : m - C / 8 ≤ f τ := by
  rcases ht.1.eq_or_lt with rfl | l
  --> ht : a ∈ Set.Icc a b  ⊢ m - C / 8 ≤ f a
  · linarith
  --> l : a < τ
  have D (x) (k : x ∈ Set.Icc a b) := ((h x k).1.const_mul ((b - a) ^ 2)).fun_add ((((hasDerivAt_id' x).sub_const a).fun_mul ((hasDerivAt_id' x).const_sub b)).const_mul (C / 2))
  --> D : ∀ x ∈ Set.Icc a b, HasDerivAt (fun i => (b - a) ^ 2 * f i + C / 2 * ((i - a) * (b - i))) ((b - a) ^ 2 * f' x + C / 2 * (1 * (b - x) + (x - a) * -1)) x
  have E (x) (k : x ∈ Set.Icc a b) := ((h x k).2.1.const_mul ((b - a) ^ 2)).fun_add
    (((((hasDerivAt_id' x).const_sub b).const_mul 1).fun_add (((hasDerivAt_id' x).sub_const a).mul_const (-1))).const_mul (C / 2))
  --> E : ∀ x ∈ Set.Icc a b, HasDerivAt (fun i => (b - a) ^ 2 * f' i + C / 2 * (1 * (b - i) + (i - a) * -1)) ((b - a) ^ 2 * f'' x + C / 2 * (1 * -1 + 1 * -1)) x
  have c := concaveOn_of_hasDerivWithinAt2_nonpos (convex_Icc a b) (fun x k => (D x k).continuousAt.continuousWithinAt)
    (fun x k => (D x (interior_subset k)).hasDerivWithinAt) (fun x k => (E x (interior_subset k)).hasDerivWithinAt) fun x k => by linarith only [(h x (interior_subset k)).2.2]
  --> c : ConcaveOn ℝ (Set.Icc a b) fun i => (b - a) ^ 2 * f i + C / 2 * ((i - a) * (b - i))
  have ab := l.trans_le ht.2
  --> ab : a < b
  refine le_of_mul_le_mul_left ?_ (pow_pos (sub_pos.2 ab) 2)
  --> ⊢ (b - a) ^ 2 * (m - C / 8) ≤ (b - a) ^ 2 * f τ
  rcases min_le_iff.1 (c.min_le_of_mem_Icc ⟨le_rfl, ab.le⟩ ⟨ab.le, le_rfl⟩ ht) with k | k
  --> k : (b - a) ^ 2 * f a + C / 2 * ((a - a) * (b - a)) ≤ (b - a) ^ 2 * f τ + C / 2 * ((τ - a) * (b - τ))
  · linear_combination k + (b - a) ^ 2 * ha + (a + b - 2 * τ) ^ 2 / 8 * C0
  --> k : (b - a) ^ 2 * f b + C / 2 * ((b - a) * (b - b)) ≤ (b - a) ^ 2 * f τ + C / 2 * ((τ - a) * (b - τ))
  · linear_combination k + (b - a) ^ 2 * hb + (a + b - 2 * τ) ^ 2 / 8 * C0
def Pc (p0 p1 p2 p3 : ℕ) (τ : ℝ) : ℝ := (p0 - OO) + ((p1 - OO) + ((p2 - OO) + (p3 - OO) * τ) * τ) * τ
structure Rg where
  (Y0 Y1 A Bp Bn p0 p1 p2 p3 R T E2 E3 E4 : ℕ)
  (y0 y1 : ℝ)
  h0 : Y0 ≤ 65536 * y0 ∧ 65536 * y0 ≤ Y0 + 1
  h1 : Y1 ≤ 65536 * y1 ∧ 65536 * y1 ≤ Y1 + 1
namespace Rg
variable (g : Rg) {t : ℕ} {τ : ℝ}
def Y (τ : ℝ) : ℝ := g.y0 + g.y1 * τ
def w (τ : ℝ) : ℝ := (√(g.Y τ))⁻¹
def G (τ : ℝ) : ℝ := g.A * g.w τ + (g.Bp - g.Bn) * g.w τ ^ 3 - Pc g.p0 g.p1 g.p2 g.p3 τ
def ix (t : ℕ) : ℕ := g.Y0 + mD g.Y1 t
lemma ix_le (h : t / 65536 ≤ τ) : g.ix t ≤ 65536 * g.Y τ := by
  rw [ix, Y]; push_cast; /-> ⊢ ↑g.Y0 + ↑(mD g.Y1 t) ≤ 65536 * (g.y0 + g.y1 * τ) -/ linear_combination g.h0.1 + mD_le g.h1.1 ((div_le_iff₀ (by norm_num)).1 h)
lemma le_ix (h : τ ≤ t / 65536) (t1 : t ≤ 65536) : 65536 * g.Y τ ≤ (g.ix t + 3 : ℕ) := by
  have := cdiv (g.Y1 * t) 65536
  --> this : ↑(g.Y1 * t) / ↑65536 ≤ ↑(g.Y1 * t / 65536) + 1
  have k := mul_le_mul_of_nonneg_left h (g.Y1.cast_nonneg.trans g.h1.1)
  --> k : 65536 * g.y1 * τ ≤ 65536 * g.y1 * (↑t / 65536)
  have t2 : (t : ℝ) ≤ 65536 := mod_cast t1
  rw [ix, Y, mD]; push_cast at this ⊢; /-> this : ↑g.Y1 * ↑t / 65536 ≤ ↑(g.Y1 * t / 65536) + 1  ⊢ 65536 * (g.y0 + g.y1 * τ) ≤ ↑g.Y0 + ↑(g.Y1 * t / 65536) + 3 -/ linear_combination g.h0.2 + this + k + (t / 65536 : ℝ) * g.h1.2 + t2 / 65536
lemma pos (h : t / 65536 ≤ τ) (k : 0 < g.ix t) : 0 < g.Y τ := by linarith only [(Nat.cast_pos.2 k).trans_le (g.ix_le h)]
def Inv (t n : ℕ) : Prop := 0 < n → 0 < g.ix t ∧ n ≤ g.G (t / 65536)
lemma slk_ok (t1 : t ≤ 65536) : g.Inv t (slk t g.Y0 g.Y1 g.A g.Bp g.Bn g.p0 g.p1 g.p2 g.p3 g.R) := by
  simp only [Inv, slk, ← ix.eq_1]; split_ifs with c; swap; /-> c : ¬mD g.R g.R < g.ix t  ⊢ 0 < 0 → 0 < g.ix t ∧ ↑0 ≤ g.G (↑t / 65536) -/ · simp
  --> c : mD g.R g.R < g.ix t
  --> ⊢ 0 < sv t (rlo (g.ix t + 3)) (rhi (g.ix t)) g.A g.Bp g.Bn g.p0 g.p1 g.p2 g.p3 → 0 < g.ix t ∧ ↑(sv t (rlo (g.ix t + 3)) (rhi (g.ix t)) g.A g.Bp g.Bn g.p0 g.p1 g.p2 g.p3) ≤ g.G (↑t / 65536)
  have i0 := Nat.zero_lt_of_lt c
  --> i0 : 0 < g.ix t
  have l := rlo_le (g.pos le_rfl i0) (g.le_ix le_rfl t1)
  --> l : ↑(rlo (g.ix t + 3)) ≤ 65536 * (√(g.Y (↑t / 65536)))⁻¹
  have u := le_rhi i0 (g.ix_le le_rfl)
  --> u : Ub (rhi (g.ix t)) (65536 * (√(g.Y (↑t / 65536)))⁻¹)
  have a := mD_le ((Nat.cast_add g.A _).trans_le (add_le_add le_rfl (mD_le (mD_le (v := g.Bp) le_rfl l) l))) l
  --> a : ↑(mD (g.A + mD (mD g.Bp (rlo (g.ix t + 3))) (rlo (g.ix t + 3))) (rlo (g.ix t + 3))) ≤ (↑g.A + ↑g.Bp * (65536 * (√(g.Y (↑t / 65536)))⁻¹) / 65536 * (65536 * (√(g.Y (↑t / 65536)))⁻¹) / 65536) * (65536 * (√(g.Y (↑t / 65536)))⁻¹) / 65536
  have b := ((((Ub.of g.Bn).U u).U u).U u).le
  --> b : ↑g.Bn * (65536 * (√(g.Y (↑t / 65536)))⁻¹) / 65536 * (65536 * (√(g.Y (↑t / 65536)))⁻¹) / 65536 * (65536 * (√(g.Y (↑t / 65536)))⁻¹) / 65536 ≤ ↑(mU (mU (mU g.Bn (rhi (g.ix t))) (rhi (g.ix t))) (rhi (g.ix t)))
  have p := (Sg.of g.p0).h ((Sg.of g.p1).h ((Sg.of g.p2).h (.of g.p3) t) t) t
  --> p : Sg (hor g.p0 (hor g.p1 (hor g.p2 g.p3 t) t) t) (↑g.p0 - ↑OO + (↑g.p1 - ↑OO + (↑g.p2 - ↑OO + (↑g.p3 - ↑OO) * ↑t / 65536) * ↑t / 65536) * ↑t / 65536)
  rw [sv]; refine fun h => ⟨i0, ?_⟩
  --> h : 0 < mD (g.A + mD (mD g.Bp (rlo (g.ix t + 3))) (rlo (g.ix t + 3))) (rlo (g.ix t + 3)) + OO - (mU (mU (mU g.Bn (rhi (g.ix t))) (rhi (g.ix t))) (rhi (g.ix t)) + hor g.p0 (hor g.p1 (hor g.p2 g.p3 t) t) t)
  --> ⊢ ↑(mD (g.A + mD (mD g.Bp (rlo (g.ix t + 3))) (rlo (g.ix t + 3))) (rlo (g.ix t + 3)) + OO - (mU (mU (mU g.Bn (rhi (g.ix t))) (rhi (g.ix t))) (rhi (g.ix t)) + hor g.p0 (hor g.p1 (hor g.p2 g.p3 t) t) t)) ≤ g.G (↑t / 65536)
  rw [Nat.cast_sub (Nat.lt_of_sub_pos h).le, G, w, Pc]; rw [Sg] at p; push_cast; /-> p : ↑g.p0 - ↑OO + … + ↑OO ≤ ↑(hor g.p0 (hor g.p1 (hor g.p2 g.p3 t) t) t)  ⊢ ↑(mD … (rlo (g.ix t + 3))) + ↑OO - (↑(mU … (rhi (g.ix t))) + ↑(hor g.p0 (hor g.p1 (hor g.p2 g.p3 t) t) t)) ≤ ↑g.A * (√(g.Y (↑t / 65536)))⁻¹ + (↑g.Bp - ↑g.Bn) * (√(g.Y (↑t / 65536)))⁻¹ ^ 3 - (↑g.p0 - ↑OO + (↑g.p1 - ↑OO + (↑g.p2 - ↑OO + (↑g.p3 - ↑OO) * (↑t / 65536)) * (↑t / 65536)) * (↑t / 65536)) -/ linear_combination a + b + p
def OK (τ : ℝ) : Prop := ∀ μ : ℝ, g.T ≤ 65536 * μ → μ ≤ √(g.Y τ) → 65536 * √(g.Y τ) ≤ 65536 * μ + g.R → g.E2 / μ ^ 2 + g.E3 / μ ^ 3 + g.E4 / μ ^ 4 ≤ g.G τ
lemma ivl_ok (T0 : 0 < g.T) {h g0 g1} (t1 : t + h ≤ 65536) (a : g.Inv t g0) (b : g.Inv (t + h) g1)
    (c : ivl h t g0 g1 g.Y0 g.Y1 g.A g.Bp g.Bn g.p0 g.p1 g.p2 g.p3 g.R g.T g.E2 g.E3 g.E4 = 0) (ht : τ ∈ Set.Icc (t / 65536 : ℝ) ((t + h : ℕ) / 65536)) : g.OK τ := by
  intro μ m1 m2 m3
  --> μ : ℝ;  m1 : ↑g.T ≤ 65536 * μ;  m2 : μ ≤ √(g.Y τ);  m3 : 65536 * √(g.Y τ) ≤ 65536 * μ + ↑g.R
  --> ⊢ ↑g.E2 / μ ^ 2 + ↑g.E3 / μ ^ 3 + ↑g.E4 / μ ^ 4 ≤ g.G τ
  have m0 : 0 < μ := by linarith only [(Nat.cast_pos.2 T0).trans_le m1]
  simp only [ivl, ← ix.eq_1, ite_eq_left_iff, one_ne_zero, imp_false, not_not] at c
  --> c : g.ix (t + h) + 3 < mD g.T g.T ∨ 0 < min g0 g1 ∧ mU (mU (mU (g.Y1 + 1) h) (rhi (g.ix t))) (rhi (g.ix t)) ≤ 262144 ∧ erq (4294967296 / max g.T (mD (g.ix t) (rlo (g.ix t)) - g.R) + 1) g.E2 g.E3 g.E4 + curv h t (rhi (g.ix t)) (mU (mU (mU (g.Y1 + 1) h) (rhi (g.ix t))) (rhi (g.ix t))) g.A g.Bp g.p2 g.p3 / 32 < min g0 g1
  rcases c with c | ⟨c0, -, c⟩
  --> c : g.ix (t + h) + 3 < mD g.T g.T
  · linarith only [((g.le_ix ht.2 t1).trans_lt (Nat.cast_lt.2 c)).trans_le (mD_le m1 m1), (Real.le_sqrt' m0).1 m2]
  --> c0 : 0 < min g0 g1
  --> c : erq (4294967296 / max g.T (mD (g.ix t) (rlo (g.ix t)) - g.R) + 1) g.E2 g.E3 g.E4 + curv h t (rhi (g.ix t)) (mU (mU (mU (g.Y1 + 1) h) (rhi (g.ix t))) (rhi (g.ix t))) g.A g.Bp g.p2 g.p3 / 32 < min g0 g1
  obtain ⟨i0, a⟩ := a (lt_min_iff.1 c0).1
  --> i0 : 0 < g.ix t;  a : ↑g0 ≤ g.G (↑t / 65536)
  replace b := (b (lt_min_iff.1 c0).2).2
  --> b : ↑g1 ≤ g.G (↑(t + h) / 65536)
  have q1 : mD (g.ix t) (rlo (g.ix t)) ≤ 65536 * √(g.Y τ) := by
    refine (mD_le le_rfl le_rfl).trans (abs_le_of_sq_le_sq' ?_ (by positivity)).2
    --> ⊢ (↑(g.ix t) * ↑(rlo (g.ix t)) / 65536) ^ 2 ≤ (65536 * √(g.Y τ)) ^ 2
    rw [mul_pow, Real.sq_sqrt (g.pos ht.1 i0).le]; /-> ⊢ (↑(g.ix t) * ↑(rlo (g.ix t)) / 65536) ^ 2 ≤ 65536 ^ 2 * g.Y τ -/ linear_combination (g.ix t / 65536 ^ 2 : ℝ) * rlo_sq (g.ix t) + 65536 * g.ix_le ht.1
  generalize mD (g.ix t) (rlo (g.ix t)) = s at q1 c
  --> s : ℕ;  q1 : ↑s ≤ 65536 * √(g.Y τ)
  --> c : erq (4294967296 / max g.T (s - g.R) + 1) g.E2 g.E3 g.E4 + … < min g0 g1
  have q2 : (max g.T (s - g.R) : ℕ) ≤ 65536 * μ := by
    rcases le_total s g.R with k | k
    --> k : s ≤ g.R
    · rwa [Nat.sub_eq_zero_of_le k, Nat.max_zero]
    --> k : g.R ≤ s
    · push_cast [k]; /-> ⊢ max (↑g.T) (↑s - ↑g.R) ≤ 65536 * μ -/ exact max_le m1 (by linarith only [q1, m3])
  have q : Ub (4294967296 / max g.T (s - g.R) + 1) (65536 / μ) := .mk (by positivity) (by
    --> ⊢ 65536 / μ ≤ ↑(4294967296 / max g.T (s - g.R) + 1)
    rw [Nat.cast_succ]; refine le_trans ?_ (cdiv _ _)
    --> ⊢ 65536 / μ ≤ ↑4294967296 / ↑(max g.T (s - g.R))
    rw [div_le_div_iff₀ m0 (Nat.cast_pos.2 (lt_max_of_lt_left T0)), Nat.cast_ofNat]; /-> ⊢ 65536 * ↑(max g.T (s - g.R)) ≤ 4294967296 * μ -/ linarith only [q2])
  generalize 4294967296 / max g.T (s - g.R) + 1 = Q at q c
  --> Q : ℕ;  q : Ub Q (65536 / μ);  c : erq Q g.E2 g.E3 g.E4 + … < min g0 g1
  have e : _ ≤ (erq Q g.E2 g.E3 g.E4 : ℝ) := (((((((Ub.of g.E4).U q).add (.of g.E3)).U q).add (.of g.E2)).U q).U q).le
  --> e : ((↑g.E4 * (65536 / μ) / 65536 + ↑g.E3) * (65536 / μ) / 65536 + ↑g.E2) * (65536 / μ) / 65536 * (65536 / μ) / 65536 ≤ ↑(erq Q g.E2 g.E3 g.E4)
  generalize eC : curv h t _ _ _ _ _ _ = C at c
  --> C : ℕ
  --> eC : curv h t (rhi (g.ix t)) (mU (mU (mU (g.Y1 + 1) h) (rhi (g.ix t))) (rhi (g.ix t))) g.A g.Bp g.p2 g.p3 = C
  --> c : erq Q g.E2 g.E3 g.E4 + C / 32 < min g0 g1
  have ch := chord (f := g.G) (f' := fun x => -g.y1 / 2 * (g.A * g.w x ^ 3 + 3 * (g.Bp - g.Bn) * g.w x ^ 5) - ((g.p1 - OO) + (2 * (g.p2 - OO) + 3 * (g.p3 - OO) * x) * x))
    (f'' := fun x => g.y1 ^ 2 / 4 * (3 * g.A * g.w x ^ 5 + 15 * (g.Bp - g.Bn) * g.w x ^ 7) - (2 * (g.p2 - OO) + 6 * (g.p3 - OO) * x)) (C := C / 4) (by positivity) (fun x hx => by
    --> x : ℝ;  hx : x ∈ Set.Icc (↑t / 65536) (↑(t + h) / 65536)  ⊢ (long)
    have y0 := g.pos hx.1 i0; have s0 := Real.sqrt_pos.2 y0; have I := hasDerivAt_id' x
    --> y0 : 0 < g.Y x;  s0 : 0 < √(g.Y x);  I : HasDerivAt (fun x => x) 1 x  ⊢ (long)
    have D : HasDerivAt g.w (-g.y1 / 2 * g.w x ^ 3) x := ((((I.const_mul g.y1).const_add g.y0).sqrt y0.ne').inv s0.ne').congr_deriv (by rw [w, Y]; /-> ⊢ -(g.y1 * 1 / (2 * √(g.y0 + g.y1 * x))) / √(g.y0 + g.y1 * x) ^ 2 = -g.y1 / 2 * (√(g.y0 + g.y1 * x))⁻¹ ^ 3 -/ ring)
    refine ⟨(((D.const_mul _).fun_add ((D.fun_pow 3).const_mul _)).fun_sub ((((((I.const_mul _).const_add _).fun_mul I).const_add _).fun_mul I).const_add _)).congr_deriv (by push_cast; /-> ⊢ ↑g.A * (-g.y1 / 2 * g.w x ^ 3) + (↑g.Bp - ↑g.Bn) * (3 * g.w x ^ 2 * (-g.y1 / 2 * g.w x ^ 3)) - (((↑g.p3 - ↑OO) * 1 * x + (↑g.p2 - ↑OO + (↑g.p3 - ↑OO) * x) * 1) * x + (↑g.p1 - ↑OO + (↑g.p2 - ↑OO + (↑g.p3 - ↑OO) * x) * x) * 1) = -g.y1 / 2 * (↑g.A * g.w x ^ 3 + 3 * (↑g.Bp - ↑g.Bn) * g.w x ^ 5) - (↑g.p1 - ↑OO + (2 * (↑g.p2 - ↑OO) + 3 * (↑g.p3 - ↑OO) * x) * x) -/ ring),
      (((((D.fun_pow 3).const_mul _).fun_add ((D.fun_pow 5).const_mul _)).const_mul _).fun_sub ((((I.const_mul _).const_add _).fun_mul I).const_add _)).congr_deriv (by push_cast; ring), ?_⟩
    --> ⊢ (↑(t + h) / 65536 - ↑t / 65536) ^ 2 * (g.y1 ^ 2 / 4 * (3 * ↑g.A * g.w x ^ 5 + 15 * (↑g.Bp - ↑g.Bn) * g.w x ^ 7) - (2 * (↑g.p2 - ↑OO) + 6 * (↑g.p3 - ↑OO) * x)) ≤ ↑C / 4
    have u : Ub _ (65536 * g.w x) := le_rhi i0 (g.ix_le hx.1)
    --> u : Ub (rhi (g.ix t)) (65536 * g.w x)
    have X := (((Ub.mk (g.Y1.cast_nonneg.trans g.h1.1) (g.h1.2.trans_eq (Nat.cast_add_one _).symm)).U (.of h)).U u).U u
    --> X : Ub (mU (mU (mU (g.Y1 + 1) h) (rhi (g.ix t))) (rhi (g.ix t))) (65536 * g.y1 * ↑h / 65536 * (65536 * g.w x) / 65536 * (65536 * g.w x) / 65536)
    have k1 := ((((((Ub.of g.A).c 3).add ((((Ub.of g.Bp).U u).U u).c 15)).U u).U X).U X).le
    have k3 : (g.p3 - OO) * ((if OO ≤ g.p3 then t else t + h : ℕ) / 65536 : ℝ) ≤ (g.p3 - OO) * x := by
      split_ifs with k
      --> k : OO ≤ g.p3  ⊢ (↑g.p3 - ↑OO) * (↑t / 65536) ≤ (↑g.p3 - ↑OO) * x
      exacts [mul_le_mul_of_nonneg_left hx.1 (sub_nonneg.2 (mod_cast k)), mul_le_mul_of_nonpos_left hx.2 (sub_nonpos.2 (mod_cast le_of_not_ge k))]
    rw [curv] at eC
    --> eC : mU (mU (mU (3 * g.A + 15 * mU (mU g.Bp (rhi (g.ix t))) (rhi (g.ix t))) (rhi (g.ix t))) …) (mU (mU (mU (g.Y1 + 1) h) (rhi (g.ix t))) (rhi (g.ix t))) + 8 * sc16 (sc16 (hor (2 * OO - g.p2) (4 * OO - 3 * g.p3) (if OO ≤ g.p3 then t else t + h)) h) h - 8 * OO = C
    generalize (if OO ≤ g.p3 then t else t + h) = t' at k3 eC
    --> t' : ℕ;  k3 : (↑g.p3 - ↑OO) * (↑t' / 65536) ≤ (↑g.p3 - ↑OO) * x
    --> eC : … + 8 * sc16 (sc16 (hor (2 * OO - g.p2) (4 * OO - 3 * g.p3) t') h) h - 8 * OO = C
    have k2 := (((Sg.sub (2 * OO) g.p2).h (.sub (4 * OO) (3 * g.p3)) t').c h).c h
    --> k2 : Sg (sc16 (sc16 (hor (2 * OO - g.p2) (4 * OO - 3 * g.p3) t') h) h) ((↑(2 * OO) - ↑g.p2 - ↑OO + (↑(4 * OO) - ↑(3 * g.p3) - ↑OO) * ↑t' / 65536) * ↑h / 65536 * ↑h / 65536)
    have k4 := (csub _ _).trans_eq (congrArg Nat.cast eC)
    --> k4 : ↑(mU (mU (mU (3 * g.A + 15 * mU (mU g.Bp (rhi (g.ix t))) (rhi (g.ix t))) (rhi (g.ix t))) (mU (mU (mU (g.Y1 + 1) h) (rhi (g.ix t))) (rhi (g.ix t)))) (mU (mU (mU (g.Y1 + 1) h) (rhi (g.ix t))) (rhi (g.ix t))) + 8 * sc16 (sc16 (hor (2 * OO - g.p2) (4 * OO - 3 * g.p3) t') h) h) - ↑(8 * OO) ≤ ↑C
    have k5 : 0 ≤ (h / 65536) ^ 2 * g.y1 ^ 2 / 4 * 15 * g.Bn * g.w x ^ 7 := by rw [w]; /-> ⊢ 0 ≤ (↑h / 65536) ^ 2 * g.y1 ^ 2 / 4 * 15 * ↑g.Bn * (√(g.Y x))⁻¹ ^ 7 -/ positivity
    rw [Sg] at k2; push_cast at k1 k2 k4 ⊢
    --> k2 : (2 * ↑OO - ↑g.p2 - ↑OO + (4 * ↑OO - 3 * ↑g.p3 - ↑OO) * ↑t' / 65536) * ↑h / 65536 * ↑h / 65536 + ↑OO ≤ ↑…
    --> k4 : ↑(mU … …) + 8 * ↑(sc16 … h) - 8 * ↑OO ≤ ↑C  ⊢ ((↑t + ↑h) / 65536 - ↑t / 65536) ^ 2 * … ≤ ↑C / 4
    linear_combination (k1 + 8 * k2 + k4) / 4 + k5 + 6 * (h / 65536 : ℝ) ^ 2 * k3) ((Nat.cast_le.2 (min_le_left g0 g1)).trans a) ((Nat.cast_le.2 (min_le_right g0 g1)).trans b) ht
  --> ch : ↑(min g0 g1) - ↑C / 4 / 8 ≤ g.G τ
  have k : erq Q g.E2 g.E3 g.E4 + (C / 32 : ℕ) + (1 : ℝ) ≤ (min g0 g1 : ℕ) := mod_cast c
  have k2 := cdiv C 32
  --> k2 : ↑C / ↑32 ≤ ↑(C / 32) + 1
  rw [Nat.cast_ofNat] at k2; /-> k2 : ↑C / 32 ≤ ↑(C / 32) + 1 -/ linear_combination k + k2 + ch + e
lemma bis_ok (T0 : 0 < g.T) {h g0 g1} (t1 : t + h ≤ 65536) (a : g.Inv t g0) (b : g.Inv (t + h) g1)
    (c : ivl h t g0 g1 g.Y0 g.Y1 g.A g.Bp g.Bn g.p0 g.p1 g.p2 g.p3 g.R g.T g.E2 g.E3 g.E4 = 0 ∨ bis h t g0 g1 g.Y0 g.Y1 g.A g.Bp g.Bn g.p0 g.p1 g.p2 g.p3 g.R g.T g.E2 g.E3 g.E4 = 0)
    (ht : τ ∈ Set.Icc (t / 65536 : ℝ) ((t + h : ℕ) / 65536)) : g.OK τ := by
  induction h using Nat.strong_induction_on generalizing t g0 g1 with | _ h ih
  --> ih : ∀ m < h, ∀ {t g0 g1 : ℕ}, t + m ≤ 65536 → g.Inv t g0 → g.Inv (t + m) g1 → ivl m t g0 g1 g.Y0 g.Y1 g.A g.Bp g.Bn g.p0 g.p1 g.p2 g.p3 g.R g.T g.E2 g.E3 g.E4 = 0 ∨ bis m t g0 g1 g.Y0 g.Y1 g.A g.Bp g.Bn g.p0 g.p1 g.p2 g.p3 g.R g.T g.E2 g.E3 g.E4 = 0 → τ ∈ Set.Icc (↑t / 65536) (↑(t + m) / 65536) → g.OK τ
  rcases c with c | c
  --> c : ivl h t g0 g1 g.Y0 g.Y1 g.A g.Bp g.Bn g.p0 g.p1 g.p2 g.p3 g.R g.T g.E2 g.E3 g.E4 = 0
  · exact g.ivl_ok T0 t1 a b c ht
  --> c : bis h t g0 g1 g.Y0 g.Y1 g.A g.Bp g.Bn g.p0 g.p1 g.p2 g.p3 g.R g.T g.E2 g.E3 g.E4 = 0
  rw [bis] at c; split_ifs at c with h1 k
  --> h1 : 1 < h;  c : 0 = 0
  have m := g.slk_ok (t := t + h / 2) (by omega)
  --> m : g.Inv (t + h / 2) (slk (t + h / 2) g.Y0 g.Y1 g.A g.Bp g.Bn g.p0 g.p1 g.p2 g.p3 g.R)
  rcases le_total τ ((t + h / 2 : ℕ) / 65536) with l | l
  --> l : τ ≤ ↑(t + h / 2) / 65536
  · exact ih _ (by omega) (by omega) a m k.1 ⟨ht.1, l⟩
  --> l : ↑(t + h / 2) / 65536 ≤ τ
  · rw [show t + h = t + h / 2 + (h - h / 2) by omega] at t1 b ht
    --> t1 : t + h / 2 + (h - h / 2) ≤ 65536;  b : g.Inv (t + h / 2 + (h - h / 2)) g1
    --> ht : τ ∈ Set.Icc (↑t / 65536) (↑(t + h / 2 + (h - h / 2)) / 65536)
    exact ih _ (by omega) t1 m b k.2 ⟨l, ht.2⟩
lemma ok (c : ring0 g.Y0 g.Y1 g.A g.Bp g.Bn g.p0 g.p1 g.p2 g.p3 g.R g.T g.E2 g.E3 g.E4 = 0) (t0 : 0 ≤ τ) (t1 : τ ≤ 1) : g.OK τ := by
  simp only [ring0, ite_eq_left_iff, one_ne_zero, imp_false, not_not] at c
  --> c : 0 < g.T ∧ (ivl 65536 0 (slk 0 g.Y0 g.Y1 g.A g.Bp g.Bn g.p0 g.p1 g.p2 g.p3 g.R) (slk 65536 g.Y0 g.Y1 g.A g.Bp g.Bn g.p0 g.p1 g.p2 g.p3 g.R) g.Y0 g.Y1 g.A g.Bp g.Bn g.p0 g.p1 g.p2 g.p3 g.R g.T g.E2 g.E3 g.E4 = 0 ∨ bis 65536 0 (slk 0 g.Y0 g.Y1 g.A g.Bp g.Bn g.p0 g.p1 g.p2 g.p3 g.R) (slk 65536 g.Y0 g.Y1 g.A g.Bp g.Bn g.p0 g.p1 g.p2 g.p3 g.R) g.Y0 g.Y1 g.A g.Bp g.Bn g.p0 g.p1 g.p2 g.p3 g.R g.T g.E2 g.E3 g.E4 = 0)
  exact g.bis_ok c.1 (by omega) (g.slk_ok (by omega)) (by rw [zero_add]; exact g.slk_ok le_rfl) c.2 ⟨by simpa, by simpa⟩
end Rg
lemma ring_ok {Y0 Y1 A Bp Bn p0 p1 p2 p3 R T E2 E3 E4} (c : ring0 Y0 Y1 A Bp Bn p0 p1 p2 p3 R T E2 E3 E4 = 0) {y0 y1 τ d μ : ℝ} (h0 : Y0 ≤ y0 ∧ y0 ≤ Y0 + 1) (h1 : Y1 ≤ y1 ∧ y1 ≤ Y1 + 1)
    (t0 : 0 ≤ τ) (t1 : τ ≤ 1) (e : y0 + y1 * τ = 65536 * d ^ 2) (m1 : T ≤ 65536 * μ) (m2 : μ ≤ d) (m3 : 65536 * d ≤ 65536 * μ + R) :
    E2 / μ ^ 2 + E3 / μ ^ 3 + E4 / μ ^ 4 ≤ A * d⁻¹ + (Bp - Bn) * d⁻¹ ^ 3 - Pc p0 p1 p2 p3 τ := by
  have := Rg.ok ⟨Y0, Y1, A, Bp, Bn, p0, p1, p2, p3, R, T, E2, E3, E4, y0 / 65536, y1 / 65536, by constructor <;> linarith only [h0.1, h0.2], by constructor <;> linarith only [h1.1, h1.2]⟩ c t0 t1 μ
  have k : √(y0 / 65536 + y1 / 65536 * τ) = d := by rw [← Real.sqrt_sq (x := d) (by linarith only [m2, T.cast_nonneg.trans m1])]; congr 1; /-> ⊢ y0 / 65536 + y1 / 65536 * τ = d ^ 2 -/ linarith only [e]
  simp only [Rg.G, Rg.w, Rg.Y, k] at this; /-> this : ↑T ≤ 65536 * μ → μ ≤ d → 65536 * d ≤ 65536 * μ + ↑R → ↑E2 / μ ^ 2 + ↑E3 / μ ^ 3 + ↑E4 / μ ^ 4 ≤ ↑A * d⁻¹ + (↑Bp - ↑Bn) * d⁻¹ ^ 3 - Pc p0 p1 p2 p3 τ -/ exact this m1 m2 m3
end Ring
end PartC5

section PartC6
/-! The pair inequality when all electrons are near. -/
open Numerics
section Near
open Real (cos sin)
open Finset (range)
def nd (θ : ℝ) (a : ℕ) : Nd := ⟨cyl θ (xr a) (xz a), cyl θ (vBr a) (vBz a), ns a / 4096, nW a, nRW a, nRB a, nE a, nk a⟩
lemma Sg.sd (x y p q : ℕ) : ∃ s, Sg (sdf x y p q) s ∧ s * adf x y = (q - p) * (x - y) := by
  rw [adf_eq, sdf]; split_ifs with h <;> refine ⟨_, .sub _ _, ?_⟩
  --> h : y ≤ x  ⊢ (↑(OO + q) - ↑p - ↑OO) * |↑x - ↑y| = (↑q - ↑p) * (↑x - ↑y)
  · rw [abs_of_nonneg (sub_nonneg.2 (Nat.cast_le.2 h))]; push_cast; /-> ⊢ (↑OO + ↑q - ↑p - ↑OO) * (↑x - ↑y) = (↑q - ↑p) * (↑x - ↑y) -/ ring
  --> h : ¬y ≤ x  ⊢ (↑(OO + p) - ↑q - ↑OO) * |↑x - ↑y| = (↑q - ↑p) * (↑x - ↑y)
  · rw [abs_of_nonpos (sub_nonpos.2 (Nat.cast_le.2 (le_of_not_ge h)))]; push_cast; /-> ⊢ (↑OO + ↑p - ↑q - ↑OO) * -(↑x - ↑y) = (↑q - ↑p) * (↑x - ↑y) -/ ring
lemma cyl_d (θ θ' r r' z z') : ‖cyl θ r z - cyl θ' r' z'‖ ^ 2 = r ^ 2 + r' ^ 2 - 2 * r * r' * cos (θ - θ') + (z - z') ^ 2 := by
  rw [norm_sub_sq_real, cyl_n, cyl_n, cyl_inn]; /-> ⊢ r ^ 2 + z ^ 2 - 2 * (r * r' * cos (θ - θ') + z * z') + (r' ^ 2 + z' ^ 2) = … -/ ring
lemma cyl_le (θ r z) : ‖cyl θ r z‖ ≤ |r| + |z| :=
  (abs_le_of_sq_le_sq' (by rw [cyl_n, add_sq, sq_abs, sq_abs]; linarith only [mul_nonneg (abs_nonneg r) (abs_nonneg z)]) (by positivity)).2
lemma geo2 (θ θ' z z' h h' b b' : ℝ) {r r'} (r0 : 0 ≤ r) (r1 : 0 ≤ r') :
    ⟪cyl θ r z - cyl θ' r' z', cyl θ (2 * h * r) b - cyl θ' (2 * h' * r') b'⟫ =
      (h + h') * ‖cyl θ r z - cyl θ' r' z'‖ ^ 2 + ((h - h') * (r ^ 2 - r' ^ 2) - (h + h') * (z - z') ^ 2 + (z - z') * (b - b')) ∧
    ‖cyl θ (2 * h * r) b - cyl θ' (2 * h' * r') b'‖ ≤ |h + h'| * ‖cyl θ r z - cyl θ' r' z'‖ + |h - h'| * (r + r') + |b - b'| := by
  constructor
  --> ⊢ ⟪cyl θ r z - cyl θ' r' z', cyl θ (2 * h * r) b - cyl θ' (2 * h' * r') b'⟫ = (h + h') * ‖cyl θ r z - cyl θ' r' z'‖ ^ 2 + ((h - h') * (r ^ 2 - r' ^ 2) - (h + h') * (z - z') ^ 2 + (z - z') * (b - b'))
  · simp only [cyl_d, inner_sub_left, inner_sub_right, cyl_inn, sub_self, Real.cos_zero, ← neg_sub θ θ', Real.cos_neg]; /-> ⊢ r * (2 * h * r) * 1 + z * b - (r' * (2 * h * r) * cos (θ - θ') + z' * b) - (r * (2 * h' * r') * cos (θ - θ') + z * b' - (r' * (2 * h' * r') * 1 + z' * b')) = (h + h') * (r ^ 2 + r' ^ 2 - 2 * r * r' * cos (θ - θ') + (z - z') ^ 2) + … -/ ring
  --> ⊢ ‖cyl θ (2 * h * r) b - cyl θ' (2 * h' * r') b'‖ ≤ |h + h'| * ‖cyl θ r z - cyl θ' r' z'‖ + |h - h'| * (r + r') + |b - b'|
  rw [show cyl θ (2 * h * r) b - cyl θ' (2 * h' * r') b' = (h + h') • (cyl θ r 0 - cyl θ' r' 0) + (h - h') • (cyl θ r 0 + cyl θ' r' 0) + cyl θ 0 (b - b') by
    simp only [cyl, v3_eq]; module]
  --> ⊢ ‖(h + h') • (cyl θ r 0 - cyl θ' r' 0) + (h - h') • (cyl θ r 0 + cyl θ' r' 0) + cyl θ 0 (b - b')‖ ≤ …
  grw [norm_add₃_le, norm_smul, norm_smul, Real.norm_eq_abs, Real.norm_eq_abs]; gcongr
  --> ⊢ ‖cyl θ r 0 - cyl θ' r' 0‖ ≤ ‖cyl θ r z - cyl θ' r' z'‖
  · exact (abs_le_of_sq_le_sq' (by rw [cyl_d, cyl_d]; linarith only [sq_nonneg (z - z')]) (norm_nonneg _)).2
  --> ⊢ ‖cyl θ r 0 + cyl θ' r' 0‖ ≤ r + r'
  · grw [norm_add_le, cyl_le, cyl_le]; /-> ⊢ |r| + |0| + (|r'| + |0|) ≤ r + r' -/ simp [abs_of_nonneg r0, abs_of_nonneg r1]
  --> ⊢ ‖cyl θ 0 (b - b')‖ ≤ |b - b'|
  · simpa using cyl_le θ 0 (b - b')
lemma ring_ok' {Y0 Y1 A Bp Bn p0 p1 p2 p3 R T E2 E3 E4} (c : ring0 (Y0 / 4294967296) (Y1 / 4294967296) A Bp Bn p0 p1 p2 p3 R T E2 E3 E4 = 0) {τ ν d m : ℝ} (α β x2 x3 x4 : ℝ)
    (t0 : 0 ≤ τ) (t1 : τ ≤ 1) (n0 : 0 < ν) (m0 : 0 < m) (m2 : m ≤ d) (e : (Y0 + Y1 * τ) / 4294967296 = 65536 * (d * ν) ^ 2) (m1 : T ≤ 65536 * (m * ν)) (m3 : 65536 * (d * ν) ≤ 65536 * (m * ν) + R)
    (a : A ≤ α * ν) (b : Bp - Bn ≤ β * ν ^ 3) (e2 : x2 * ν ^ 2 ≤ E2) (e3 : x3 * ν ^ 3 ≤ E3) (e4 : x4 * ν ^ 4 ≤ E4) :
    x2 / m ^ 2 + x3 / m ^ 3 + x4 / m ^ 4 ≤ α / d + β / d ^ 3 - Pc p0 p1 p2 p3 τ := by
  have := ring_ok c ⟨fdiv _ _, cdiv _ _⟩ ⟨fdiv _ _, cdiv _ _⟩ t0 t1 (by rw [Nat.cast_ofNat]; linear_combination e) m1 (mul_le_mul_of_nonneg_right m2 n0.le) m3
  --> this : ↑E2 / (m * ν) ^ 2 + ↑E3 / (m * ν) ^ 3 + ↑E4 / (m * ν) ^ 4 ≤ ↑A * (d * ν)⁻¹ + (↑Bp - ↑Bn) * (d * ν)⁻¹ ^ 3 - Pc p0 p1 p2 p3 τ
  have d0 := m0.trans_le m2
  --> d0 : 0 < d
  grw [a, b, ← e2, ← e3, ← e4] at this
  --> this : x2 * ν ^ 2 / (m * ν) ^ 2 + x3 * ν ^ 3 / (m * ν) ^ 3 + x4 * ν ^ 4 / (m * ν) ^ 4 ≤ α * ν * (d * ν)⁻¹ + β * ν ^ 3 * (d * ν)⁻¹ ^ 3 - Pc p0 p1 p2 p3 τ
  refine le_of_eq_of_le ?_ (this.trans_eq ?_) <;> field_simp
lemma hyp2 {c : ℝ} {x y s t : ℕ} (h : c ^ 2 ≤ (x ^ 2 + y ^ 2) * ((s / 4096) ^ 2 + (t / 4096) ^ 2)) (N : ℕ) : c * N * 4096 ≤ hyp x y * hyp (s * N) (t * N) := by
  refine (abs_le_of_sq_le_sq' ?_ (by positivity)).2
  --> ⊢ (c * ↑N * 4096) ^ 2 ≤ (↑(hyp x y) * ↑(hyp (s * N) (t * N))) ^ 2
  have := mul_le_mul (hyp_le x y) (hyp_le (s * N) (t * N)) (by positivity) (by positivity)
  --> this : (↑x ^ 2 + ↑y ^ 2) * (↑(s * N) ^ 2 + ↑(t * N) ^ 2) ≤ ↑(hyp x y) ^ 2 * ↑(hyp (s * N) (t * N)) ^ 2
  push_cast at this; /-> this : (↑x ^ 2 + ↑y ^ 2) * ((↑s * ↑N) ^ 2 + (↑t * ↑N) ^ 2) ≤ ↑(hyp x y) ^ 2 * ↑(hyp (s * N) (t * N)) ^ 2 -/ linear_combination this + (N * 4096 : ℝ) ^ 2 * h
lemma xr_nn (a) : 0 ≤ xr a := by unfold xr; /-> ⊢ 0 ≤ ↑(nr a) / 4096 -/ positivity
lemma pNB_ok (a b N : ℕ) : ((3 * OO - pNB a b N : ℕ) : ℝ) - (pNB a b N - 3 * OO : ℕ) ≤ (((nh a - OO) - (nh b - OO)) * (xr a ^ 2 - xr b ^ 2) -
    ((nh a - OO) + (nh b - OO)) * (xz a - xz b) ^ 2 + (xz a - xz b) * (vBz a - vBz b)) * (N / 4096) ^ 3 := by
  have this (x y : ℕ) : ((x - y : ℕ) : ℝ) - (y - x : ℕ) = x - y := by rw [sub_eq_sub_iff_add_eq_add]; norm_cast; /-> ⊢ x - y + y = x + (y - x) -/ omega
  obtain ⟨s, s1, s2⟩ := Sg.sd (nr a) (nr b) (nh a) (nh b)
  --> s : ℝ;  s1 : Sg (sdf (nr a) (nr b) (nh a) (nh b)) s
  --> s2 : s * ↑(adf (nr a) (nr b)) = (↑(nh b) - ↑(nh a)) * (↑(nr a) - ↑(nr b))
  obtain ⟨t, t1, t2⟩ := Sg.sd (nz a) (nz b) (nB a) (nB b)
  --> t : ℝ;  t1 : Sg (sdf (nz a) (nz b) (nB a) (nB b)) t
  --> t2 : t * ↑(adf (nz a) (nz b)) = (↑(nB b) - ↑(nB a)) * (↑(nz a) - ↑(nz b))
  have k1 := ((s1.a N).d ((nr a + nr b) * N)).d (adf (nr a) (nr b) * N)
  --> k1 : Sg (sc24 (sc24 (sc12 (sdf (nr a) (nr b) (nh a) (nh b)) N) ((nr a + nr b) * N)) (adf (nr a) (nr b) * N)) (s * ↑N / 4096 * ↑((nr a + nr b) * N) / 16777216 * ↑(adf (nr a) (nr b) * N) / 16777216)
  have k2 := ((t1.a N).a N).d (adf (nz a) (nz b) * N)
  --> k2 : Sg (sc24 (sc12 (sc12 (sdf (nz a) (nz b) (nB a) (nB b)) N) N) (adf (nz a) (nz b) * N)) (t * ↑N / 4096 * ↑N / 4096 * ↑(adf (nz a) (nz b) * N) / 16777216)
  have k3 := (((Sg.sub (nh a + nh b) OO).a N).d (adf (nz a) (nz b) * N)).d (adf (nz a) (nz b) * N)
  --> k3 : Sg (sc24 (sc24 (sc12 (nh a + nh b - OO) N) (adf (nz a) (nz b) * N)) (adf (nz a) (nz b) * N)) ((↑(nh a + nh b) - ↑OO - ↑OO) * ↑N / 4096 * ↑(adf (nz a) (nz b) * N) / 16777216 * ↑(adf (nz a) (nz b) * N) / 16777216)
  have k4 := sq_abs ((nz a : ℝ) - nz b)
  --> k4 : |↑(nz a) - ↑(nz b)| ^ 2 = (↑(nz a) - ↑(nz b)) ^ 2
  rw [this]; rw [← adf_eq] at k4; rw [Sg] at k1 k2 k3; simp only [pNB, xr, xz, vBz]; push_cast at k1 k2 k3 ⊢
  --> k4 : ↑(adf (nz a) (nz b)) ^ 2 = (↑(nz a) - ↑(nz b)) ^ 2
  --> k1 : s * ↑N / 4096 * ((↑(nr a) + ↑(nr b)) * ↑N) / 16777216 * (↑(adf (nr a) (nr b)) * ↑N) / 16777216 + ↑OO ≤ ↑…
  --> k2 : t * ↑N / 4096 * ↑N / 4096 * (↑(adf (nz a) (nz b)) * ↑N) / 16777216 + ↑OO ≤ ↑…
  --> k3 : (↑(nh a) + ↑(nh b) - ↑OO - ↑OO) * ↑N / 4096 * (↑(adf (nz a) (nz b)) * ↑N) / 16777216 * (↑(adf (nz a) (nz b)) * ↑N) / 16777216 + ↑OO ≤ ↑…
  --> ⊢ (long)
  linear_combination k1 + k2 + k3 - (N / 4096 : ℝ) ^ 3 * ((nr a + nr b : ℝ) / 4096 ^ 2 * s2 + t2 / 4096 + (nh a + nh b - 2 * OO : ℝ) / 4096 ^ 2 * k4)
lemma pair3_ok {a b N p0 p1 p2 p3} (h : pair3 a b N p0 p1 p2 p3 = 0) (s0 : 0 < ns a) {θ θ' τ P} (e : cos (θ - θ') = 1 - 2 * τ) (t0 : 0 ≤ τ) (hP : P ≤ Pc p0 p1 p2 p3 τ) :
    PairOK (nd θ a) (nd θ' b) P := by
  simp only [pair3, ite_eq_left_iff, one_ne_zero, imp_false, not_not] at h
  obtain ⟨N0, hO, c1, c2⟩ := h
  --> N0 : 0 < N;  hO : 2 * OO ≤ nW a + nW b + nh a + nh b
  --> c1 : 25 * (ns a + ns b) * (ns a + ns b) ≤ adf (nr a) (nr b) * adf (nr a) (nr b) + adf (nz a) (nz b) * adf (nz a) (nz b) ∨ ring0 65536 0 (4096 * (nk a + nk b) / (5 * (ns a + ns b))) 0 0 p0 p1 p2 p3 0 65536 0 0 0 = 0
  have t1 : τ ≤ 1 := by linarith only [e, Real.neg_one_le_cos (θ - θ')]
  obtain ⟨g2, g3⟩ := geo2 θ θ' (xz a) (xz b) (nh a - OO) (nh b - OO) (vBz a) (vBz b) (xr_nn a) (xr_nn b)
  --> g2 : ⟪cyl θ (xr a) (xz a) - cyl θ' (xr b) (xz b), cyl θ (2 * (↑(nh a) - ↑OO) * xr a) (vBz a) - cyl θ' (2 * (↑(nh b) - ↑OO) * xr b) (vBz b)⟫ = (↑(nh a) - ↑OO + (↑(nh b) - ↑OO)) * ‖cyl θ (xr a) (xz a) - cyl θ' (xr b) (xz b)‖ ^ 2 + ((↑(nh a) - ↑OO - (↑(nh b) - ↑OO)) * (xr a ^ 2 - xr b ^ 2) - (↑(nh a) - ↑OO + (↑(nh b) - ↑OO)) * (xz a - xz b) ^ 2 + (xz a - xz b) * (vBz a - vBz b))
  --> g3 : ‖cyl θ (2 * (↑(nh a) - ↑OO) * xr a) (vBz a) - cyl θ' (2 * (↑(nh b) - ↑OO) * xr b) (vBz b)‖ ≤ |↑(nh a) - ↑OO + (↑(nh b) - ↑OO)| * ‖cyl θ (xr a) (xz a) - cyl θ' (xr b) (xz b)‖ + |↑(nh a) - ↑OO - (↑(nh b) - ↑OO)| * (xr a + xr b) + |vBz a - vBz b|
  simp only [PairOK, nd, vBr, g2]; clear g2
  have d0 := norm_nonneg (cyl θ (xr a) (xz a) - cyl θ' (xr b) (xz b))
  --> d0 : 0 ≤ ‖cyl θ (xr a) (xz a) - cyl θ' (xr b) (xz b)‖  ⊢ (long)
  generalize eD : adf (nr a) (nr b) * adf (nr a) (nr b) + _ = D at c1 c2
  --> D : ℕ;  eD : adf (nr a) (nr b) * adf (nr a) (nr b) + adf (nz a) (nz b) * adf (nz a) (nz b) = D
  --> c1 : 25 * (ns a + ns b) * (ns a + ns b) ≤ D ∨ …  ⊢ (long)
  have g1 : D + 4 * nr a * nr b * τ = 4096 ^ 2 * ‖cyl θ (xr a) (xz a) - cyl θ' (xr b) (xz b)‖ ^ 2 := by
    rw [cyl_d, e, ← eD]; push_cast; simp only [adf_eq, abs_mul_abs_self, xr, xz]; /-> ⊢ (↑(nr a) - ↑(nr b)) * (↑(nr a) - ↑(nr b)) + (↑(nz a) - ↑(nz b)) * (↑(nz a) - ↑(nz b)) + 4 * ↑(nr a) * ↑(nr b) * τ = 4096 ^ 2 * ((↑(nr a) / 4096) ^ 2 + (↑(nr b) / 4096) ^ 2 - 2 * (↑(nr a) / 4096) * (↑(nr b) / 4096) * (1 - 2 * τ) + (↑(nz a) / 4096 - 400 - (↑(nz b) / 4096 - 400)) ^ 2) -/ ring
  generalize ‖cyl θ (xr a) (xz a) - cyl θ' (xr b) (xz b)‖ = d at g1 g3 d0 ⊢
  --> d : ℝ;  g1 : ↑D + 4 * ↑(nr a) * ↑(nr b) * τ = 4096 ^ 2 * d ^ 2
  --> g3 : … ≤ |↑(nh a) - ↑OO + (↑(nh b) - ↑OO)| * d + … + |vBz a - vBz b|;  d0 : 0 ≤ d  ⊢ (long)
  constructor
  --> ⊢ d < 5 * (↑(ns a) / 4096 + ↑(ns b) / 4096) → P ≤ (↑(nk a) + ↑(nk b)) / (5 * (↑(ns a) / 4096 + ↑(ns b) / 4096))
  · intro l
    --> l : d < 5 * (↑(ns a) / 4096 + ↑(ns b) / 4096)
    have := ring_ok (c1.resolve_left fun k => by
      --> k : 25 * (ns a + ns b) * (ns a + ns b) ≤ D  ⊢ False
      have k := (Nat.cast_le (α := ℝ)).2 k; push_cast at k
      --> k : 25 * (↑(ns a) + ↑(ns b)) * (↑(ns a) + ↑(ns b)) ≤ ↑D
      linarith only [k, g1, pow_lt_pow_left₀ l d0 two_ne_zero, show 0 ≤ 4 * nr a * nr b * τ by positivity]) (y0 := 65536) (y1 := 0) (d := 1) (μ := 1)
      (by norm_num) (by norm_num) t0 t1 (by ring) (by norm_num) le_rfl (by norm_num)
    --> this : ↑0 / 1 ^ 2 + ↑0 / 1 ^ 3 + ↑0 / 1 ^ 4 ≤ ↑(4096 * (nk a + nk b) / (5 * (ns a + ns b))) * 1⁻¹ + (↑0 - ↑0) * 1⁻¹ ^ 3 - Pc p0 p1 p2 p3 τ
    have k := fdiv (4096 * (nk a + nk b)) (5 * (ns a + ns b))
    --> k : ↑(4096 * (nk a + nk b) / (5 * (ns a + ns b))) ≤ ↑(4096 * (nk a + nk b)) / ↑(5 * (ns a + ns b))
    refine le_trans (by push_cast at this; linarith only [this, hP]) (k.trans_eq ?_)
    --> ⊢ ↑(4096 * (nk a + nk b)) / ↑(5 * (ns a + ns b)) = (↑(nk a) + ↑(nk b)) / (5 * (↑(ns a) / 4096 + ↑(ns b) / 4096))
    push_cast; /-> ⊢ 4096 * (↑(nk a) + ↑(nk b)) / (5 * (↑(ns a) + ↑(ns b))) = … -/ field_simp
  intro m c f m1 m2 m3 hc hf
  --> m c f : ℝ;  m1 : 3 * (↑(ns a) / 4096 + ↑(ns b) / 4096) ≤ m;  m2 : m ≤ d
  --> m3 : d ≤ m + 2 * (↑(ns a) / 4096 + ↑(ns b) / 4096)
  --> hc : c ^ 2 ≤ (↑(nRW a) ^ 2 + ↑(nRW b) ^ 2) * ((↑(ns a) / 4096) ^ 2 + (↑(ns b) / 4096) ^ 2)
  --> hf : f ^ 2 ≤ (↑(nRB a) ^ 2 + ↑(nRB b) ^ 2) * ((↑(ns a) / 4096) ^ 2 + (↑(ns b) / 4096) ^ 2)  ⊢ (long)
  have m0 : 0 < m := lt_of_lt_of_le (by positivity) m1
  have d1 := m0.trans_le m2
  --> d1 : 0 < d  ⊢ (long)
  rw [show |(nh a - OO : ℝ) + (nh b - OO)| = adf (nh a + nh b) (2 * OO) by rw [adf_eq]; congr 1; push_cast; ring, sub_sub_sub_cancel_right, ← adf_eq,
    show |vBz a - vBz b| = adf (nB a) (nB b) by rw [adf_eq, vBz, vBz, sub_sub_sub_cancel_right]] at g3
  --> g3 : … ≤ ↑(adf (nh a + nh b) (2 * OO)) * d + ↑(adf (nh a) (nh b)) * (xr a + xr b) + ↑(adf (nB a) (nB b))
  --> ⊢ (long)
  have uS := (Ub.of (ns a * ns a + ns b * ns b)).L (.of (N * N))
  --> uS : Ub (mL (ns a * ns a + ns b * ns b) (N * N)) (↑(ns a * ns a + ns b * ns b) * ↑(N * N) / 16777216)
  --> ⊢ (long)
  generalize adf (nh a + nh b) (2 * OO) = H at g3 c2
  --> H : ℕ;  g3 : … ≤ ↑H * d + … + ↑(adf (nB a) (nB b))  ⊢ (long)
  have uh := (Ub.of H).N N
  --> uh : Ub (mN H N) (↑H * ↑N / 4096)  ⊢ (long)
  have := ring_ok' c2 (ν := N / 4096) (nW a + nW b + nh a + nh b - 2 * OO) _ (c + (nE a + nE b)) ((nW a + nW b + 3 * H) * ((ns a / 4096) ^ 2 + (ns b / 4096) ^ 2) + 2 * f)
    (3 * (adf (nh a) (nh b) * (xr a + xr b) + adf (nB a) (nB b) + 2 * H * (ns a / 4096 + ns b / 4096)) * ((ns a / 4096) ^ 2 + (ns b / 4096) ^ 2)) t0 t1 (by positivity) m0 m2
    (by push_cast; linear_combination (N * N / 4294967296 : ℝ) * g1) ((fdiv _ _).trans (by push_cast; /-> ⊢ 3 * (↑(ns a) + ↑(ns b)) * ↑N / 256 ≤ 65536 * (m * (↑N / 4096)) -/ linear_combination (16 * N : ℝ) * m1))
    (by have := ((Ub.of (2 * (ns a + ns b) * N)).dv 256).le; push_cast at this ⊢; /-> this : 2 * (↑(ns a) + ↑(ns b)) * ↑N / 256 ≤ ↑(2 * (ns a + ns b) * N / 256) + 1  ⊢ 65536 * (d * (↑N / 4096)) ≤ 65536 * (m * (↑N / 4096)) + (↑(2 * (ns a + ns b) * N / 256) + 1) -/ linear_combination this + (16 * N : ℝ) * m3)
    ((fdiv _ _).trans_eq (by push_cast [hO]; ring)) (pNB_ok a b N)
    (le_trans (by push_cast; linear_combination (N / 4096 ^ 3 : ℝ) * hyp2 hc N) ((((Ub.of _).N N).N N).add (((Ub.of _).N N).L (.of _))).le)
    (le_trans (by push_cast; linear_combination (2 * N ^ 2 / 4096 ^ 4 : ℝ) * hyp2 hf N) (((((Ub.of _).N N).add (uh.c 3)).L uS).add (((((Ub.of _).N N).N N).L (.of _)).c 2)).le)
    (le_of_eq_of_le (by simp only [xr]; push_cast; ring) (((((((Ub.of _).N N).L (.of _)).add (((Ub.of _).N N).N N)).add ((uh.L (.of _)).c 2)).L uS).c 3).le)
  have k1 : m / m ^ 4 = 1 / m ^ 3 := by field_simp
  have k2 : d ^ 2 / d ^ 3 = 1 / d := by field_simp
  linear_combination this + hP + 3 * ((ns a / 4096) ^ 2 + (ns b / 4096) ^ 2 : ℝ) * ((g3 + (H : ℝ) * m3) / m ^ 4 + (H : ℝ) * k1) - (nh a + nh b - 2 * OO : ℝ) * k2
def PP (a b : ℕ) (t : ℝ) : ℝ := (nu a - OO) + (nu b - OO) + ∑ m ∈ range 4, cos (m * t) * ∑ k ∈ range (fn m), vf a m k * vf b m k
lemma dot_eq (a b m) : ∑ k ∈ range (fn m), vf a m k * vf b m k = (dotp a b m - (fsum a m + fsum b m)) * (nF a * nF b) / 16384 := by
  simp only [dotp, fsum, vf]; push_cast; generalize fn m = n
  --> n : ℕ
  --> ⊢ ∑ k ∈ range n, ↑(nF a) * (↑(ff a (fo m + k)) - 32896) / 128 * (↑(nF b) * (↑(ff b (fo m + k)) - 32896) / 128) = (∑ x ∈ range n, ↑(ff a (fo m + x)) * ↑(ff b (fo m + x)) + 1082146816 * ↑n - (∑ x ∈ range n, 32896 * ↑(ff a (fo m + x)) + ∑ x ∈ range n, 32896 * ↑(ff b (fo m + x)))) * (↑(nF a) * ↑(nF b)) / 16384
  induction n with
  --> ⊢ ∑ k ∈ range 0, … = (∑ x ∈ range 0, … + 1082146816 * ↑0 - (∑ x ∈ range 0, 32896 * ↑(ff a (fo m + x)) + ∑ x ∈ range 0, 32896 * ↑(ff b (fo m + x)))) * (↑(nF a) * ↑(nF b)) / 16384
  | zero => simp
  --> ih : ∑ k ∈ range n, ↑(nF a) * (↑(ff a (fo m + k)) - 32896) / 128 * (↑(nF b) * (↑(ff b (fo m + k)) - 32896) / 128) = (∑ x ∈ range n, ↑(ff a (fo m + x)) * ↑(ff b (fo m + x)) + 1082146816 * ↑n - (∑ x ∈ range n, 32896 * ↑(ff a (fo m + x)) + ∑ x ∈ range n, 32896 * ↑(ff b (fo m + x)))) * (↑(nF a) * ↑(nF b)) / 16384
  --> ⊢ ∑ k ∈ range (n + 1), … = (∑ x ∈ range (n + 1), … + 1082146816 * ↑(n + 1) - (∑ x ∈ range (n + 1), 32896 * ↑(ff a (fo m + x)) + ∑ x ∈ range (n + 1), 32896 * ↑(ff b (fo m + x)))) * (↑(nF a) * ↑(nF b)) / 16384
  | succ n ih => simp only [Finset.sum_range_succ, ih]; push_cast; ring
lemma pair0_ok {a b} (h : pair0 a b = 0) (s0 : 0 < ns a) (θ θ') : PairOK (nd θ a) (nd θ' b) (PP a b (θ - θ')) := by
  obtain ⟨τ, e⟩ : ∃ τ, cos (θ - θ') = 1 - 2 * τ := ⟨(1 - cos (θ - θ')) / 2, by ring⟩
  have t0 : 0 ≤ τ := by linarith only [e, Real.cos_le_one (θ - θ')]
  have M {p0 p1 p2 p3 c0 c1 c2 c3} (h0 : Sg p0 c0) (h1 : Sg p1 c1) (h2 : Sg p2 c2) (h3 : Sg p3 c3) :
      c0 + (nu a - OO) + (nu b - OO) + c1 * τ + c2 * τ ^ 2 + c3 * τ ^ 3 ≤ Pc (p0 + nu a + nu b - 2 * OO) p1 p2 p3 τ := by
    have := csub (p0 + nu a + nu b) (2 * OO)
    --> this : ↑(p0 + nu a + nu b) - ↑(2 * OO) ≤ ↑(p0 + nu a + nu b - 2 * OO)
    unfold Sg at *; rw [Pc]; push_cast at this; /-> h0 : c0 + ↑OO ≤ ↑p0;  h1 : c1 + ↑OO ≤ ↑p1;  h2 : c2 + ↑OO ≤ ↑p2;  h3 : c3 + ↑OO ≤ ↑p3;  this : ↑p0 + ↑(nu a) + ↑(nu b) - 2 * ↑OO ≤ ↑(p0 + nu a + nu b - 2 * OO)  ⊢ … ≤ ↑(p0 + nu a + nu b - 2 * OO) - ↑OO + (↑p1 - ↑OO + (↑p2 - ↑OO + (↑p3 - ↑OO) * τ) * τ) * τ -/ linear_combination this + h0 + τ * h1 + τ ^ 2 * h2 + τ ^ 3 * h3
  simp only [pair0, pair1, pair2] at h
  refine pair3_ok h s0 e t0 (le_of_eq_of_le ?_ (M (.b (.sub _ _) _) (.b (.sub _ _) _) (.b (.sub _ _) _) (.b (.sub _ _) _)))
  simp only [PP, dot_eq, Finset.sum_range_succ, Finset.sum_range_zero]; push_cast
  rw [zero_mul, one_mul, Real.cos_zero, Real.cos_two_mul, Real.cos_three_mul, e]; ring
lemma fd4_eq (x y : ℕ) : fd4 x y = funp x 0 * funp y 0 + funp x 1 * funp y 1 + funp x 2 * funp y 2 + funp x 3 * funp y 3 := by
  simp only [fd4, funp, ↓reduceIte, Nat.reduceEqDiff, one_ne_zero]
lemma dotp_fast {m p n : ℕ} (h1 : fo m = 4 * p) (h2 : fn m = 4 * n) (a b : ℕ) :
    dotp a b m = ∑ k ∈ Finset.range n, fd4 (fpk (68 * a + (p + k))) (fpk (68 * b + (p + k))) + 1082146816 * (4 * n) := by
  have e (c k j : ℕ) (hj : j < 4) : ff c (4 * p + (4 * k + j)) = funp (fpk (68 * c + (p + k))) j := by
    rw [ff, show (4 * p + (4 * k + j)) / 4 = p + k by omega, show (4 * p + (4 * k + j)) % 4 = j by omega]
  have (n : ℕ) : ∑ k ∈ Finset.range (4 * n), ff a (4 * p + k) * ff b (4 * p + k) = ∑ k ∈ Finset.range n, fd4 (fpk (68 * a + (p + k))) (fpk (68 * b + (p + k))) := by
    induction n with
    --> h2 : fn m = 4 * n  ⊢ ∑ k ∈ range (4 * 0), ff a (4 * p + k) * ff b (4 * p + k) = ∑ k ∈ range 0, …
    | zero => simp only [Nat.mul_zero, Finset.sum_range_zero]
    | succ n ih =>
      --> ih : ∑ k ∈ range (4 * n), ff a (4 * p + k) * ff b (4 * p + k) = ∑ k ∈ range n, fd4 (fpk (68 * a + (p + k))) (fpk (68 * b + (p + k)))
      --> ⊢ ∑ k ∈ range (4 * (n + 1)), ff a (4 * p + k) * ff b (4 * p + k) = ∑ k ∈ range (n + 1), …
      rw [Nat.mul_succ, Finset.sum_range_add, ih, Finset.sum_range_succ _ n, fd4_eq (fpk (68 * a + (p + n)))]
      simp only [Finset.sum_range_succ, Finset.sum_range_zero, Nat.zero_add, e _ _ 0 (by norm_num), e _ _ 1 (by norm_num), e _ _ 2 (by norm_num), e _ _ 3 (by norm_num)]
  simp only [dotp, h1, h2, this]
lemma pNB_v (a b N : ℕ) : pNB a b N = pNBv (nr a) (nz a) (nh a) (nB a) (nr b) (nz b) (nh b) (nB b) N := rfl
lemma pair3_v (a b N p0 p1 p2 p3 : ℕ) : pair3 a b N p0 p1 p2 p3 = pair3v (nr a) (nz a) (ns a) (nW a) (nh a) (nB a) (nRW a) (nRB a) (nE a) (nk a) (nr b) (nz b) (ns b) (nW b) (nh b) (nB b) (nRW b) (nRB b) (nE b) (nk b) N p0 p1 p2 p3 := by unfold pair3 pair3v; rw [pNB_v]
lemma pair2_v (a b p0 p1 p2 p3 : ℕ) : pair2 a b p0 p1 p2 p3 = pair2v (nr a) (nz a) (ns a) (nW a) (nh a) (nB a) (nRW a) (nRB a) (nE a) (nk a) (nr b) (nz b) (ns b) (nW b) (nh b) (nB b) (nRW b) (nRB b) (nE b) (nk b) p0 p1 p2 p3 := by rw [pair2, pair2v, pair3_v]
lemma pair1_v (a b x0 x1 x2 x3 y0 y1 y2 y3 : ℕ) : pair1 a b x0 x1 x2 x3 y0 y1 y2 y3 = pair1v (nr a) (nz a) (ns a) (nW a) (nh a) (nB a) (nRW a) (nRB a) (nE a) (nk a) (nu a) (nF a) (nr b) (nz b) (ns b) (nW b) (nh b) (nB b) (nRW b) (nRB b) (nE b) (nk b) (nu b) (nF b) x0 x1 x2 x3 y0 y1 y2 y3 := by simp only [pair1, pair1v, pair2_v]
set_option maxRecDepth 10000 in
lemma prow_ok (h : fo 0 = 4 * 0 ∧ fn 0 = 4 * 27 ∧ fo 1 = 4 * 27 ∧ fn 1 = 4 * 20 ∧ fo 2 = 4 * 47 ∧ fn 2 = 4 * 14 ∧ fo 3 = 4 * 61 ∧ fn 3 = 4 * 7 ∧
    ∀ A < nKb, ∀ j < 8, prow (32 * A + 4 * j) (32 * A + 32) = 0) : ∀ A < nKb, ∀ b < 32 * A + 32, ∀ j < 32, pair0 (32 * A + j) b = 0 := by
  obtain ⟨a0, b0, a1, b1, a2, b2, a3, b3, h⟩ := h
  --> a0 : fo 0 = 4 * 0;  b0 : fn 0 = 4 * 27;  a1 : fo 1 = 4 * 27;  b1 : fn 1 = 4 * 20;  a2 : fo 2 = 4 * 47
  --> b2 : fn 2 = 4 * 14;  a3 : fo 3 = 4 * 61;  b3 : fn 3 = 4 * 7
  --> h : ∀ A < nKb, ∀ j < 8, prow (32 * A + 4 * j) (32 * A + 32) = 0
  have e (a n : ℕ) : prow a n = ∑ b ∈ Finset.range n, (pair0 (a + 0) b + pair0 (a + 1) b + pair0 (a + 2) b + pair0 (a + 3) b) := by
    simp only [prow, pair0, pair1_v, dotp_fast a0 b0, dotp_fast a1 b1, dotp_fast a2 b2, dotp_fast a3 b3, Finset.sum_range_succ, Finset.sum_range_zero, Nat.reduceAdd]
  intro A hA b hb j hj
  --> A : ℕ;  hA : A < nKb;  b : ℕ;  hb : b < 32 * A + 32;  j : ℕ;  hj : j < 32
  have k := Finset.sum_eq_zero_iff.1 ((e _ _).symm.trans (h A hA (j / 4) (by omega))) b (Finset.mem_range.2 hb)
  --> k : pair0 (32 * A + 4 * (j / 4) + 0) b + pair0 (32 * A + 4 * (j / 4) + 1) b + pair0 (32 * A + 4 * (j / 4) + 2) b + pair0 (32 * A + 4 * (j / 4) + 3) b = 0
  obtain ⟨k, k3⟩ := Nat.add_eq_zero_iff.1 k
  --> k : pair0 (32 * A + 4 * (j / 4) + 0) b + pair0 (32 * A + 4 * (j / 4) + 1) b + pair0 (32 * A + 4 * (j / 4) + 2) b = 0
  --> k3 : pair0 (32 * A + 4 * (j / 4) + 3) b = 0
  obtain ⟨k, k2⟩ := Nat.add_eq_zero_iff.1 k
  --> k : pair0 (32 * A + 4 * (j / 4) + 0) b + pair0 (32 * A + 4 * (j / 4) + 1) b = 0
  --> k2 : pair0 (32 * A + 4 * (j / 4) + 2) b = 0
  obtain ⟨k0, k1⟩ := Nat.add_eq_zero_iff.1 k
  --> k0 : pair0 (32 * A + 4 * (j / 4) + 0) b = 0;  k1 : pair0 (32 * A + 4 * (j / 4) + 1) b = 0
  rw [← Nat.div_add_mod j 4, ← Nat.add_assoc]
  --> ⊢ pair0 (32 * A + 4 * (j / 4) + j % 4) b = 0
  have (j : ℕ) : j % 4 = 0 ∨ j % 4 = 1 ∨ j % 4 = 2 ∨ j % 4 = 3 := by omega
  rcases this j with c | c | c | c <;> rw [c]
  --> c : j % 4 = 0  ⊢ pair0 (32 * A + 4 * (j / 4) + 0) b = 0
  exacts [k0, k1, k2, k3]
lemma PairOK.symm {a b P} (h : PairOK a b P) : PairOK b a P := by
  rw [PairOK, ← neg_sub a.X, ← neg_sub a.B, inner_neg_neg, norm_neg, norm_neg, add_comm b.σ, add_comm b.k, add_comm b.W, add_comm b.e, add_comm (b.σ ^ 2), add_comm (b.RW ^ 2), add_comm (b.RB ^ 2)]
  exact h
lemma tree_ok (T : (tk 0 : ℝ) = 1638400) {r z : ℝ} (h : r ^ 2 + (z - 1638400) ^ 2 ≤ 1638400 ^ 2) {n t x0 x1 y0 y1} (c : tree n t x0 x1 y0 y1 = 0)
    (a0 : x0 ≤ r) (a1 : r ≤ x1) (b0 : y0 ≤ z) (b1 : z ≤ y1) : ∃ c < nC, nr (cnn 0 c) ≤ r ∧ r ≤ nr (cnn 3 c) ∧ nz (cnn 0 c) ≤ z ∧ z ≤ nz (cnn 3 c) := by
  induction n using Nat.strong_induction_on generalizing t x0 x1 y0 y1 with | _ n ih
  --> ih : ∀ m < n, ∀ {t x0 x1 y0 y1 : ℕ}, tree m t x0 x1 y0 y1 = 0 → ↑x0 ≤ r → r ≤ ↑x1 → ↑y0 ≤ z → z ≤ ↑y1 → ∃ c < nC, ↑(nr (cnn 0 c)) ≤ r ∧ r ≤ ↑(nr (cnn 3 c)) ∧ ↑(nz (cnn 0 c)) ≤ z ∧ z ≤ ↑(nz (cnn 3 c))
  rw [tree] at c; split_ifs at c with n0 k1 k2 k3 k4
  --> n0 : ¬n = 0;  k1 : t < nC
  --> k2 : nr (cnn 0 t) = x0 ∧ nr (cnn 3 t) = x1 ∧ nz (cnn 0 t) = y0 ∧ nz (cnn 3 t) = y1;  c : 0 = 0
  · obtain ⟨rfl, rfl, rfl, rfl⟩ := k2; /-> a0 : ↑(nr (cnn 0 t)) ≤ r;  a1 : r ≤ ↑(nr (cnn 3 t));  b0 : ↑(nz (cnn 0 t)) ≤ z;  b1 : z ≤ ↑(nz (cnn 3 t)) -/ exact ⟨t, k1, a0, a1, b0, b1⟩
  --> n0 : ¬n = 0;  k1 : ¬t < nC;  k3 : tk t = 0
  --> k4 : 2684354560000 < x0 * x0 + max (y0 - tk 0) (tk 0 - y1) * max (y0 - tk 0) (tk 0 - y1);  c : 0 = 0
  · have S {x y : ℕ} (h : (x : ℝ) - y ≤ |z - 1638400|) : (x - y : ℕ) ≤ |z - 1638400| := by
      rcases le_total x y with k | k
      --> k : x ≤ y
      exacts [by simp [Nat.sub_eq_zero_of_le k], by rwa [Nat.cast_sub k]]
    have : (max (y0 - tk 0) (tk 0 - y1) : ℕ) ≤ |z - 1638400| := by
      rw [Nat.cast_max]; /-> ⊢ max ↑(y0 - tk 0) ↑(tk 0 - y1) ≤ |z - 1638400| -/ exact max_le (S (by linarith only [T, b0, le_abs_self (z - 1638400)])) (S (by linarith only [T, b1, neg_le_abs (z - 1638400)]))
    have k := (Nat.cast_lt (α := ℝ)).2 k4
    --> k : ↑2684354560000 < ↑(x0 * x0 + max (y0 - tk 0) (tk 0 - y1) * max (y0 - tk 0) (tk 0 - y1))
    rw [Nat.cast_add, Nat.cast_mul, Nat.cast_mul, Nat.cast_ofNat] at k
    --> k : 2684354560000 < ↑x0 * ↑x0 + ↑(max (y0 - tk 0) (tk 0 - y1)) * ↑(max (y0 - tk 0) (tk 0 - y1))
    linarith only [k, h, mul_self_le_mul_self (Nat.cast_nonneg _) this, mul_self_le_mul_self (Nat.cast_nonneg _) a0, abs_mul_abs_self (z - 1638400)]
  --> n0 : ¬n = 0;  k1 : ¬t < nC;  k3 : ¬tk t = 0;  h✝ : tk t = 1
  --> c : tree (n - 1) (tl t) x0 ((x0 + x1) / 2) y0 y1 + tree (n - 1) (tr t) ((x0 + x1) / 2) x1 y0 y1 = 0
  all_goals obtain ⟨c1, c2⟩ := Nat.add_eq_zero_iff.1 c; have l := Nat.sub_one_lt n0
  --> c1 : tree (n - 1) (tl t) x0 ((x0 + x1) / 2) y0 y1 = 0
  --> c2 : tree (n - 1) (tr t) ((x0 + x1) / 2) x1 y0 y1 = 0;  l : n - 1 < n
  · exact (le_total r _).elim (fun k => ih _ l c1 a0 k b0 b1) fun k => ih _ l c2 k a1 b0 b1
  --> h✝ : ¬tk t = 1
  --> c : tree (n - 1) (tl t) x0 x1 y0 ((y0 + y1) / 2) + tree (n - 1) (tr t) x0 x1 ((y0 + y1) / 2) y1 = 0
  --> c1 : tree (n - 1) (tl t) x0 x1 y0 ((y0 + y1) / 2) = 0
  --> c2 : tree (n - 1) (tr t) x0 x1 ((y0 + y1) / 2) y1 = 0;  l : n - 1 < n
  · exact (le_total z _).elim (fun k => ih _ l c1 a0 a1 b0 k) fun k => ih _ l c2 a0 a1 k b1
def tlo (a : ℕ → ℝ) (k : ℕ) : ℝ := tlow k (a 0) (a 1) (a 2) (a 3) (a 4) (a 5) (a 6)
def thi (a : ℕ → ℝ) (k : ℕ) : ℝ := thig k (a 0) (a 1) (a 2) (a 3) (a 4) (a 5) (a 6)
def Cx.bl (X : Cx) : Prob (Fin 4) := ⟨![(1 - X.x) * (1 - X.y) / 4, (1 + X.x) * (1 - X.y) / 4, (1 - X.x) * (1 + X.y) / 4, (1 + X.x) * (1 + X.y) / 4], fun i => by
  --> ⊢ 0 ≤ ![(1 - X.x) * (1 - X.y) / 4, (1 + X.x) * (1 - X.y) / 4, (1 - X.x) * (1 + X.y) / 4, (1 + X.x) * (1 + X.y) / 4] i
  obtain ⟨_, _⟩ := abs_le.1 X.hx; obtain ⟨_, _⟩ := abs_le.1 X.hy
  --> left✝¹ : -1 ≤ X.x;  right✝¹ : X.x ≤ 1;  left✝ : -1 ≤ X.y;  right✝ : X.y ≤ 1
  fin_cases i <;> exact div_nonneg (mul_nonneg (by linarith) (by linarith)) (by norm_num), by simp [Fin.sum_univ_four]; /-> ⊢ (1 - X.x) * (1 - X.y) / 4 + (1 + X.x) * (1 - X.y) / 4 + (1 - X.x) * (1 + X.y) / 4 + (1 + X.x) * (1 + X.y) / 4 = 1 -/ ring⟩
lemma Ew.bl {X a v} (h : Ew X 0 a v) : (X.bl.ev fun k => tlo a k) ≤ 67108864 * v ∧ 67108864 * v ≤ X.bl.ev fun k => thi a k := by
  obtain ⟨e, he, rfl⟩ := h.e0
  --> e : ℝ;  he : |e| ≤ a 6;  h : Ew X 0 a (a 0 + tL X a + tQ X a + e)
  --> ⊢ (X.bl.ev fun k => tlo a ↑k) ≤ 67108864 * (a 0 + tL X a + tQ X a + e) ∧ 67108864 * (a 0 + tL X a + tQ X a + e) ≤ X.bl.ev fun k => thi a ↑k
  have S {x : ℝ} (h : |x| ≤ 1) (a) : min a 0 ≤ a * x ^ 2 ∧ a * x ^ 2 ≤ max a 0 := by
    have := (sq_le_one_iff_abs_le_one x).2 h; have := sq_nonneg x
    --> this✝ : x ^ 2 ≤ 1;  this : 0 ≤ x ^ 2
    rcases le_total a 0 with k | k <;> simp only [k, inf_of_le_left, inf_of_le_right, sup_of_le_left, sup_of_le_right] <;> constructor <;> nlinarith
  obtain ⟨_, _⟩ := S X.hx (a 3); obtain ⟨_, _⟩ := S X.hy (a 5); obtain ⟨_, _⟩ := abs_le.1 he
  --> left✝² : min (a 3) 0 ≤ a 3 * X.x ^ 2;  right✝² : a 3 * X.x ^ 2 ≤ max (a 3) 0
  --> left✝¹ : min (a 5) 0 ≤ a 5 * X.y ^ 2;  right✝¹ : a 5 * X.y ^ 2 ≤ max (a 5) 0;  left✝ : -a 6 ≤ e
  --> right✝ : e ≤ a 6
  simp [Prob.ev, Cx.bl, Fin.sum_univ_four, tlo, thi, tlow, thig, tcor, tL, tQ]; constructor <;> linarith
lemma Ew.bl2 {X a v} (h : Ew X 0 a v) (f : Fin 4 → ℝ) : |X.bl.ev f - 67108864 * v| ≤ X.bl.ev fun k => max (f k - tlo a k) (thi a k - f k) :=
  abs_sub_le_iff.2 ⟨le_trans (by rw [Prob.ev_sub]; linarith only [h.bl.1]) (X.bl.mono fun _ => le_max_left _ _),
    le_trans (by rw [Prob.ev_sub]; linarith only [h.bl.2]) (X.bl.mono fun _ => le_max_right _ _)⟩
def PCell (c : ℕ) (X : Cx) (r z : ℝ) : Prop := ∃ aw ak ar az ag, Ew X 0 aw (Fd 0 (r ^ 2) z) ∧ Ew X 0 ak (kap r z √(r ^ 2 + z ^ 2)) ∧ Ew X 0 ar (Fd 1 (r ^ 2) z * r) ∧
  Ew X 0 az (fbz (r ^ 2) z) ∧ Ew X 0 ag (Fd 4 (r ^ 2) z) ∧ ∀ k < 4, nW (cnn k c) ≤ tlo aw k ∧ nk (cnn k c) ≤ tlo ak k ∧
    max (vBr (cnn k c) - tlo ar k) (thi ar k - vBr (cnn k c)) + max (vBz (cnn k c) - tlo az k) (thi az k - vBz (cnn k c)) ≤ nE (cnn k c) ∧ thi ag k ≤ vg (cnn k c)
def dev (f : ℕ → ℝ) (c k : ℕ) : ℝ := (f (cnn k c) - (∑ j ∈ range 4, f (cnn j c)) / 4) ^ 2
structure NF : Prop where
  t : (tk 0 : ℝ) = 1638400 ∧ tree (tl 0) (tr 0) 0 (tk 1) 0 (2 * tk 0) = 0 ∧ tk 0 ≤ tk 1
  c : ∀ c < nC, ∀ k < 4, cnn k c < 32 * nKb ∧ nr (cnn k c) = nr (cnn (3 * (k % 2)) c) ∧ nz (cnn k c) = nz (cnn (3 * (k / 2)) c) ∧ ns (cnn k c) = ns (cnn 0 c) ∧ 0 < ns (cnn 0 c) ∧
    dev xr c k + dev xz c k ≤ (ns (cnn 0 c) / 4096) ^ 2 ∧ ∀ l < 4, dev (fun a => nW a) c k ≤ nRW (cnn l c) ^ 2 ∧ dev vBr c k + dev vBz c k ≤ nRB (cnn l c) ^ 2
  p : ∀ A < nKb, ∀ b < 32 * A + 32, ∀ j < 32, pair0 (32 * A + j) b = 0
  m : ∀ c < nC, ∀ X, PCell c X (aff (xr (cnn 0 c)) (xr (cnn 3 c)) X.x) (aff (xz (cnn 0 c)) (xz (cnn 3 c)) X.y)
lemma NF.pair (F : NF) {a b} (ha : a < 32 * nKb ∧ 0 < ns a) (hb : b < 32 * nKb ∧ 0 < ns b) (θ θ') : PairOK (nd θ a) (nd θ' b) (PP a b (θ - θ')) := by
  wlog h : b ≤ a generalizing a b θ θ'
  --> this : ∀ {a b : ℕ}, a < 32 * nKb ∧ 0 < ns a → b < 32 * nKb ∧ 0 < ns b → ∀ (θ θ' : ℝ), b ≤ a → PairOK (nd θ a) (nd θ' b) (PP a b (θ - θ'))
  --> h : ¬b ≤ a
  · convert (this hb ha θ' θ (by omega)).symm using 1
    --> ⊢ PP a b (θ - θ') = PP b a (θ' - θ)
    simp only [PP, ← neg_sub θ θ', mul_neg, Real.cos_neg, mul_comm (vf a _ _)]; /-> ⊢ ↑(nu a) - ↑OO + (↑(nu b) - ↑OO) + ∑ x ∈ range 4, cos (↑x * (θ - θ')) * ∑ x_1 ∈ range (fn x), vf b x x_1 * vf a x x_1 = ↑(nu b) - ↑OO + (↑(nu a) - ↑OO) + ∑ x ∈ range 4, cos (↑x * (θ - θ')) * ∑ k ∈ range (fn x), vf b x k * vf a x k -/ ring
  --> h : b ≤ a
  exact pair0_ok (Nat.div_add_mod a 32 ▸ F.p (a / 32) (by omega) b (by omega) (a % 32) (by omega)) ha.2 _ _
lemma Prob.ev_cyl (p : Prob (Fin 4)) (θ) (f g : Fin 4 → ℝ) : (p.ev fun k => cyl θ (f k) (g k)) = cyl θ (p.ev f) (p.ev g) := by
  simp only [Prob.ev, Fin.sum_univ_four, cyl, v3_eq, smul_eq_mul]; module
lemma NF.at (F : NF) {x : Space} (h : ‖x‖ ≤ 400) : ∃ (θ σ : ℝ) (p : Prob (Fin 4)) (a : Fin 4 → ℕ), (∀ k, a k < 32 * nKb ∧ 0 < ns (a k)) ∧
    Rnd p (fun k => nd θ (a k)) x ((67108864 : ℝ) • bF x) σ (67108864 * wF x) (67108864 * kF x) ∧ 67108864 * gF x ≤ p.ev fun k => vg (a k) := by
  obtain ⟨θ, r, z, r0, rfl⟩ := cyl_surj x
  --> θ r z : ℝ;  r0 : 0 ≤ r;  h : ‖cyl θ r z‖ ≤ 400
  --> ⊢ ∃ θ_1 σ p a, … ∧ Rnd p (fun k => nd θ_1 (a k)) (cyl θ r z) (67108864 • bF (cyl θ r z)) σ (67108864 * wF (cyl θ r z)) (67108864 * kF (cyl θ r z)) ∧ 67108864 * gF (cyl θ r z) ≤ p.ev fun k => vg (a k)
  replace h := pow_le_pow_left₀ (norm_nonneg _) h 2
  --> h : ‖cyl θ r z‖ ^ 2 ≤ 400 ^ 2
  rw [cyl_n] at h
  --> h : r ^ 2 + z ^ 2 ≤ 400 ^ 2
  obtain ⟨T, T1, T2⟩ := F.t
  --> T : ↑(tk 0) = 1638400;  T1 : tree (tl 0) (tr 0) 0 (tk 1) 0 (2 * tk 0) = 0;  T2 : tk 0 ≤ tk 1
  obtain ⟨z0, z1⟩ := abs_le_of_sq_le_sq' (a := z) (b := 400) (by linarith only [h, sq_nonneg r]) (by norm_num)
  --> z0 : -400 ≤ z;  z1 : z ≤ 400
  obtain ⟨-, r1⟩ := abs_le_of_sq_le_sq' (a := r) (b := 400) (by linarith only [h, sq_nonneg z]) (by norm_num)
  --> r1 : r ≤ 400
  obtain ⟨c, hc, a0, a1, b0, b1⟩ := tree_ok T (r := 4096 * r) (z := 4096 * z + 1638400) (by linarith only [h]) T1 (by simpa)
    (le_trans (by linarith only [T, r1]) (Nat.cast_le.2 T2)) (by push_cast; linarith only [z0]) (by push_cast; /-> ⊢ 4096 * z + 1638400 ≤ 2 * ↑(tk 0) -/ linarith only [z1, T])
  --> c : ℕ;  hc : c < nC;  a0 : ↑(nr (cnn 0 c)) ≤ 4096 * r;  a1 : 4096 * r ≤ ↑(nr (cnn 3 c))
  --> b0 : ↑(nz (cnn 0 c)) ≤ 4096 * z + 1638400;  b1 : 4096 * z + 1638400 ≤ ↑(nz (cnn 3 c))
  obtain ⟨x, hx, ex⟩ := aff_ex (a := xr (cnn 0 c)) (b := xr (cnn 3 c)) (t := r) (by rw [xr]; linarith only [a0]) (by rw [xr]; /-> ⊢ r ≤ ↑(nr (cnn 3 c)) / 4096 -/ linarith only [a1])
  --> x : ℝ;  hx : |x| ≤ 1;  ex : aff (xr (cnn 0 c)) (xr (cnn 3 c)) x = r
  obtain ⟨y, hy, ey⟩ := aff_ex (a := xz (cnn 0 c)) (b := xz (cnn 3 c)) (t := z) (by rw [xz]; linarith only [b0]) (by rw [xz]; /-> ⊢ z ≤ ↑(nz (cnn 3 c)) / 4096 - 400 -/ linarith only [b1])
  --> y : ℝ;  hy : |y| ≤ 1;  ey : aff (xz (cnn 0 c)) (xz (cnn 3 c)) y = z
  obtain ⟨X, rfl, rfl⟩ : ∃ X : Cx, X.x = x ∧ X.y = y := ⟨⟨x, y, 1, hx, hy, one_pos⟩, rfl, rfl⟩
  obtain ⟨aw, ak, ar, az, ag, hw, hk, hr, hz, hg, m⟩ : PCell c X r z := ex ▸ ey ▸ F.m c hc X
  choose c1 c2 c3 c4 c5 c6 c7 using fun k : Fin 4 => F.c c hc k k.2
  --> c1 : ∀ (k : Fin 4), cnn (↑k) c < 32 * nKb
  --> c2 : ∀ (k : Fin 4), nr (cnn (↑k) c) = nr (cnn (3 * (↑k % 2)) c)
  --> c3 : ∀ (k : Fin 4), nz (cnn (↑k) c) = nz (cnn (3 * (↑k / 2)) c)
  --> c4 : ∀ (k : Fin 4), ns (cnn (↑k) c) = ns (cnn 0 c);  c5 : ∀ (k : Fin 4), 0 < ns (cnn 0 c)
  --> c6 : ∀ (k : Fin 4), dev xr c ↑k + dev xz c ↑k ≤ (↑(ns (cnn 0 c)) / 4096) ^ 2
  --> c7 : ∀ (k : Fin 4), ∀ l < 4, dev (fun a => ↑(nW a)) c ↑k ≤ ↑(nRW (cnn l c)) ^ 2 ∧ dev vBr c ↑k + dev vBz c ↑k ≤ ↑(nRB (cnn l c)) ^ 2
  choose m1 m2 m3 m4 using fun k : Fin 4 => m k k.2
  --> m1 : ∀ (k : Fin 4), ↑(nW (cnn (↑k) c)) ≤ tlo aw ↑k
  --> m2 : ∀ (k : Fin 4), ↑(nk (cnn (↑k) c)) ≤ tlo ak ↑k
  --> m3 : ∀ (k : Fin 4), max (vBr (cnn (↑k) c) - tlo ar ↑k) (thi ar ↑k - vBr (cnn (↑k) c)) + max (vBz (cnn (↑k) c) - tlo az ↑k) (thi az ↑k - vBz (cnn (↑k) c)) ≤ ↑(nE (cnn (↑k) c))
  --> m4 : ∀ (k : Fin 4), thi ag ↑k ≤ vg (cnn (↑k) c)
  rw [wF_cyl, gF_cyl, kF_cyl, ← Real.sqrt_sq (norm_nonneg _), cyl_n]
  --> ⊢ ∃ θ_1 σ p a, … ∧ Rnd p (fun k => nd θ_1 (a k)) (cyl θ r z) (67108864 • bF (cyl θ r z)) σ (67108864 * Fd 0 (r ^ 2) z) (67108864 * kap r z √(r ^ 2 + z ^ 2)) ∧ 67108864 * Fd 4 (r ^ 2) z ≤ p.ev fun k => vg (a k)
  refine ⟨θ, ns (cnn 0 c) / 4096, X.bl, fun k => cnn k c, fun k => ⟨c1 k, c4 k ▸ c5 k⟩, ⟨by have := c5 0; positivity, fun k => by simp only [nd, c4], ?_,
    ⟨cyl θ _ _, fun k => by rw [nd, cyl_sub, cyl_n]; exact c6 k⟩, fun _ => Nat.cast_nonneg _, (X.bl.mono m1).trans hw.bl.1, (X.bl.mono m2).trans hk.bl.1, ?_,
    fun l => X.bl.var_le _ _ fun k => by rw [Real.norm_eq_abs, sq_abs]; /-> l k : Fin 4  ⊢ ((nd θ ((fun k => cnn (↑k) c) k)).W - ?m.748 l) ^ 2 ≤ (nd θ ((fun k => cnn (↑k) c) l)).RW ^ 2 -/ exact (c7 k l l.2).1,
    fun l => X.bl.var_le _ (cyl θ _ _) fun k => by rw [nd, cyl_sub, cyl_n]; exact (c7 k l l.2).2⟩, hg.bl.2.trans (X.bl.mono m4)⟩
  --> ⊢ (X.bl.ev fun i => (nd θ ((fun k => cnn (↑k) c) i)).X) = cyl θ r z
  · have c2 (k : Fin 4) : xr (cnn k c) = xr (cnn (3 * (k % 2)) c) := by rw [xr, c2, xr]
    have c3 (k : Fin 4) : xz (cnn k c) = xz (cnn (3 * (k / 2)) c) := by rw [xz, c3, xz]
    simp only [nd, Prob.ev_cyl, c2, c3]; subst ex ey; congr 1 <;> simp [Prob.ev, Cx.bl, Fin.sum_univ_four, aff] <;> ring
  --> ⊢ ‖(X.bl.ev fun i => (nd θ ((fun k => cnn (↑k) c) i)).B) - 67108864 • bF (cyl θ r z)‖ ≤ X.bl.ev fun i => (nd θ ((fun k => cnn (↑k) c) i)).e
  · simp only [nd, Prob.ev_cyl]
    --> ⊢ ‖cyl θ (X.bl.ev fun k => vBr (cnn (↑k) c)) (X.bl.ev fun k => vBz (cnn (↑k) c)) - 67108864 • bF (cyl θ r z)‖ ≤ X.bl.ev fun i => ↑(nE (cnn (↑i) c))
    rw [show (67108864 : ℝ) • bF (cyl θ r z) = cyl θ (67108864 * (Fd 1 (r ^ 2) z * r)) (67108864 * fbz (r ^ 2) z) by rw [bF_cyl]; simp only [cyl, v3_eq]; module, cyl_sub]
    --> ⊢ ‖cyl θ ((X.bl.ev fun k => vBr (cnn (↑k) c)) - 67108864 * (Fd 1 (r ^ 2) z * r)) ((X.bl.ev fun k => vBz (cnn (↑k) c)) - 67108864 * fbz (r ^ 2) z)‖ ≤ X.bl.ev fun i => ↑(nE (cnn (↑i) c))
    exact (cyl_le ..).trans (((add_le_add (hr.bl2 _) (hz.bl2 _)).trans_eq (Prob.ev_add ..).symm).trans (X.bl.mono m3))
lemma Prob.ev_sum {ι} [Fintype ι] (p : Prob ι) (s : Finset ℕ) (f : ι → ℕ → ℝ) : (p.ev fun i => ∑ k ∈ s, f i k) = ∑ k ∈ s, p.ev fun i => f i k := by
  simp only [Prob.ev, Finset.smul_sum]; /-> ⊢ ∑ x, ∑ x_1 ∈ s, p.p x • f x x_1 = ∑ x ∈ s, ∑ i, p.p i • f i x -/ exact Finset.sum_comm
lemma Prob.ev_mul' {ι} [Fintype ι] (p : Prob ι) (c : ℝ) (f : ι → ℝ) : (p.ev fun i => f i * c) = p.ev f * c := by simp only [mul_comm _ c, Prob.ev_mul]
theorem NF.ineq (F : NF) (A : GA) (x : Cf 10) (hx : ∀ i j, i ≠ j → x i ≠ x j) : ∑ i, gF (x i) ≤ (∑ i, ∑ j, Kf wF bF (x i) (x j)) / 2 := by
  by_cases! h : ∃ l, 400 < ‖x l‖
  --> h : ∃ l, 400 < ‖x l‖
  · exact h.elim (A.far x hx)
  --> h : ∀ (l : Fin 10), ‖x l‖ ≤ 400
  choose θ σ p a ha R G using fun i => F.at (h i)
  --> θ σ : Fin 10 → ℝ;  p : Fin 10 → Prob (Fin 4);  a : Fin 10 → Fin 4 → ℕ
  --> ha : ∀ (i : Fin 10) (k : Fin 4), a i k < 32 * nKb ∧ 0 < ns (a i k)
  --> R : ∀ (i : Fin 10), Rnd (p i) (fun k => nd (θ i) (a i k)) (x i) (67108864 • bF (x i)) (σ i) (67108864 * wF (x i)) (67108864 * kF (x i))
  --> G : ∀ (i : Fin 10), 67108864 * gF (x i) ≤ (p i).ev fun k => vg (a i k)
  obtain ⟨f, ef⟩ : ∃ f : Fin 10 → ℕ → ℕ → ℝ, ∀ i m k, ((p i).ev fun c => vf (a i c) m k) = f i m k := ⟨_, fun _ _ _ => rfl⟩
  have S := sum_pair (K := fun i j => 67108864 * Kf wF bF (x i) (x j)) (k := fun i j => ∑ m ∈ range 4, cos (m * (θ i - θ j)) * ∑ k ∈ range (fn m), f i m k * f j m k)
    (fun i => (p i).ev fun c => nu (a i c) - OO) (by
    --> ⊢ 0 ≤ ∑ i, ∑ j, ∑ m ∈ range 4, cos (↑m * (θ i - θ j)) * ∑ k ∈ range (fn m), f i m k * f j m k
    simp only [Finset.sum_comm (t := range 4)]; refine Finset.sum_nonneg fun m _ => ?_
    --> m : ℕ;  x✝ : m ∈ range 4
    --> ⊢ 0 ≤ ∑ x, ∑ x_1, cos (↑m * (θ x - θ x_1)) * ∑ k ∈ range (fn m), f x m k * f x_1 m k
    refine (add_nonneg (gram_nn (range (fn m)) (fun _ => 1) (fun i k => cos (m * θ i) * f i m k) fun _ => zero_le_one)
      (gram_nn (range (fn m)) (fun _ => 1) (fun i k => sin (m * θ i) * f i m k) fun _ => zero_le_one)).trans_eq ?_
    --> ⊢ ∑ i, ∑ j, ∑ a ∈ range (fn m), 1 * (cos (↑m * θ i) * f i m a * (cos (↑m * θ j) * f j m a)) + ∑ i, ∑ j, ∑ a ∈ range (fn m), 1 * (sin (↑m * θ i) * f i m a * (sin (↑m * θ j) * f j m a)) = …
    simp only [← Finset.sum_add_distrib, Finset.mul_sum, mul_sub, Real.cos_sub]; congr! 3; ring) (fun i j ne => by
    --> i j : Fin 10;  ne : i ≠ j
    --> ⊢ (((p i).ev fun c => ↑(nu (a i c)) - ↑OO) + (p j).ev fun c => ↑(nu (a j c)) - ↑OO) + ∑ m ∈ range 4, cos (↑m * (θ i - θ j)) * ∑ k ∈ range (fn m), f i m k * f j m k ≤ 67108864 * Kf wF bF (x i) (x j)
    have e : 67108864 * Kf wF bF (x i) (x j) = (67108864 * wF (x i) + 67108864 * wF (x j)) / ‖x i - x j‖ + ⟪x i - x j, (67108864 : ℝ) • bF (x i) - (67108864 : ℝ) • bF (x j)⟫ / ‖x i - x j‖ ^ 3 := by
      rw [Kf, ← smul_sub, real_inner_smul_right]; /-> ⊢ 67108864 * ((wF (x i) + wF (x j)) / ‖x i - x j‖ + ⟪x i - x j, bF (x i) - bF (x j)⟫ / ‖x i - x j‖ ^ 3) = … + 67108864 * ⟪x i - x j, bF (x i) - bF (x j)⟫ / ‖x i - x j‖ ^ 3 -/ ring
    refine le_of_eq_of_le ?_ (((R i).pair (R j) (hx i j ne) (by linarith only [A.k0 (x i), A.k0 (x j)]) (by rw [← e]; /-> ⊢ (67108864 * kF (x i) + 67108864 * kF (x j)) / ‖x i - x j‖ ≤ 67108864 * Kf wF bF (x i) (x j) -/ linear_combination 67108864 * A.near _ _ (hx i j ne))
      fun c => F.pair (ha i c.1) (ha j c.2) _ _).trans_eq e.symm)
    --> ⊢ … = ((p i).pr (p j)).ev fun c => PP (a i c.1) (a j c.2) (θ i - θ j)
    simp only [Prob.ev_pr, PP, Prob.ev_add, Prob.ev_sum, Prob.ev_mul, Prob.ev_mul', Prob.ev_c, ef]) fun i => by simp only [Kf_self, mul_zero]
  --> S : ∑ i, ((9 * (p i).ev fun c => ↑(nu (a i c)) - ↑OO) - (∑ m ∈ range 4, cos (↑m * (θ i - θ i)) * ∑ k ∈ range (fn m), f i m k * f i m k) / 2) ≤ (∑ i, ∑ j, 67108864 * Kf wF bF (x i) (x j)) / 2
  simp only [← Finset.mul_sum] at S
  --> S : … ≤ (67108864 * ∑ i, ∑ i_1, Kf wF bF (x i) (x i_1)) / 2
  have := le_trans (Finset.sum_le_sum fun i _ => (G i).trans ?_) S
  --> this : ∑ i, 67108864 * gF (x i) ≤ (67108864 * ∑ i, ∑ i_1, Kf wF bF (x i) (x i_1)) / 2
  · rw [← Finset.mul_sum] at this; /-> this : 67108864 * ∑ i, gF (x i) ≤ (67108864 * ∑ i, ∑ i_1, Kf wF bF (x i) (x i_1)) / 2 -/ linarith only [this]
  --> i : Fin 10;  x✝ : i ∈ Finset.univ
  --> ⊢ ((p i).ev fun k => vg (a i k)) ≤ (9 * (p i).ev fun c => ↑(nu (a i c)) - ↑OO) - (∑ m ∈ range 4, cos (↑m * (θ i - θ i)) * ∑ k ∈ range (fn m), f i m k * f i m k) / 2
  simp only [vg, sub_self, mul_zero, Real.cos_zero, one_mul]; rw [Prob.ev_sub]; simp only [Prob.ev_mul, Prob.ev_sum]
  --> ⊢ ((9 * (p i).ev fun i_1 => ↑(nu (a i i_1)) - ↑OO) - 0.5 * ∑ x ∈ range 4, ∑ k ∈ range (fn x), (p i).ev fun i_1 => vf (a i i_1) x k ^ 2) ≤ (9 * (p i).ev fun i_1 => ↑(nu (a i i_1)) - ↑OO) - (∑ x ∈ range 4, ∑ k ∈ range (fn x), f i x k * f i x k) / 2
  rw [div_eq_inv_mul]; gcongr with m _ k
  --> ⊢ 0 ≤ ∑ x ∈ range 4, ∑ k ∈ range (fn x), f i x k * f i x k
  · exact Finset.sum_nonneg fun _ _ => Finset.sum_nonneg fun _ _ => mul_self_nonneg _
  --> ⊢ 2⁻¹ ≤ 0.5
  · norm_num
  --> m : ℕ;  a✝¹ : m ∈ range 4;  k : ℕ;  a✝ : k ∈ range (fn m)
  --> ⊢ f i m k * f i m k ≤ (p i).ev fun i_1 => vf (a i i_1) m k ^ 2
  · simpa [Prob.ev_c, ef, ← sq] using (p i).cs (fun c => vf (a i c) m k) fun _ => 1

-- Left out here: 6 repetitive declarations (FactG, FactE, FactH, …, FactF).
end Near
end PartC6
section PartD0
open Numerics
lemma kd_0 : kd 0 = 0 := by rw [kd]; /-> ⊢ (if 0 < 5 then if 0 < 2 then 0 else if 0 = 2 then 3 else 1 else kd ((0 - 5) / 2) + (2 - (0 - 5) % 2)) = 0 -/ rfl
lemma kd_1 : kd 1 = 0 := by rw [kd]; rfl
lemma kd_2 : kd 2 = 3 := by rw [kd]; rfl
lemma kd_3 : kd 3 = 1 := by rw [kd]; rfl
lemma kd_4 : kd 4 = 1 := by rw [kd]; rfl
lemma kd_5 : kd 5 = 2 := (kd_s 0).trans (by rw [kd_0])
lemma kd_6 : kd 6 = 1 := (kd_z 0).trans (by rw [kd_0])
lemma kd_7 : kd 7 = 2 := (kd_s 1).trans (by rw [kd_1])
lemma kd_8 : kd 8 = 1 := (kd_z 1).trans (by rw [kd_1])
lemma kd_9 : kd 9 = 5 := (kd_s 2).trans (by rw [kd_2])
lemma kd_10 : kd 10 = 4 := (kd_z 2).trans (by rw [kd_2])
lemma kd_11 : kd 11 = 3 := (kd_s 3).trans (by rw [kd_3])
lemma kd_12 : kd 12 = 2 := (kd_z 3).trans (by rw [kd_3])
lemma kd_13 : kd 13 = 3 := (kd_s 4).trans (by rw [kd_4])
lemma kd_14 : kd 14 = 2 := (kd_z 4).trans (by rw [kd_4])
lemma kd_15 : kd 15 = 4 := (kd_s 5).trans (by rw [kd_5])
lemma kd_16 : kd 16 = 3 := (kd_z 5).trans (by rw [kd_5])
lemma kd_17 : kd 17 = 3 := (kd_s 6).trans (by rw [kd_6])
lemma kd_18 : kd 18 = 2 := (kd_z 6).trans (by rw [kd_6])
lemma kd_19 : kd 19 = 4 := (kd_s 7).trans (by rw [kd_7])
lemma kd_20 : kd 20 = 3 := (kd_z 7).trans (by rw [kd_7])
lemma kd_21 : kd 21 = 3 := (kd_s 8).trans (by rw [kd_8])
lemma kd_22 : kd 22 = 2 := (kd_z 8).trans (by rw [kd_8])
lemma kd_23 : kd 23 = 7 := (kd_s 9).trans (by rw [kd_9])
lemma kd_24 : kd 24 = 6 := (kd_z 9).trans (by rw [kd_9])
lemma kd_25 : kd 25 = 6 := (kd_s 10).trans (by rw [kd_10])
lemma kd_26 : kd 26 = 5 := (kd_z 10).trans (by rw [kd_10])
lemma kd_27 : kd 27 = 5 := (kd_s 11).trans (by rw [kd_11])
lemma kd_28 : kd 28 = 4 := (kd_z 11).trans (by rw [kd_11])
lemma kd_29 : kd 29 = 4 := (kd_s 12).trans (by rw [kd_12])
lemma kd_30 : kd 30 = 3 := (kd_z 12).trans (by rw [kd_12])
lemma zn_0 : 2.266 = zn 0 := rfl
lemma qn_0 : qn 0 = 4 / 9 := rfl
lemma pk_0 (z) : pk z 0 = (z - zn 1) * ((z - zn 2) * (z - zn 3)) := rfl
lemma zn_1 : -2.683 = zn 1 := rfl
lemma qn_1 : qn 1 = 3 / 9 := rfl
lemma pk_1 (z) : pk z 1 = (z - zn 0) * ((z - zn 2) * (z - zn 3)) := rfl
lemma zn_2 : -5.932 = zn 2 := rfl
lemma qn_2 : qn 2 = 1 / 9 := rfl
lemma pk_2 (z) : pk z 2 = (z - zn 3) * ((z - zn 0) * (z - zn 1)) := rfl
lemma zn_3 : 4.916 = zn 3 := rfl
lemma qn_3 : qn 3 = 1 / 9 := rfl
lemma pk_3 (z) : pk z 3 = (z - zn 2) * ((z - zn 0) * (z - zn 1)) := rfl
lemma inv_rs {r : ℝ} (h : 0 ≤ r) (a : ℝ) : a * (1 / √r * (1 / √r)) = a / r := by rw [div_mul_div_comm, Real.mul_self_sqrt h]; /-> ⊢ a * (1 * 1 / r) = a / r -/ ring
def OutOK (r z : ℝ) : Prop := 0 ≤ Yc r z ∧ ∀ v, 0 ≤ FO (cn 12) r z v
end PartD0

section PartD1
open Numerics
set_option maxHeartbeats 4000000 in
set_option maxRecDepth 20000 in
lemma G_ok (F : FactG) (r z R : ℝ) (hr : 0 ≤ r) (hR : 0 ≤ R) (e : R ^ 2 = r ^ 2 + z ^ 2) : GF r z R := by
  obtain ⟨P, Q, σ, hP, hQ, hσ, e1, e2, e3, e4⟩ := chart 0 8 (by norm_num) (by norm_num) hr hR e
  obtain ⟨c, hc, X, hs, hx, hy⟩ := grid (gs 0 + 1) (gs 1 + 1) (Nat.succ_pos _) (Nat.succ_pos _) hP hQ hσ
  subst hs
  obtain ⟨f0, f1, f2, f3, f4, f5, f6, f7, f8, f9, f10⟩ := F c hc
  have h0 := @id (Ew X 0 (tG0 c) P) hx
  have h1 := @id (Ew X 0 (tG1 c) Q) hy
  have h2 := h1.sm _ (tG2 c) rfl
  have h3 := Ew.cst X _ (tG3 c) rfl
  have h4 := h2.sub h3 (tG4 c) rfl
  have h5 := h4.mul h4 (0) rfl (tG5 c) rfl
  have h6 := h3.add h5 (tG6 c) rfl
  have h7 := h0.sm _ (tG7 c) rfl
  have h8 := Ew.cst X _ (tG8 c) rfl
  have h9 := h8.add h7 (tG9 c) rfl
  have h10 := h3.sub h0 (tG10 c) rfl
  have h11 := h10.mul h6 (0) rfl (tG11 c) rfl
  have h12 := h11.wt (v := 1) (by linear_combination e1)
  have h13 := h3.sub h5 (tG12 c) rfl
  have h14 := h9.mul h13 (0) rfl (tG13 c) rfl
  have h15 := h14.wt (v := r) (by linear_combination e2)
  have h16 := h4.sm _ (tG14 c) rfl
  have h17 := h9.mul h16 (0) rfl (tG15 c) rfl
  have h18 := h17.wt (v := z) (by linear_combination e3)
  have h19 := h9.mul h6 (0) rfl (tG16 c) rfl
  have h20 := h19.wt (v := R) (by linear_combination e4)
  have h21 := h15.mul h15 (2) rfl (tG17 c) rfl
  have h22 := h21.cast (v := r ^ 2) (by ring1)
  have h23 := Ew.cst X _ (tG18 c) rfl
  have h24 := h23.lift h12 (1) rfl (tG19 c) rfl
  have h25 := h18.add h24 (tG20 c) rfl
  have h26 := h25.sm _ (tG21 c) rfl
  have h27 := h22.sm _ (tG22 c) rfl
  have h28 := h12.lift h12 (2) rfl (tG23 c) rfl
  have h29 := h3.lift h28 (2) rfl (tG24 c) rfl
  have h30 := h29.add h27 (tG25 c) rfl
  have h31 := h26.mul h26 (2) rfl (tG26 c) rfl
  have h32 := h30.add h31 (tG27 c) rfl
  have h33 := h32.cast (v := lq (r ^ 2) z) (by delta lq; ring1)
  have h34 := h33.rs (-1) rfl (tG28 c) (tG29 c) (tG30 c) rfl rfl rfl
  have h35 := h34.rs1 f0
  have h36 := h35.cast (v := ft (r ^ 2) z) (by delta ft; ring1)
  have h37 := h36.lift h12 (0) rfl (tG31 c) rfl
  have h38 := Ew.cst X _ (tG32 c) rfl
  have h39 := h37.sub h38 (tG33 c) rfl
  have h40 := h39.cast (v := ft (r ^ 2) z - 1 / 2) (by ring1)
  have h41 := h26.mul h36 (0) rfl (tG34 c) rfl
  have h42 := h41.cast (v := fu (r ^ 2) z) (by delta fu; ring1)
  have h43 := h40.pol h42 (tG35 c) (tG36 c) (tG37 c) (tG38 c) (tG39 c) rfl rfl rfl rfl rfl
  have h44 := h18.sm _ (tG40 c) rfl
  have h45 := Ew.cst X _ (tG41 c) rfl
  have h46 := h45.lift h12 (1) rfl (tG42 c) rfl
  … (12 more lines like those above)
  have h59 := h55.sub h58 (tG55 c) rfl
  have h60 := h59.cast (v := R ^ 3 - 64) (by ring1)
  have h61 := h60.max0  (tG56 c) rfl
  have h62 := h61.sm _ (tG57 c) rfl
  have h63 := h53.lift h12 (3) rfl (tG58 c) rfl
  have h64 := h63.add h62 (tG59 c) rfl
  have h65 := h64.cast (v := omn r z R) (by delta omn; ring1)
  have h66 := h55.sm _ (tG60 c) rfl
  have h67 := Ew.cst X _ (tG61 c) rfl
  have h68 := h67.lift h57 (3) rfl (tG62 c) rfl
  have h69 := h68.add h66 (tG63 c) rfl
  have h70 := h69.cast (v := omf R) (by delta omf; ring1)
  have h71 := h55.sm _ (tG64 c) rfl
  have h72 := h70.add h71 (tG65 c) rfl
  have h73 := h20.sm _ (tG66 c) rfl
  have h74 := h33.cast (pwr_1 (sq_nonneg r) z)
  have h75 := h74.mul h36 (1) rfl (tG69 c) rfl
  have h76 := h75.cast (v := pwr 2 (r ^ 2) z) (pwr_s (sq_nonneg r) z 1)
  have h77 := h74.mul h76 (3) rfl (tG70 c) rfl
  have h78 := h77.cast (pwr_0 (sq_nonneg r) z)
  have h79 := h43 0 (tG67 c) (tG68 c) rfl rfl
  have h80 := h78.mul h79 (3) rfl (tG71 c) rfl
  have h81 := h80.cast (Fd_eq 0 0 _ _ kd_0)
  have h82 := h65.sm _ (tG72 c) rfl
  have h83 := h81.sub h82 (tG73 c) rfl
  have h84 := h83.cast (v := kap r z R) (by delta kap; ring1)
  have h85 := h43 1 (tG74 c) (tG75 c) rfl rfl
  have h86 := h78.mul h85 (3) rfl (tG76 c) rfl
  have h87 := h86.cast (Fd_eq 1 0 _ _ kd_1)
  have h88 := h43 7 (tG77 c) (tG78 c) rfl rfl
  have h89 := h76.mul h88 (1) rfl (tG79 c) rfl
  have h90 := h89.cast (Fd_eq 7 2 _ _ kd_7)
  have h91 := h22.mul h90 (3) rfl (tG80 c) rfl
  have h92 := h91.sm _ (tG81 c) rfl
  have h93 := h87.add h92 (tG82 c) rfl
  have h94 := h93.cast (v := J11 r z) (by delta J11; ring1)
  have h95 := h94.add h65 (tG83 c) rfl
  have h96 := h43 8 (tG84 c) (tG85 c) rfl rfl
  have h97 := h74.mul h96 (2) rfl (tG86 c) rfl
  have h98 := h97.cast (Fd_eq 8 1 _ _ kd_8)
  have h99 := h98.sm _ (tG87 c) rfl
  have h100 := Ew.cst X _ (tG88 c) rfl
  have h101 := h100.cast zn_0
  have h102 := h101.lift h12 (1) rfl (tG89 c) rfl
  have h103 := h18.sub h102 (tG90 c) rfl
  have h104 := Ew.cst X _ (tG91 c) rfl
  have h105 := h104.cast zn_1
  have h106 := h105.lift h12 (1) rfl (tG92 c) rfl
  have h107 := h18.sub h106 (tG93 c) rfl
  have h108 := h103.mul h107 (2) rfl (tG94 c) rfl
  have h109 := Ew.cst X _ (tG95 c) rfl
  have h110 := h109.cast zn_2
  have h111 := h110.lift h12 (1) rfl (tG96 c) rfl
  have h112 := h18.sub h111 (tG97 c) rfl
  have h113 := Ew.cst X _ (tG98 c) rfl
  have h114 := h113.cast zn_3
  have h115 := h114.lift h12 (1) rfl (tG99 c) rfl
  have h116 := h18.sub h115 (tG100 c) rfl
  have h117 := h112.mul h116 (2) rfl (tG101 c) rfl
  have h118 := h108.mul h117 (4) rfl (tG102 c) rfl
  have h119 := h118.cast (v := pi0 z) (by delta pi0; ring1)
  have h120 := h3.cast (pwr_3 (r ^ 2) z)
  have h121 := h120.mul h36 (-1) rfl (tG105 c) rfl
  have h122 := h121.cast (v := pwr 4 (r ^ 2) z) (pwr_s (sq_nonneg r) z 3)
  have h123 := h122.mul h36 (-2) rfl (tG106 c) rfl
  have h124 := h123.cast (v := pwr 5 (r ^ 2) z) (pwr_s (sq_nonneg r) z 4)
  have h125 := h43 9 (tG103 c) (tG104 c) rfl rfl
  have h126 := h124.mul h125 (-2) rfl (tG107 c) rfl
  have h127 := h126.cast (Fd_eq 9 5 _ _ kd_9)
  have h128 := h119.mul h127 (2) rfl (tG108 c) rfl
  have h129 := h99.add h128 (tG109 c) rfl
  have h130 := h43 3 (tG110 c) (tG111 c) rfl rfl
  have h131 := h74.mul h130 (2) rfl (tG112 c) rfl
  have h132 := h131.cast (Fd_eq 3 1 _ _ kd_3)
  have h133 := h129.add h132 (tG113 c) rfl
  have h134 := h43 11 (tG114 c) (tG115 c) rfl rfl
  have h135 := h120.mul h134 (0) rfl (tG116 c) rfl
  have h136 := h135.cast (Fd_eq 11 3 _ _ kd_11)
  have h137 := h22.mul h136 (2) rfl (tG117 c) rfl
  have h138 := h133.add h137 (tG118 c) rfl
  have h139 := h15.mul h138 (3) rfl (tG119 c) rfl
  have h140 := h139.cast (v := J12 r z) (by delta J12 bzs; ring1)
  have h141 := h103.add h107 (tG120 c) rfl
  have h142 := h141.mul h117 (3) rfl (tG121 c) rfl
  have h143 := h112.add h116 (tG122 c) rfl
  have h144 := h108.mul h143 (3) rfl (tG123 c) rfl
  have h145 := h142.add h144 (tG124 c) rfl
  have h146 := h145.cast (v := pi1 z) (by delta pi1; ring1)
  have h147 := h43 2 (tG125 c) (tG126 c) rfl rfl
  have h148 := h120.mul h147 (0) rfl (tG127 c) rfl
  have h149 := h148.cast (Fd_eq 2 3 _ _ kd_2)
  have h150 := h146.mul h149 (3) rfl (tG128 c) rfl
  have h151 := h43 10 (tG129 c) (tG130 c) rfl rfl
  have h152 := h122.mul h151 (-1) rfl (tG131 c) rfl
  have h153 := h152.cast (Fd_eq 10 4 _ _ kd_10)
  have h154 := h119.mul h153 (3) rfl (tG132 c) rfl
  have h155 := h150.add h154 (tG133 c) rfl
  have h156 := h43 12 (tG134 c) (tG135 c) rfl rfl
  have h157 := h76.mul h156 (1) rfl (tG136 c) rfl
  have h158 := h157.cast (Fd_eq 12 2 _ _ kd_12)
  have h159 := h22.mul h158 (3) rfl (tG137 c) rfl
  have h160 := h155.add h159 (tG138 c) rfl
  have h161 := h160.cast (v := bzz (r ^ 2) z) (by delta bzz; ring1)
  have h162 := h161.add h65 (tG139 c) rfl
  have h163 := h95.mul h162 (6) rfl (tG140 c) rfl
  have h164 := h140.mul h140 (6) rfl (tG141 c) rfl
  … (29 more lines like those above)
  have h194 := h190.sub h193 (tG171 c) rfl
  exact ⟨h81.pos f1, h84.pos f2, ⟨(h95.pos f3).trans_eq (by ring1), (h165.pos f4).trans_eq (by ring1)⟩, (h166.pos f5).trans_eq (by ring1), ⟨(h169.pos f6).trans_eq (by ring1), (h178.pos f7).trans_eq (by ring1)⟩, (h179.pos f8).trans_eq (by ring1), (h186.pos f9).trans_eq (by ring1), (h194.pos f10).trans_eq (by ring1)⟩
set_option maxHeartbeats 4000000 in
set_option maxRecDepth 20000 in
lemma E_ok (F : FactE) (C : 0 ≤ cn 11) (r z R : ℝ) (hr : 0 ≤ r) (hR : 50 ≤ R) (e : R ^ 2 = r ^ 2 + z ^ 2) :
    OutOK r z ∧ 0 < -(r * (Fd 1 (r ^ 2) z * r) + z * fbz (r ^ 2) z) := by
  obtain ⟨P, Q, σ, hP, hQ, hσ, e1, e2, e3, e4⟩ := chart 50 10 (by norm_num) (by norm_num) hr hR e
  obtain ⟨c, hc, X, hs, hx, hy⟩ := grid (gs 2 + 1) (gs 3 + 1) (Nat.succ_pos _) (Nat.succ_pos _) hP hQ hσ
  subst hs
  obtain ⟨f0, f1, f2, f3, f4, f5, f6, f7, f8, f9, f10, f11, f12, f13⟩ := F c hc
  have h0 := @id (Ew X 0 (tE0 c) P) hx
  have h1 := @id (Ew X 0 (tE1 c) Q) hy
  have h2 := h1.sm _ (tE2 c) rfl
  have h3 := Ew.cst X _ (tE3 c) rfl
  have h4 := h2.sub h3 (tE4 c) rfl
  have h5 := h4.mul h4 (0) rfl (tE5 c) rfl
  have h6 := h3.add h5 (tE6 c) rfl
  have h7 := h0.sm _ (tE7 c) rfl
  have h8 := Ew.cst X _ (tE8 c) rfl
  have h9 := h8.add h7 (tE9 c) rfl
  have h10 := h3.sub h0 (tE10 c) rfl
  have h11 := h10.mul h6 (0) rfl (tE11 c) rfl
  have h12 := h11.wt (v := 1) (by linear_combination e1)
  have h13 := h3.sub h5 (tE12 c) rfl
  have h14 := h9.mul h13 (0) rfl (tE13 c) rfl
  have h15 := h14.wt (v := r) (by linear_combination e2)
  have h16 := h4.sm _ (tE14 c) rfl
  have h17 := h9.mul h16 (0) rfl (tE15 c) rfl
  have h18 := h17.wt (v := z) (by linear_combination e3)
  have h19 := h9.mul h6 (0) rfl (tE16 c) rfl
  have h20 := h19.wt (v := R) (by linear_combination e4)
  have h21 := h15.mul h15 (2) rfl (tE17 c) rfl
  have h22 := h21.cast (v := r ^ 2) (by ring1)
  have h23 := Ew.cst X _ (tE18 c) rfl
  have h24 := h23.lift h12 (1) rfl (tE19 c) rfl
  have h25 := h18.add h24 (tE20 c) rfl
  have h26 := h25.sm _ (tE21 c) rfl
  have h27 := h22.sm _ (tE22 c) rfl
  have h28 := h12.lift h12 (2) rfl (tE23 c) rfl
  have h29 := h3.lift h28 (2) rfl (tE24 c) rfl
  have h30 := h29.add h27 (tE25 c) rfl
  have h31 := h26.mul h26 (2) rfl (tE26 c) rfl
  have h32 := h30.add h31 (tE27 c) rfl
  have h33 := h32.cast (v := lq (r ^ 2) z) (by delta lq; ring1)
  have h34 := h33.rs (-1) rfl (tE28 c) (tE29 c) (tE30 c) rfl rfl rfl
  have h35 := h34.rs1 f0
  have h36 := h35.cast (v := ft (r ^ 2) z) (by delta ft; ring1)
  have h37 := h36.lift h12 (0) rfl (tE31 c) rfl
  have h38 := Ew.cst X _ (tE32 c) rfl
  have h39 := h37.sub h38 (tE33 c) rfl
  have h40 := h39.cast (v := ft (r ^ 2) z - 1 / 2) (by ring1)
  have h41 := h26.mul h36 (0) rfl (tE34 c) rfl
  have h42 := h41.cast (v := fu (r ^ 2) z) (by delta fu; ring1)
  have h43 := h40.pol h42 (tE35 c) (tE36 c) (tE37 c) (tE38 c) (tE39 c) rfl rfl rfl rfl rfl
  have h44 := h33.cast (pwr_1 (sq_nonneg r) z)
  have h45 := h44.mul h36 (1) rfl (tE42 c) rfl
  have h46 := h45.cast (v := pwr 2 (r ^ 2) z) (pwr_s (sq_nonneg r) z 1)
  have h47 := h44.mul h46 (3) rfl (tE43 c) rfl
  have h48 := h47.cast (pwr_0 (sq_nonneg r) z)
  have h49 := h43 0 (tE40 c) (tE41 c) rfl rfl
  have h50 := h48.mul h49 (3) rfl (tE44 c) rfl
  have h51 := h50.cast (Fd_eq 0 0 _ _ kd_0)
  have h52 := h51.sm _ (tE45 c) rfl
  have h53 := h43 1 (tE46 c) (tE47 c) rfl rfl
  have h54 := h48.mul h53 (3) rfl (tE48 c) rfl
  have h55 := h54.cast (Fd_eq 1 0 _ _ kd_1)
  have h56 := h43 7 (tE49 c) (tE50 c) rfl rfl
  have h57 := h46.mul h56 (1) rfl (tE51 c) rfl
  have h58 := h57.cast (Fd_eq 7 2 _ _ kd_7)
  have h59 := h22.mul h58 (3) rfl (tE52 c) rfl
  have h60 := h59.sm _ (tE53 c) rfl
  have h61 := h55.add h60 (tE54 c) rfl
  have h62 := h61.cast (v := J11 r z) (by delta J11; ring1)
  have h63 := h52.add h62 (tE55 c) rfl
  have h64 := h63.cast (v := A11 r z) (by delta A11; ring1)
  have h65 := h43 8 (tE56 c) (tE57 c) rfl rfl
  have h66 := h44.mul h65 (2) rfl (tE58 c) rfl
  have h67 := h66.cast (Fd_eq 8 1 _ _ kd_8)
  have h68 := h67.sm _ (tE59 c) rfl
  have h69 := Ew.cst X _ (tE60 c) rfl
  have h70 := h69.cast zn_0
  have h71 := h70.lift h12 (1) rfl (tE61 c) rfl
  have h72 := h18.sub h71 (tE62 c) rfl
  have h73 := Ew.cst X _ (tE63 c) rfl
  have h74 := h73.cast zn_1
  have h75 := h74.lift h12 (1) rfl (tE64 c) rfl
  have h76 := h18.sub h75 (tE65 c) rfl
  have h77 := h72.mul h76 (2) rfl (tE66 c) rfl
  have h78 := Ew.cst X _ (tE67 c) rfl
  have h79 := h78.cast zn_2
  have h80 := h79.lift h12 (1) rfl (tE68 c) rfl
  have h81 := h18.sub h80 (tE69 c) rfl
  have h82 := Ew.cst X _ (tE70 c) rfl
  have h83 := h82.cast zn_3
  have h84 := h83.lift h12 (1) rfl (tE71 c) rfl
  have h85 := h18.sub h84 (tE72 c) rfl
  have h86 := h81.mul h85 (2) rfl (tE73 c) rfl
  have h87 := h77.mul h86 (4) rfl (tE74 c) rfl
  have h88 := h87.cast (v := pi0 z) (by delta pi0; ring1)
  have h89 := h3.cast (pwr_3 (r ^ 2) z)
  have h90 := h89.mul h36 (-1) rfl (tE77 c) rfl
  have h91 := h90.cast (v := pwr 4 (r ^ 2) z) (pwr_s (sq_nonneg r) z 3)
  have h92 := h91.mul h36 (-2) rfl (tE78 c) rfl
  have h93 := h92.cast (v := pwr 5 (r ^ 2) z) (pwr_s (sq_nonneg r) z 4)
  have h94 := h43 9 (tE75 c) (tE76 c) rfl rfl
  have h95 := h93.mul h94 (-2) rfl (tE79 c) rfl
  have h96 := h95.cast (Fd_eq 9 5 _ _ kd_9)
  have h97 := h88.mul h96 (2) rfl (tE80 c) rfl
  have h98 := h68.add h97 (tE81 c) rfl
  have h99 := h43 3 (tE82 c) (tE83 c) rfl rfl
  have h100 := h44.mul h99 (2) rfl (tE84 c) rfl
  have h101 := h100.cast (Fd_eq 3 1 _ _ kd_3)
  have h102 := h98.add h101 (tE85 c) rfl
  have h103 := h43 11 (tE86 c) (tE87 c) rfl rfl
  have h104 := h89.mul h103 (0) rfl (tE88 c) rfl
  have h105 := h104.cast (Fd_eq 11 3 _ _ kd_11)
  have h106 := h22.mul h105 (2) rfl (tE89 c) rfl
  have h107 := h102.add h106 (tE90 c) rfl
  have h108 := h15.mul h107 (3) rfl (tE91 c) rfl
  have h109 := h108.cast (v := J12 r z) (by delta J12 bzs; ring1)
  have h110 := h72.add h76 (tE92 c) rfl
  have h111 := h110.mul h86 (3) rfl (tE93 c) rfl
  have h112 := h81.add h85 (tE94 c) rfl
  have h113 := h77.mul h112 (3) rfl (tE95 c) rfl
  have h114 := h111.add h113 (tE96 c) rfl
  have h115 := h114.cast (v := pi1 z) (by delta pi1; ring1)
  have h116 := h43 2 (tE97 c) (tE98 c) rfl rfl
  have h117 := h89.mul h116 (0) rfl (tE99 c) rfl
  have h118 := h117.cast (Fd_eq 2 3 _ _ kd_2)
  have h119 := h115.mul h118 (3) rfl (tE100 c) rfl
  have h120 := h43 10 (tE101 c) (tE102 c) rfl rfl
  have h121 := h91.mul h120 (-1) rfl (tE103 c) rfl
  have h122 := h121.cast (Fd_eq 10 4 _ _ kd_10)
  have h123 := h88.mul h122 (3) rfl (tE104 c) rfl
  have h124 := h119.add h123 (tE105 c) rfl
  have h125 := h43 12 (tE106 c) (tE107 c) rfl rfl
  have h126 := h46.mul h125 (1) rfl (tE108 c) rfl
  have h127 := h126.cast (Fd_eq 12 2 _ _ kd_12)
  have h128 := h22.mul h127 (3) rfl (tE109 c) rfl
  have h129 := h124.add h128 (tE110 c) rfl
  have h130 := h129.cast (v := bzz (r ^ 2) z) (by delta bzz; ring1)
  have h131 := h52.add h130 (tE111 c) rfl
  have h132 := h131.cast (v := A22 r z) (by delta A22; ring1)
  have h133 := h52.add h55 (tE112 c) rfl
  have h134 := h133.cast (v := A33 r z) (by delta A33; ring1)
  have h135 := h43 5 (tE113 c) (tE114 c) rfl rfl
  have h136 := h46.mul h135 (1) rfl (tE115 c) rfl
  have h137 := h136.cast (Fd_eq 5 2 _ _ kd_5)
  … (23 more lines like those above)
  have h161 := h160.sm _ (tE138 c) rfl
  have h162 := Ew.box X (fq_box r) (tE139 c) rfl
  have h163 := h162.sm _ (tE140 c) rfl
  have h164 := h163.lift h28 (2) rfl (tE141 c) rfl
  have h165 := h161.add h164 (tE142 c) rfl
  have h166 := h165.cast (v := ct1 r z) (by delta ct1 fHs; ring1)
  have h167 := h43 6 (tE143 c) (tE144 c) rfl rfl
  have h168 := h44.mul h167 (2) rfl (tE145 c) rfl
  have h169 := h168.cast (Fd_eq 6 1 _ _ kd_6)
  … (15 more lines like those above)
  have h185 := h184.sm _ (tE161 c) rfl
  have h186 := h185.cast (v := pi2 z) (by delta pi2; ring1)
  have h187 := h186.mul h118 (2) rfl (tE162 c) rfl
  have h188 := h181.add h187 (tE163 c) rfl
  have h189 := h115.mul h122 (2) rfl (tE164 c) rfl
  have h190 := h189.sm _ (tE165 c) rfl
  have h191 := h188.add h190 (tE166 c) rfl
  have h192 := h43 26 (tE167 c) (tE168 c) rfl rfl
  have h193 := h93.mul h192 (-2) rfl (tE169 c) rfl
  have h194 := h193.cast (Fd_eq 26 5 _ _ kd_26)
  have h195 := h88.mul h194 (2) rfl (tE170 c) rfl
  have h196 := h191.add h195 (tE171 c) rfl
  have h197 := h196.sm _ (tE172 c) rfl
  have h198 := h197.cast (v := ct2 r z) (by delta ct2 fHz; ring1)
  have h199 := h64.mul h132 (6) rfl (tE173 c) rfl
  have h200 := h109.mul h109 (6) rfl (tE174 c) rfl
  have h201 := h199.sub h200 (tE175 c) rfl
  have h202 := h201.cast (v := dtA r z) (by delta dtA; ring1)
  have h203 := h166.mul h166 (4) rfl (tE176 c) rfl
  have h204 := h132.mul h203 (7) rfl (tE177 c) rfl
  have h205 := h166.mul h198 (4) rfl (tE178 c) rfl
  have h206 := h109.mul h205 (7) rfl (tE179 c) rfl
  have h207 := h206.sm _ (tE180 c) rfl
  have h208 := h204.sub h207 (tE181 c) rfl
  have h209 := h198.mul h198 (4) rfl (tE182 c) rfl
  have h210 := h64.mul h209 (7) rfl (tE183 c) rfl
  have h211 := h208.add h210 (tE184 c) rfl
  have h212 := h211.cast (v := adj r z) (by delta adj; ring1)
  have h213 := h43 4 (tE185 c) (tE186 c) rfl rfl
  have h214 := h44.mul h213 (2) rfl (tE187 c) rfl
  have h215 := h214.cast (Fd_eq 4 1 _ _ kd_4)
  have h216 := Ew.cst X _ (tE188 c) rfl
  have h217 := h216.lift h28 (2) rfl (tE189 c) rfl
  have h218 := h215.sub h217 (tE190 c) rfl
  have h219 := h76.mul h86 (3) rfl (tE191 c) rfl
  have h220 := h219.mul h118 (3) rfl (tE192 c) rfl
  have h221 := h51.add h220 (tE193 c) rfl
  have h222 := h72.mul h101 (3) rfl (tE194 c) rfl
  have h223 := h55.add h222 (tE195 c) rfl
  have h224 := h223.sub h220 (tE196 c) rfl
  have h225 := h72.mul h72 (2) rfl (tE197 c) rfl
  have h226 := h22.add h225 (tE198 c) rfl
  have h227 := h226.cast (v := dq 0 r z) (by delta dq; ring1)
  have h228 := h227.rs (-1) rfl (tE199 c) (tE200 c) (tE201 c) rfl rfl rfl
  have h229 := h228.rs1 f4
  have h230 := h15.mul h229 (0) rfl (tE202 c) rfl
  have h231 := h230.mul h230 (0) rfl (tE203 c) rfl
  have h232 := h224.mul h231 (3) rfl (tE204 c) rfl
  have h233 := h221.add h232 (tE205 c) rfl
  have h234 := h233.cast (v := Br 0 r z) (by rw [Br, pk_0]; ring1)
  have h235 := h234.mul h229 (2) rfl (tE206 c) rfl
  have h236 := h235.sm _ (tE207 c) rfl
  have h237 := h72.mul h86 (3) rfl (tE208 c) rfl
  have h238 := h237.mul h118 (3) rfl (tE209 c) rfl
  have h239 := h51.add h238 (tE210 c) rfl
  have h240 := h76.mul h101 (3) rfl (tE211 c) rfl
  have h241 := h55.add h240 (tE212 c) rfl
  have h242 := h241.sub h238 (tE213 c) rfl
  have h243 := h76.mul h76 (2) rfl (tE214 c) rfl
  have h244 := h22.add h243 (tE215 c) rfl
  have h245 := h244.cast (v := dq 1 r z) (by delta dq; ring1)
  have h246 := h245.rs (-1) rfl (tE216 c) (tE217 c) (tE218 c) rfl rfl rfl
  have h247 := h246.rs1 f5
  have h248 := h15.mul h247 (0) rfl (tE219 c) rfl
  have h249 := h248.mul h248 (0) rfl (tE220 c) rfl
  have h250 := h242.mul h249 (3) rfl (tE221 c) rfl
  have h251 := h239.add h250 (tE222 c) rfl
  have h252 := h251.cast (v := Br 1 r z) (by rw [Br, pk_1]; ring1)
  have h253 := h252.mul h247 (2) rfl (tE223 c) rfl
  have h254 := h253.sm _ (tE224 c) rfl
  have h255 := h85.mul h77 (3) rfl (tE225 c) rfl
  have h256 := h255.mul h118 (3) rfl (tE226 c) rfl
  have h257 := h51.add h256 (tE227 c) rfl
  have h258 := h81.mul h101 (3) rfl (tE228 c) rfl
  have h259 := h55.add h258 (tE229 c) rfl
  have h260 := h259.sub h256 (tE230 c) rfl
  have h261 := h81.mul h81 (2) rfl (tE231 c) rfl
  have h262 := h22.add h261 (tE232 c) rfl
  have h263 := h262.cast (v := dq 2 r z) (by delta dq; ring1)
  have h264 := h263.rs (-1) rfl (tE233 c) (tE234 c) (tE235 c) rfl rfl rfl
  have h265 := h264.rs1 f6
  have h266 := h15.mul h265 (0) rfl (tE236 c) rfl
  have h267 := h266.mul h266 (0) rfl (tE237 c) rfl
  have h268 := h260.mul h267 (3) rfl (tE238 c) rfl
  have h269 := h257.add h268 (tE239 c) rfl
  have h270 := h269.cast (v := Br 2 r z) (by rw [Br, pk_2]; ring1)
  have h271 := h270.mul h265 (2) rfl (tE240 c) rfl
  have h272 := h271.sm _ (tE241 c) rfl
  have h273 := h81.mul h77 (3) rfl (tE242 c) rfl
  … (21 more lines like those above)
  have h295 := h218.sub h294 (tE263 c) rfl
  have h296 := h295.cast (v := Uf (cn 12) r z) (by rw [Uf, Yc, qn_0, qn_1, qn_2, qn_3]; ring1)
  have h297 := h296.mul h202 (8) rfl (tE264 c) rfl
  have h298 := h212.lift h12 (8) rfl (tE265 c) rfl
  have h299 := h297.sub h298 (tE266 c) rfl
  have h300 := h22.mul h55 (5) rfl (tE267 c) rfl
  have h301 := h88.mul h118 (4) rfl (tE268 c) rfl
  have h302 := h22.mul h101 (4) rfl (tE269 c) rfl
  have h303 := h301.add h302 (tE270 c) rfl
  have h304 := h303.cast (v := fbz (r ^ 2) z) (by delta fbz; ring1)
  have h305 := h18.mul h304 (5) rfl (tE271 c) rfl
  have h306 := h300.add h305 (tE272 c) rfl
  have h307 := h306.sm _ (tE273 c) rfl
  exact ⟨⟨Yc_nn (h234.pos f8) (h252.pos f9) (h270.pos f10) (h288.pos f11), FO_nn' hr C ⟨h64.pos f1, h201.pos f2⟩ (h134.pos f3) (h299.pos f12)⟩, (h307.pos f13).trans_eq (by ring1)⟩
set_option maxHeartbeats 4000000 in
set_option maxRecDepth 20000 in
lemma H_ok (F : FactH) (P Q : ℝ) (hP : 0 ≤ P ∧ P ≤ 1) (hQ : 0 ≤ Q ∧ Q ≤ 1) : 0 < HF P (1 - P + 2 * (P * Q)) (1 - 2 * (Q * (1 - P + P * Q))) := by
  obtain ⟨c, hc, X, hs, hx, hy⟩ := grid (gs 4 + 1) (gs 5 + 1) (Nat.succ_pos _) (Nat.succ_pos _) hP hQ one_pos
  --> c : ℕ;  hc : c < (gs 4 + 1) * (gs 5 + 1);  X : Cx;  hs : X.σ = 1
  --> hx : Ew X 0 (fun k => tgr k 1 (c / (gs 5 + 1)) (gs 4 + 1)) P
  --> hy : Ew X 0 (fun k => tgr k 2 (c % (gs 5 + 1)) (gs 5 + 1)) Q
  have hu : 0 ≤ 1 - P ∧ (1 - P) ^ 2 ≤ (1 - P + 2 * (P * Q)) ^ 2 := ⟨by linarith only [hP.2], pow_le_pow_left₀ (by linarith only [hP.2]) (by linarith only [mul_nonneg hP.1 hQ.1]) 2⟩
  have f0 := F c hc
  --> f0 : trad (tH46 c 1) (tH46 c 2) (tH46 c 3) (tH46 c 4) (tH46 c 5) (tH46 c 6) < tH46 c 0
  have h0 := @id (Ew X 0 (tH0 c) P) hx
  --> h0 : Ew X 0 (tH0 c) P
  have h1 := @id (Ew X 0 (tH1 c) Q) hy
  --> h1 : Ew X 0 (tH1 c) Q
  have h2 := Ew.cst X _ (tH2 c) rfl
  --> h2 : Ew X 0 (tH2 c) 1
  have h3 := h2.sub h0 (tH3 c) rfl
  --> h3 : Ew X 0 (tH3 c) (1 - P)
  have h4 := h0.mul h1 (0) rfl (tH4 c) rfl
  --> h4 : Ew X 0 (tH4 c) (P * Q)
  have h5 := h4.sm _ (tH5 c) rfl
  --> h5 : Ew X 0 (tH5 c) (2 * (P * Q))
  have h6 := h3.add h5 (tH6 c) rfl
  --> h6 : Ew X 0 (tH6 c) (1 - P + 2 * (P * Q))
  have h7 := h3.add h4 (tH7 c) rfl
  --> h7 : Ew X 0 (tH7 c) (1 - P + P * Q)
  have h8 := h1.mul h7 (0) rfl (tH8 c) rfl
  --> h8 : Ew X 0 (tH8 c) (Q * (1 - P + P * Q))
  have h9 := h8.sm _ (tH9 c) rfl
  --> h9 : Ew X 0 (tH9 c) (2 * (Q * (1 - P + P * Q)))
  have h10 := h2.sub h9 (tH10 c) rfl
  --> h10 : Ew X 0 (tH10 c) (1 - 2 * (Q * (1 - P + P * Q)))
  have h11 := h6.mul h6 (0) rfl (tH11 c) rfl
  --> h11 : Ew X 0 (tH11 c) ((1 - P + 2 * (P * Q)) * (1 - P + 2 * (P * Q)))
  have h12 := h11.cast (v := (1 - P + 2 * (P * Q)) ^ 2) (by ring1)
  --> h12 : Ew X 0 (tH11 c) ((1 - P + 2 * (P * Q)) ^ 2)
  have h13 := h12.rs (0) rfl (tH12 c) (tH13 c) (tH14 c) rfl rfl rfl
  --> h13 : Ew X 0 (tH14 c) (rsv (tH11 c) ((1 - P + 2 * (P * Q)) ^ 2))
  have h14 := h3.mul h13 (0) rfl (tH15 c) rfl
  --> h14 : Ew X 0 (tH15 c) ((1 - P) * rsv (tH11 c) ((1 - P + 2 * (P * Q)) ^ 2))
  have h15 := h14.unit hu (tH16 c) rfl
  --> h15 : Ew X 0 (tH16 c) ((1 - P) / √((1 - P + 2 * (P * Q)) ^ 2))
  have h16 := h0.mul h0 (0) rfl (tH17 c) rfl
  --> h16 : Ew X 0 (tH17 c) (P * P)
  have h17 := h16.mul h0 (0) rfl (tH18 c) rfl
  --> h17 : Ew X 0 (tH18 c) (P * P * P)
  have h18 := h2.add h17 (tH19 c) rfl
  --> h18 : Ew X 0 (tH19 c) (1 + P * P * P)
  have h19 := h18.sm _ (tH20 c) rfl
  --> h19 : Ew X 0 (tH20 c) (0.941 * (1 + P * P * P))
  have h20 := h2.add h0 (tH21 c) rfl
  --> h20 : Ew X 0 (tH21 c) (1 + P)
  have h21 := h20.add h16 (tH22 c) rfl
  --> h21 : Ew X 0 (tH22 c) (1 + P + P * P)
  have h22 := h21.mul h20 (0) rfl (tH23 c) rfl
  --> h22 : Ew X 0 (tH23 c) ((1 + P + P * P) * (1 + P))
  have h23 := h15.mul h15 (0) rfl (tH24 c) rfl
  --> h23 : Ew X 0 (tH24 c) ((1 - P) / √((1 - P + 2 * (P * Q)) ^ 2) * ((1 - P) / √((1 - P + 2 * (P * Q)) ^ 2)))
  have h24 := h22.mul h23 (0) rfl (tH25 c) rfl
  --> h24 : Ew X 0 (tH25 c) ((1 + P + P * P) * (1 + P) * ((1 - P) / √((1 - P + 2 * (P * Q)) ^ 2) * ((1 - P) / √((1 - P + 2 * (P * Q)) ^ 2))))
  have h25 := h24.sm _ (tH26 c) rfl
  --> h25 : Ew X 0 (tH26 c) (59e-3 * ((1 + P + P * P) * (1 + P) * ((1 - P) / √((1 - P + 2 * (P * Q)) ^ 2) * ((1 - P) / √((1 - P + 2 * (P * Q)) ^ 2)))))
  have h26 := h19.sub h25 (tH27 c) rfl
  --> h26 : Ew X 0 (tH27 c) (0.941 * (1 + P * P * P) - 59e-3 * ((1 + P + P * P) * (1 + P) * ((1 - P) / √((1 - P + 2 * (P * Q)) ^ 2) * ((1 - P) / √((1 - P + 2 * (P * Q)) ^ 2)))))
  have h27 := h2.add h16 (tH28 c) rfl
  --> h27 : Ew X 0 (tH28 c) (1 + P * P)
  have h28 := h27.sm _ (tH29 c) rfl
  --> h28 : Ew X 0 (tH29 c) (0.7559 * (1 + P * P))
  have h29 := h10.sm _ (tH30 c) rfl
  --> h29 : Ew X 0 (tH30 c) (0.8593 * (1 - 2 * (Q * (1 - P + P * Q))))
  have h30 := h10.mul h10 (0) rfl (tH31 c) rfl
  --> h30 : Ew X 0 (tH31 c) ((1 - 2 * (Q * (1 - P + P * Q))) * (1 - 2 * (Q * (1 - P + P * Q))))
  have h31 := h30.sm _ (tH32 c) rfl
  --> h31 : Ew X 0 (tH32 c) (3 / 2 * ((1 - 2 * (Q * (1 - P + P * Q))) * (1 - 2 * (Q * (1 - P + P * Q)))))
  have h32 := Ew.cst X _ (tH33 c) rfl
  --> h32 : Ew X 0 (tH33 c) (1 / 2)
  have h33 := h31.sub h32 (tH34 c) rfl
  --> h33 : Ew X 0 (tH34 c) (3 / 2 * ((1 - 2 * (Q * (1 - P + P * Q))) * (1 - 2 * (Q * (1 - P + P * Q)))) - 1 / 2)
  have h34 := h33.sm _ (tH35 c) rfl
  --> h34 : Ew X 0 (tH35 c) (0.3793 * (3 / 2 * ((1 - 2 * (Q * (1 - P + P * Q))) * (1 - 2 * (Q * (1 - P + P * Q)))) - 1 / 2))
  have h35 := h29.add h34 (tH36 c) rfl
  --> h35 : Ew X 0 (tH36 c) (0.8593 * (1 - 2 * (Q * (1 - P + P * Q))) + 0.3793 * (3 / 2 * ((1 - 2 * (Q * (1 - P + P * Q))) * (1 - 2 * (Q * (1 - P + P * Q)))) - 1 / 2))
  have h36 := h30.mul h10 (0) rfl (tH37 c) rfl
  --> h36 : Ew X 0 (tH37 c) ((1 - 2 * (Q * (1 - P + P * Q))) * (1 - 2 * (Q * (1 - P + P * Q))) * (1 - 2 * (Q * (1 - P + P * Q))))
  have h37 := h36.sm _ (tH38 c) rfl
  --> h37 : Ew X 0 (tH38 c) (5 / 2 * ((1 - 2 * (Q * (1 - P + P * Q))) * (1 - 2 * (Q * (1 - P + P * Q))) * (1 - 2 * (Q * (1 - P + P * Q)))))
  have h38 := h10.sm _ (tH39 c) rfl
  --> h38 : Ew X 0 (tH39 c) (3 / 2 * (1 - 2 * (Q * (1 - P + P * Q))))
  have h39 := h37.sub h38 (tH40 c) rfl
  --> h39 : Ew X 0 (tH40 c) (5 / 2 * ((1 - 2 * (Q * (1 - P + P * Q))) * (1 - 2 * (Q * (1 - P + P * Q))) * (1 - 2 * (Q * (1 - P + P * Q)))) - 3 / 2 * (1 - 2 * (Q * (1 - P + P * Q))))
  have h40 := h39.sm _ (tH41 c) rfl
  --> h40 : Ew X 0 (tH41 c) (0.1083 * (5 / 2 * ((1 - 2 * (Q * (1 - P + P * Q))) * (1 - 2 * (Q * (1 - P + P * Q))) * (1 - 2 * (Q * (1 - P + P * Q)))) - 3 / 2 * (1 - 2 * (Q * (1 - P + P * Q)))))
  have h41 := h35.add h40 (tH42 c) rfl
  --> h41 : Ew X 0 (tH42 c) (0.8593 * (1 - 2 * (Q * (1 - P + P * Q))) + 0.3793 * (3 / 2 * ((1 - 2 * (Q * (1 - P + P * Q))) * (1 - 2 * (Q * (1 - P + P * Q)))) - 1 / 2) + 0.1083 * (5 / 2 * ((1 - 2 * (Q * (1 - P + P * Q))) * (1 - 2 * (Q * (1 - P + P * Q))) * (1 - 2 * (Q * (1 - P + P * Q)))) - 3 / 2 * (1 - 2 * (Q * (1 - P + P * Q)))))
  have h42 := h0.mul h41 (0) rfl (tH43 c) rfl
  --> h42 : Ew X 0 (tH43 c) (P * (0.8593 * (1 - 2 * (Q * (1 - P + P * Q))) + 0.3793 * (3 / 2 * ((1 - 2 * (Q * (1 - P + P * Q))) * (1 - 2 * (Q * (1 - P + P * Q)))) - 1 / 2) + 0.1083 * (5 / 2 * ((1 - 2 * (Q * (1 - P + P * Q))) * (1 - 2 * (Q * (1 - P + P * Q))) * (1 - 2 * (Q * (1 - P + P * Q)))) - 3 / 2 * (1 - 2 * (Q * (1 - P + P * Q))))))
  have h43 := h28.add h42 (tH44 c) rfl
  --> h43 : Ew X 0 (tH44 c) (0.7559 * (1 + P * P) + P * (0.8593 * (1 - 2 * (Q * (1 - P + P * Q))) + 0.3793 * (3 / 2 * ((1 - 2 * (Q * (1 - P + P * Q))) * (1 - 2 * (Q * (1 - P + P * Q)))) - 1 / 2) + 0.1083 * (5 / 2 * ((1 - 2 * (Q * (1 - P + P * Q))) * (1 - 2 * (Q * (1 - P + P * Q))) * (1 - 2 * (Q * (1 - P + P * Q)))) - 3 / 2 * (1 - 2 * (Q * (1 - P + P * Q))))))
  have h44 := h6.mul h43 (0) rfl (tH45 c) rfl
  --> h44 : Ew X 0 (tH45 c) ((1 - P + 2 * (P * Q)) * (0.7559 * (1 + P * P) + P * (0.8593 * (1 - 2 * (Q * (1 - P + P * Q))) + 0.3793 * (3 / 2 * ((1 - 2 * (Q * (1 - P + P * Q))) * (1 - 2 * (Q * (1 - P + P * Q)))) - 1 / 2) + 0.1083 * (5 / 2 * ((1 - 2 * (Q * (1 - P + P * Q))) * (1 - 2 * (Q * (1 - P + P * Q))) * (1 - 2 * (Q * (1 - P + P * Q)))) - 3 / 2 * (1 - 2 * (Q * (1 - P + P * Q)))))))
  have h45 := h26.sub h44 (tH46 c) rfl
  exact (h45.pos f0).trans_eq (by delta HF Lg; generalize √((1 - P + 2 * (P * Q)) ^ 2) = y; /-> y : ℝ  ⊢ (long) -/ ring1)
set_option maxHeartbeats 4000000 in
set_option maxRecDepth 20000 in
lemma P_ok (F : FactP) {c} (hc : c < nC) {X r z} (hx : Ew X 0 (fun k => tvar k 1 (xr (cnn 0 c)) (xr (cnn 3 c))) r) (hy : Ew X 0 (fun k => tvar k 2 (xz (cnn 0 c)) (xz (cnn 3 c))) z)
    : PCell c X r z := by
  obtain ⟨f0, f1⟩ := F c hc
  --> f0 : trad (tP10 c 1) (tP10 c 2) (tP10 c 3) (tP10 c 4) (tP10 c 5) (tP10 c 6) < 0.61 * tP10 c 0
  have h0 := @id (Ew X 0 (tP0 c) r) hx
  --> h0 : Ew X 0 (tP0 c) r
  have h1 := @id (Ew X 0 (tP1 c) z) hy
  --> h1 : Ew X 0 (tP1 c) z
  have h2 := h0.mul h0 (0) rfl (tP2 c) rfl
  --> h2 : Ew X 0 (tP2 c) (r * r)
  have h3 := h2.cast (v := r ^ 2) (by ring1)
  --> h3 : Ew X 0 (tP2 c) (r ^ 2)
  have h4 := Ew.cst X _ (tP3 c) rfl
  --> h4 : Ew X 0 (tP3 c) 0.3
  have h5 := h1.add h4 (tP4 c) rfl
  --> h5 : Ew X 0 (tP4 c) (z + 0.3)
  have h6 := h5.sm _ (tP5 c) rfl
  --> h6 : Ew X 0 (tP5 c) (1 / 8 * (z + 0.3))
  have h7 := h3.sm _ (tP6 c) rfl
  --> h7 : Ew X 0 (tP6 c) (4 / 121 * r ^ 2)
  have h8 := Ew.cst X _ (tP7 c) rfl
  --> h8 : Ew X 0 (tP7 c) 1
  have h9 := h8.add h7 (tP8 c) rfl
  --> h9 : Ew X 0 (tP8 c) (1 + 4 / 121 * r ^ 2)
  have h10 := h6.mul h6 (0) rfl (tP9 c) rfl
  --> h10 : Ew X 0 (tP9 c) (1 / 8 * (z + 0.3) * (1 / 8 * (z + 0.3)))
  have h11 := h9.add h10 (tP10 c) rfl
  --> h11 : Ew X 0 (tP10 c) (1 + 4 / 121 * r ^ 2 + 1 / 8 * (z + 0.3) * (1 / 8 * (z + 0.3)))
  have h12 := h11.cast (v := lq (r ^ 2) z) (by delta lq; ring1)
  --> h12 : Ew X 0 (tP10 c) (lq (r ^ 2) z)
  have h13 := h12.rs (0) rfl (tP11 c) (tP12 c) (tP13 c) rfl rfl rfl
  --> h13 : Ew X 0 (tP13 c) (rsv (tP10 c) (lq (r ^ 2) z))
  have h14 := h13.rs1 f0
  --> h14 : Ew X 0 (tP13 c) (1 / √(lq (r ^ 2) z))
  have h15 := h14.cast (v := ft (r ^ 2) z) (by delta ft; ring1)
  --> h15 : Ew X 0 (tP13 c) (ft (r ^ 2) z)
  have h16 := Ew.cst X _ (tP14 c) rfl
  --> h16 : Ew X 0 (tP14 c) (1 / 2)
  have h17 := h15.sub h16 (tP15 c) rfl
  --> h17 : Ew X 0 (tP15 c) (ft (r ^ 2) z - 1 / 2)
  have h18 := h17.cast (v := ft (r ^ 2) z - 1 / 2) (by ring1)
  --> h18 : Ew X 0 (tP15 c) (ft (r ^ 2) z - 1 / 2)
  have h19 := h6.mul h15 (0) rfl (tP16 c) rfl
  --> h19 : Ew X 0 (tP16 c) (1 / 8 * (z + 0.3) * ft (r ^ 2) z)
  have h20 := h19.cast (v := fu (r ^ 2) z) (by delta fu; ring1)
  --> h20 : Ew X 0 (tP16 c) (fu (r ^ 2) z)
  have h21 := h18.pol h20 (tP17 c) (tP18 c) (tP19 c) (tP20 c) (tP21 c) rfl rfl rfl rfl rfl
  --> h21 : PolB X (tP15 c 0) (tP16 c 0) (rad (tP15 c)) (rad (tP16 c)) (tP17 c) (tP18 c) (tP19 c) (tP20 c) (tP21 c) (ft (r ^ 2) z - 1 / 2) (fu (r ^ 2) z)
  have h22 := h1.mul h1 (0) rfl (tP22 c) rfl
  --> h22 : Ew X 0 (tP22 c) (z * z)
  have h23 := h3.add h22 (tP23 c) rfl
  --> h23 : Ew X 0 (tP23 c) (r ^ 2 + z * z)
  have h24 := h23.cast (v := r ^ 2 + z ^ 2) (by ring1)
  --> h24 : Ew X 0 (tP23 c) (r ^ 2 + z ^ 2)
  have h25 := h24.rs (0) rfl (tP24 c) (tP25 c) (tP26 c) rfl rfl rfl
  --> h25 : Ew X 0 (tP26 c) (rsv (tP23 c) (r ^ 2 + z ^ 2))
  have h26 := h24.mul h25 (0) rfl (tP27 c) rfl
  --> h26 : Ew X 0 (tP27 c) ((r ^ 2 + z ^ 2) * rsv (tP23 c) (r ^ 2 + z ^ 2))
  have h27 := h26.sqrt h24 (add_nonneg (sq_nonneg r) (sq_nonneg z)) (tP28 c) rfl
  --> h27 : Ew X 0 (tP28 c) √(r ^ 2 + z ^ 2)
  have h28 := h12.cast (pwr_1 (sq_nonneg r) z)
  --> h28 : Ew X 0 (tP10 c) (pwr 1 (r ^ 2) z)
  have h29 := h28.mul h15 (0) rfl (tP31 c) rfl
  --> h29 : Ew X 0 (tP31 c) (pwr 1 (r ^ 2) z * ft (r ^ 2) z)
  have h30 := h29.cast (v := pwr 2 (r ^ 2) z) (pwr_s (sq_nonneg r) z 1)
  --> h30 : Ew X 0 (tP31 c) (pwr 2 (r ^ 2) z)
  have h31 := h28.mul h30 (0) rfl (tP32 c) rfl
  --> h31 : Ew X 0 (tP32 c) (pwr 1 (r ^ 2) z * pwr 2 (r ^ 2) z)
  have h32 := h31.cast (pwr_0 (sq_nonneg r) z)
  --> h32 : Ew X 0 (tP32 c) (pwr 0 (r ^ 2) z)
  have h33 := h21 0 (tP29 c) (tP30 c) rfl rfl
  --> h33 : Ew X 0 (tP30 c) (Pol (nn 0) (pc 0) (ft (r ^ 2) z - 1 / 2) (fu (r ^ 2) z))
  have h34 := h32.mul h33 (0) rfl (tP33 c) rfl
  --> h34 : Ew X 0 (tP33 c) (pwr 0 (r ^ 2) z * Pol (nn 0) (pc 0) (ft (r ^ 2) z - 1 / 2) (fu (r ^ 2) z))
  have h35 := h34.cast (Fd_eq 0 0 _ _ kd_0)
  --> h35 : Ew X 0 (tP33 c) (Fd 0 (r ^ 2) z)
  have h36 := h1.sm _ (tP34 c) rfl
  --> h36 : Ew X 0 (tP34 c) (cn 1 * z)
  have h37 := Ew.cst X _ (tP35 c) rfl
  --> h37 : Ew X 0 (tP35 c) (cn 0)
  have h38 := h37.add h36 (tP36 c) rfl
  --> h38 : Ew X 0 (tP36 c) (cn 0 + cn 1 * z)
  have h39 := h22.sm _ (tP37 c) rfl
  --> h39 : Ew X 0 (tP37 c) (cn 2 * (z * z))
  have h40 := h3.sm _ (tP38 c) rfl
  --> h40 : Ew X 0 (tP38 c) (cn 3 * r ^ 2)
  have h41 := h39.add h40 (tP39 c) rfl
  --> h41 : Ew X 0 (tP39 c) (cn 2 * (z * z) + cn 3 * r ^ 2)
  have h42 := h38.add h41 (tP40 c) rfl
  --> h42 : Ew X 0 (tP40 c) (cn 0 + cn 1 * z + (cn 2 * (z * z) + cn 3 * r ^ 2))
  have h43 := h27.mul h27 (0) rfl (tP41 c) rfl
  --> h43 : Ew X 0 (tP41 c) (√(r ^ 2 + z ^ 2) * √(r ^ 2 + z ^ 2))
  have h44 := h43.mul h27 (0) rfl (tP42 c) rfl
  --> h44 : Ew X 0 (tP42 c) (√(r ^ 2 + z ^ 2) * √(r ^ 2 + z ^ 2) * √(r ^ 2 + z ^ 2))
  have h45 := Ew.cst X _ (tP43 c) rfl
  --> h45 : Ew X 0 (tP43 c) 64
  have h46 := h44.sub h45 (tP44 c) rfl
  --> h46 : Ew X 0 (tP44 c) (√(r ^ 2 + z ^ 2) * √(r ^ 2 + z ^ 2) * √(r ^ 2 + z ^ 2) - 64)
  have h47 := h46.cast (v := (√(r ^ 2 + z ^ 2)) ^ 3 - 64) (by ring1)
  --> h47 : Ew X 0 (tP44 c) (√(r ^ 2 + z ^ 2) ^ 3 - 64)
  have h48 := h47.max0  (tP45 c) rfl
  --> h48 : Ew X 0 (tP45 c) (max (√(r ^ 2 + z ^ 2) ^ 3 - 64) 0)
  have h49 := h48.sm _ (tP46 c) rfl
  --> h49 : Ew X 0 (tP46 c) (cn 4 * max (√(r ^ 2 + z ^ 2) ^ 3 - 64) 0)
  have h50 := h42.add h49 (tP47 c) rfl
  --> h50 : Ew X 0 (tP47 c) (cn 0 + cn 1 * z + (cn 2 * (z * z) + cn 3 * r ^ 2) + cn 4 * max (√(r ^ 2 + z ^ 2) ^ 3 - 64) 0)
  have h51 := h50.cast (v := omn r z (√(r ^ 2 + z ^ 2))) (by delta omn; /-> ⊢ cn 0 + cn 1 * z + (cn 2 * (z * z) + cn 3 * r ^ 2) + cn 4 * max (√(r ^ 2 + z ^ 2) ^ 3 - 64) 0 = cn 0 + cn 1 * z + cn 2 * z ^ 2 + cn 3 * r ^ 2 + cn 4 * max (√(r ^ 2 + z ^ 2) ^ 3 - 64) 0 -/ ring1)
  --> h51 : Ew X 0 (tP47 c) (omn r z √(r ^ 2 + z ^ 2))
  have h52 := h51.sm _ (tP48 c) rfl
  --> h52 : Ew X 0 (tP48 c) (1 / 2 * omn r z √(r ^ 2 + z ^ 2))
  have h53 := h35.sub h52 (tP49 c) rfl
  --> h53 : Ew X 0 (tP49 c) (Fd 0 (r ^ 2) z - 1 / 2 * omn r z √(r ^ 2 + z ^ 2))
  have h54 := h53.cast (v := kap r z (√(r ^ 2 + z ^ 2))) (by delta kap; /-> ⊢ Fd 0 (r ^ 2) z - 1 / 2 * omn r z √(r ^ 2 + z ^ 2) = Fd 0 (r ^ 2) z - omn r z √(r ^ 2 + z ^ 2) / 2 -/ ring1)
  --> h54 : Ew X 0 (tP49 c) (kap r z √(r ^ 2 + z ^ 2))
  have h55 := h21 1 (tP50 c) (tP51 c) rfl rfl
  --> h55 : Ew X 0 (tP51 c) (Pol (nn 1) (pc 1) (ft (r ^ 2) z - 1 / 2) (fu (r ^ 2) z))
  have h56 := h32.mul h55 (0) rfl (tP52 c) rfl
  --> h56 : Ew X 0 (tP52 c) (pwr 0 (r ^ 2) z * Pol (nn 1) (pc 1) (ft (r ^ 2) z - 1 / 2) (fu (r ^ 2) z))
  have h57 := h56.cast (Fd_eq 1 0 _ _ kd_1)
  --> h57 : Ew X 0 (tP52 c) (Fd 1 (r ^ 2) z)
  have h58 := h57.mul h0 (0) rfl (tP53 c) rfl
  --> h58 : Ew X 0 (tP53 c) (Fd 1 (r ^ 2) z * r)
  have h59 := Ew.cst X _ (tP54 c) rfl
  --> h59 : Ew X 0 (tP54 c) 2.266
  have h60 := h59.cast zn_0
  --> h60 : Ew X 0 (tP54 c) (zn 0)
  have h61 := h1.sub h60 (tP55 c) rfl
  --> h61 : Ew X 0 (tP55 c) (z - zn 0)
  have h62 := Ew.cst X _ (tP56 c) rfl
  --> h62 : Ew X 0 (tP56 c) (-2.683)
  have h63 := h62.cast zn_1
  --> h63 : Ew X 0 (tP56 c) (zn 1)
  have h64 := h1.sub h63 (tP57 c) rfl
  --> h64 : Ew X 0 (tP57 c) (z - zn 1)
  have h65 := h61.mul h64 (0) rfl (tP58 c) rfl
  --> h65 : Ew X 0 (tP58 c) ((z - zn 0) * (z - zn 1))
  have h66 := Ew.cst X _ (tP59 c) rfl
  --> h66 : Ew X 0 (tP59 c) (-5.932)
  have h67 := h66.cast zn_2
  --> h67 : Ew X 0 (tP59 c) (zn 2)
  have h68 := h1.sub h67 (tP60 c) rfl
  --> h68 : Ew X 0 (tP60 c) (z - zn 2)
  have h69 := Ew.cst X _ (tP61 c) rfl
  --> h69 : Ew X 0 (tP61 c) 4.916
  have h70 := h69.cast zn_3
  --> h70 : Ew X 0 (tP61 c) (zn 3)
  have h71 := h1.sub h70 (tP62 c) rfl
  --> h71 : Ew X 0 (tP62 c) (z - zn 3)
  have h72 := h68.mul h71 (0) rfl (tP63 c) rfl
  --> h72 : Ew X 0 (tP63 c) ((z - zn 2) * (z - zn 3))
  have h73 := h65.mul h72 (0) rfl (tP64 c) rfl
  --> h73 : Ew X 0 (tP64 c) ((z - zn 0) * (z - zn 1) * ((z - zn 2) * (z - zn 3)))
  have h74 := h73.cast (v := pi0 z) (by delta pi0; ring1)
  --> h74 : Ew X 0 (tP64 c) (pi0 z)
  have h75 := h8.cast (pwr_3 (r ^ 2) z)
  --> h75 : Ew X 0 (tP7 c) (pwr 3 (r ^ 2) z)
  have h76 := h21 2 (tP65 c) (tP66 c) rfl rfl
  --> h76 : Ew X 0 (tP66 c) (Pol (nn 2) (pc 2) (ft (r ^ 2) z - 1 / 2) (fu (r ^ 2) z))
  have h77 := h75.mul h76 (0) rfl (tP67 c) rfl
  --> h77 : Ew X 0 (tP67 c) (pwr 3 (r ^ 2) z * Pol (nn 2) (pc 2) (ft (r ^ 2) z - 1 / 2) (fu (r ^ 2) z))
  have h78 := h77.cast (Fd_eq 2 3 _ _ kd_2)
  --> h78 : Ew X 0 (tP67 c) (Fd 2 (r ^ 2) z)
  have h79 := h74.mul h78 (0) rfl (tP68 c) rfl
  --> h79 : Ew X 0 (tP68 c) (pi0 z * Fd 2 (r ^ 2) z)
  have h80 := h21 3 (tP69 c) (tP70 c) rfl rfl
  --> h80 : Ew X 0 (tP70 c) (Pol (nn 3) (pc 3) (ft (r ^ 2) z - 1 / 2) (fu (r ^ 2) z))
  have h81 := h28.mul h80 (0) rfl (tP71 c) rfl
  --> h81 : Ew X 0 (tP71 c) (pwr 1 (r ^ 2) z * Pol (nn 3) (pc 3) (ft (r ^ 2) z - 1 / 2) (fu (r ^ 2) z))
  have h82 := h81.cast (Fd_eq 3 1 _ _ kd_3)
  --> h82 : Ew X 0 (tP71 c) (Fd 3 (r ^ 2) z)
  have h83 := h3.mul h82 (0) rfl (tP72 c) rfl
  --> h83 : Ew X 0 (tP72 c) (r ^ 2 * Fd 3 (r ^ 2) z)
  have h84 := h79.add h83 (tP73 c) rfl
  --> h84 : Ew X 0 (tP73 c) (pi0 z * Fd 2 (r ^ 2) z + r ^ 2 * Fd 3 (r ^ 2) z)
  have h85 := h84.cast (v := fbz (r ^ 2) z) (by delta fbz; ring1)
  --> h85 : Ew X 0 (tP73 c) (fbz (r ^ 2) z)
  have h86 := h21 4 (tP74 c) (tP75 c) rfl rfl
  --> h86 : Ew X 0 (tP75 c) (Pol (nn 4) (pc 4) (ft (r ^ 2) z - 1 / 2) (fu (r ^ 2) z))
  have h87 := h28.mul h86 (0) rfl (tP76 c) rfl
  --> h87 : Ew X 0 (tP76 c) (pwr 1 (r ^ 2) z * Pol (nn 4) (pc 4) (ft (r ^ 2) z - 1 / 2) (fu (r ^ 2) z))
  have h88 := h87.cast (Fd_eq 4 1 _ _ kd_4)
  --> h88 : Ew X 0 (tP76 c) (Fd 4 (r ^ 2) z)
  exact ⟨_, _, _, _, _, h35, h54, h58, h85, h88, f1⟩
set_option maxHeartbeats 4000000 in
set_option maxRecDepth 20000 in
lemma T_ok (F : FactT) {j} (hj : j < eL) {X r z} (hx : Ew X 0 (fun k => tvar k 1 0 (gr 0)) r) (hy : Ew X 0 (fun k => tvar k 2 (gz j) (gz (j + 1))) z)
    (hr : 0 ≤ r) : OutOK r z := by
  obtain ⟨f0, f1, f2, f3, f4, f5, f6, f7, f8, f9⟩ := F j hj
  have h0 := @id (Ew X 0 (tT0 j) r) hx
  have h1 := @id (Ew X 0 (tT1 j) z) hy
  have h2 := h0.mul h0 (0) rfl (tT2 j) rfl
  have h3 := h2.cast (v := r ^ 2) (by ring1)
  have h4 := Ew.cst X _ (tT3 j) rfl
  have h5 := h1.add h4 (tT4 j) rfl
  have h6 := h5.sm _ (tT5 j) rfl
  have h7 := h3.sm _ (tT6 j) rfl
  have h8 := Ew.cst X _ (tT7 j) rfl
  have h9 := h8.add h7 (tT8 j) rfl
  have h10 := h6.mul h6 (0) rfl (tT9 j) rfl
  have h11 := h9.add h10 (tT10 j) rfl
  have h12 := h11.cast (v := lq (r ^ 2) z) (by delta lq; ring1)
  have h13 := h12.rs (0) rfl (tT11 j) (tT12 j) (tT13 j) rfl rfl rfl
  have h14 := h13.rs1 f0
  have h15 := h14.cast (v := ft (r ^ 2) z) (by delta ft; ring1)
  have h16 := Ew.cst X _ (tT14 j) rfl
  have h17 := h15.sub h16 (tT15 j) rfl
  have h18 := h17.cast (v := ft (r ^ 2) z - 1 / 2) (by ring1)
  have h19 := h6.mul h15 (0) rfl (tT16 j) rfl
  have h20 := h19.cast (v := fu (r ^ 2) z) (by delta fu; ring1)
  have h21 := h18.pol h20 (tT17 j) (tT18 j) (tT19 j) (tT20 j) (tT21 j) rfl rfl rfl rfl rfl
  have h22 := h12.cast (pwr_1 (sq_nonneg r) z)
  have h23 := h22.mul h15 (0) rfl (tT24 j) rfl
  have h24 := h23.cast (v := pwr 2 (r ^ 2) z) (pwr_s (sq_nonneg r) z 1)
  have h25 := h22.mul h24 (0) rfl (tT25 j) rfl
  have h26 := h25.cast (pwr_0 (sq_nonneg r) z)
  have h27 := h21 0 (tT22 j) (tT23 j) rfl rfl
  have h28 := h26.mul h27 (0) rfl (tT26 j) rfl
  have h29 := h28.cast (Fd_eq 0 0 _ _ kd_0)
  have h30 := h29.sm _ (tT27 j) rfl
  have h31 := h21 1 (tT28 j) (tT29 j) rfl rfl
  have h32 := h26.mul h31 (0) rfl (tT30 j) rfl
  have h33 := h32.cast (Fd_eq 1 0 _ _ kd_1)
  have h34 := h21 7 (tT31 j) (tT32 j) rfl rfl
  have h35 := h24.mul h34 (0) rfl (tT33 j) rfl
  have h36 := h35.cast (Fd_eq 7 2 _ _ kd_7)
  have h37 := h3.mul h36 (0) rfl (tT34 j) rfl
  have h38 := h37.sm _ (tT35 j) rfl
  have h39 := h33.add h38 (tT36 j) rfl
  have h40 := h39.cast (v := J11 r z) (by delta J11; ring1)
  have h41 := h30.add h40 (tT37 j) rfl
  have h42 := h41.cast (v := A11 r z) (by delta A11; ring1)
  have h43 := h21 8 (tT38 j) (tT39 j) rfl rfl
  have h44 := h22.mul h43 (0) rfl (tT40 j) rfl
  have h45 := h44.cast (Fd_eq 8 1 _ _ kd_8)
  have h46 := h45.sm _ (tT41 j) rfl
  have h47 := Ew.cst X _ (tT42 j) rfl
  have h48 := h47.cast zn_0
  have h49 := h1.sub h48 (tT43 j) rfl
  have h50 := Ew.cst X _ (tT44 j) rfl
  have h51 := h50.cast zn_1
  have h52 := h1.sub h51 (tT45 j) rfl
  have h53 := h49.mul h52 (0) rfl (tT46 j) rfl
  have h54 := Ew.cst X _ (tT47 j) rfl
  have h55 := h54.cast zn_2
  have h56 := h1.sub h55 (tT48 j) rfl
  have h57 := Ew.cst X _ (tT49 j) rfl
  have h58 := h57.cast zn_3
  have h59 := h1.sub h58 (tT50 j) rfl
  have h60 := h56.mul h59 (0) rfl (tT51 j) rfl
  have h61 := h53.mul h60 (0) rfl (tT52 j) rfl
  have h62 := h61.cast (v := pi0 z) (by delta pi0; ring1)
  have h63 := h8.cast (pwr_3 (r ^ 2) z)
  have h64 := h63.mul h15 (0) rfl (tT55 j) rfl
  have h65 := h64.cast (v := pwr 4 (r ^ 2) z) (pwr_s (sq_nonneg r) z 3)
  have h66 := h65.mul h15 (0) rfl (tT56 j) rfl
  have h67 := h66.cast (v := pwr 5 (r ^ 2) z) (pwr_s (sq_nonneg r) z 4)
  have h68 := h21 9 (tT53 j) (tT54 j) rfl rfl
  have h69 := h67.mul h68 (0) rfl (tT57 j) rfl
  have h70 := h69.cast (Fd_eq 9 5 _ _ kd_9)
  have h71 := h62.mul h70 (0) rfl (tT58 j) rfl
  have h72 := h46.add h71 (tT59 j) rfl
  have h73 := h21 3 (tT60 j) (tT61 j) rfl rfl
  have h74 := h22.mul h73 (0) rfl (tT62 j) rfl
  have h75 := h74.cast (Fd_eq 3 1 _ _ kd_3)
  have h76 := h72.add h75 (tT63 j) rfl
  have h77 := h21 11 (tT64 j) (tT65 j) rfl rfl
  have h78 := h63.mul h77 (0) rfl (tT66 j) rfl
  have h79 := h78.cast (Fd_eq 11 3 _ _ kd_11)
  have h80 := h3.mul h79 (0) rfl (tT67 j) rfl
  have h81 := h76.add h80 (tT68 j) rfl
  have h82 := h0.mul h81 (0) rfl (tT69 j) rfl
  have h83 := h82.cast (v := J12 r z) (by delta J12 bzs; ring1)
  have h84 := h49.add h52 (tT70 j) rfl
  have h85 := h84.mul h60 (0) rfl (tT71 j) rfl
  have h86 := h56.add h59 (tT72 j) rfl
  have h87 := h53.mul h86 (0) rfl (tT73 j) rfl
  have h88 := h85.add h87 (tT74 j) rfl
  have h89 := h88.cast (v := pi1 z) (by delta pi1; ring1)
  have h90 := h21 2 (tT75 j) (tT76 j) rfl rfl
  have h91 := h63.mul h90 (0) rfl (tT77 j) rfl
  have h92 := h91.cast (Fd_eq 2 3 _ _ kd_2)
  have h93 := h89.mul h92 (0) rfl (tT78 j) rfl
  have h94 := h21 10 (tT79 j) (tT80 j) rfl rfl
  have h95 := h65.mul h94 (0) rfl (tT81 j) rfl
  have h96 := h95.cast (Fd_eq 10 4 _ _ kd_10)
  have h97 := h62.mul h96 (0) rfl (tT82 j) rfl
  have h98 := h93.add h97 (tT83 j) rfl
  have h99 := h21 12 (tT84 j) (tT85 j) rfl rfl
  have h100 := h24.mul h99 (0) rfl (tT86 j) rfl
  have h101 := h100.cast (Fd_eq 12 2 _ _ kd_12)
  have h102 := h3.mul h101 (0) rfl (tT87 j) rfl
  have h103 := h98.add h102 (tT88 j) rfl
  have h104 := h103.cast (v := bzz (r ^ 2) z) (by delta bzz; ring1)
  have h105 := h30.add h104 (tT89 j) rfl
  have h106 := h105.cast (v := A22 r z) (by delta A22; ring1)
  have h107 := h30.add h33 (tT90 j) rfl
  have h108 := h107.cast (v := A33 r z) (by delta A33; ring1)
  have h109 := h21 5 (tT91 j) (tT92 j) rfl rfl
  have h110 := h24.mul h109 (0) rfl (tT93 j) rfl
  have h111 := h110.cast (Fd_eq 5 2 _ _ kd_5)
  … (25 more lines like those above)
  have h137 := h8.add h136 (tT118 j) rfl
  have h138 := h137.cast (v := 1 + cn 13 ^ 2 * r ^ 2) (by ring1)
  have h139 := h138.rs (0) rfl (tT119 j) (tT120 j) (tT121 j) rfl rfl rfl
  have h140 := h139.rs1 f1
  have h141 := h140.cast (v := fq r) (by delta fq; ring1)
  have h142 := h141.sm _ (tT122 j) rfl
  have h143 := h135.add h142 (tT123 j) rfl
  have h144 := h143.cast (v := ct1 r z) (by delta ct1 fHs; ring1)
  have h145 := h21 6 (tT124 j) (tT125 j) rfl rfl
  have h146 := h22.mul h145 (0) rfl (tT126 j) rfl
  have h147 := h146.cast (Fd_eq 6 1 _ _ kd_6)
  … (15 more lines like those above)
  have h163 := h162.sm _ (tT142 j) rfl
  have h164 := h163.cast (v := pi2 z) (by delta pi2; ring1)
  have h165 := h164.mul h92 (0) rfl (tT143 j) rfl
  have h166 := h159.add h165 (tT144 j) rfl
  have h167 := h89.mul h96 (0) rfl (tT145 j) rfl
  have h168 := h167.sm _ (tT146 j) rfl
  have h169 := h166.add h168 (tT147 j) rfl
  have h170 := h21 26 (tT148 j) (tT149 j) rfl rfl
  have h171 := h67.mul h170 (0) rfl (tT150 j) rfl
  have h172 := h171.cast (Fd_eq 26 5 _ _ kd_26)
  have h173 := h62.mul h172 (0) rfl (tT151 j) rfl
  have h174 := h169.add h173 (tT152 j) rfl
  have h175 := h174.sm _ (tT153 j) rfl
  have h176 := h175.cast (v := ct2 r z) (by delta ct2 fHz; ring1)
  have h177 := h42.mul h106 (0) rfl (tT154 j) rfl
  have h178 := h83.mul h83 (0) rfl (tT155 j) rfl
  have h179 := h177.sub h178 (tT156 j) rfl
  have h180 := h179.cast (v := dtA r z) (by delta dtA; ring1)
  have h181 := h144.mul h144 (0) rfl (tT157 j) rfl
  have h182 := h106.mul h181 (0) rfl (tT158 j) rfl
  have h183 := h144.mul h176 (0) rfl (tT159 j) rfl
  have h184 := h83.mul h183 (0) rfl (tT160 j) rfl
  have h185 := h184.sm _ (tT161 j) rfl
  have h186 := h182.sub h185 (tT162 j) rfl
  have h187 := h176.mul h176 (0) rfl (tT163 j) rfl
  have h188 := h42.mul h187 (0) rfl (tT164 j) rfl
  have h189 := h186.add h188 (tT165 j) rfl
  have h190 := h189.cast (v := adj r z) (by delta adj; ring1)
  have h191 := h52.mul h60 (0) rfl (tT166 j) rfl
  have h192 := h191.mul h92 (0) rfl (tT167 j) rfl
  have h193 := h29.add h192 (tT168 j) rfl
  have h194 := h49.mul h75 (0) rfl (tT169 j) rfl
  have h195 := h33.add h194 (tT170 j) rfl
  have h196 := h195.sub h192 (tT171 j) rfl
  have h197 := h49.mul h49 (0) rfl (tT172 j) rfl
  have h198 := h3.add h197 (tT173 j) rfl
  have h199 := h198.cast (v := dq 0 r z) (by delta dq; ring1)
  have h200 := h199.rs (0) rfl (tT174 j) (tT175 j) (tT176 j) rfl rfl rfl
  have h201 := h0.mul h200 (0) rfl (tT177 j) rfl
  have h202 := h201.unit ⟨hr, dq_ge 0 r z⟩ (tT178 j) rfl
  have h203 := h202.mul h202 (0) rfl (tT179 j) rfl
  have h204 := h196.mul h203 (0) rfl (tT180 j) rfl
  have h205 := h193.add h204 (tT181 j) rfl
  have h206 := h205.cast (v := Br 0 r z) (by rw [Br, pk_0]; ring1)
  have h207 := h49.mul h60 (0) rfl (tT182 j) rfl
  have h208 := h207.mul h92 (0) rfl (tT183 j) rfl
  have h209 := h29.add h208 (tT184 j) rfl
  have h210 := h52.mul h75 (0) rfl (tT185 j) rfl
  have h211 := h33.add h210 (tT186 j) rfl
  have h212 := h211.sub h208 (tT187 j) rfl
  have h213 := h52.mul h52 (0) rfl (tT188 j) rfl
  have h214 := h3.add h213 (tT189 j) rfl
  have h215 := h214.cast (v := dq 1 r z) (by delta dq; ring1)
  have h216 := h215.rs (0) rfl (tT190 j) (tT191 j) (tT192 j) rfl rfl rfl
  have h217 := h0.mul h216 (0) rfl (tT193 j) rfl
  have h218 := h217.unit ⟨hr, dq_ge 1 r z⟩ (tT194 j) rfl
  have h219 := h218.mul h218 (0) rfl (tT195 j) rfl
  have h220 := h212.mul h219 (0) rfl (tT196 j) rfl
  have h221 := h209.add h220 (tT197 j) rfl
  have h222 := h221.cast (v := Br 1 r z) (by rw [Br, pk_1]; ring1)
  have h223 := h59.mul h53 (0) rfl (tT198 j) rfl
  have h224 := h223.mul h92 (0) rfl (tT199 j) rfl
  have h225 := h29.add h224 (tT200 j) rfl
  have h226 := h56.mul h75 (0) rfl (tT201 j) rfl
  have h227 := h33.add h226 (tT202 j) rfl
  have h228 := h227.sub h224 (tT203 j) rfl
  have h229 := h56.mul h56 (0) rfl (tT204 j) rfl
  have h230 := h3.add h229 (tT205 j) rfl
  have h231 := h230.cast (v := dq 2 r z) (by delta dq; ring1)
  have h232 := h231.rs (0) rfl (tT206 j) (tT207 j) (tT208 j) rfl rfl rfl
  have h233 := h0.mul h232 (0) rfl (tT209 j) rfl
  have h234 := h233.unit ⟨hr, dq_ge 2 r z⟩ (tT210 j) rfl
  have h235 := h234.mul h234 (0) rfl (tT211 j) rfl
  have h236 := h228.mul h235 (0) rfl (tT212 j) rfl
  have h237 := h225.add h236 (tT213 j) rfl
  have h238 := h237.cast (v := Br 2 r z) (by rw [Br, pk_2]; ring1)
  have h239 := h56.mul h53 (0) rfl (tT214 j) rfl
  have h240 := h239.mul h92 (0) rfl (tT215 j) rfl
  have h241 := h29.add h240 (tT216 j) rfl
  … (35 more lines like those above)
  have h277 := h273.add h276 (tT252 j) rfl
  have h278 := h277.cast (v := M00 (cn 12) r z) (by rw [M00, Uf, Yc, qn_0, qn_1, qn_2, qn_3]; ring1)
  have h279 := h278.mul h180 (0) rfl (tT253 j) rfl
  have h280 := h0.mul h190 (0) rfl (tT254 j) rfl
  have h281 := h279.sub h280 (tT255 j) rfl
  exact ⟨Yc_nn (h206.pos f5) (h222.pos f6) (h238.pos f7) (h254.pos f8), FO_nn hr ⟨h42.pos f2, h179.pos f3⟩ (h108.pos f4) (h281.pos f9).le⟩
set_option maxHeartbeats 4000000 in
set_option maxRecDepth 20000 in
lemma F_ok (F : FactF) {j} (hj : j < eL) {i} (hi : i < eN) {X r z} (hx : Ew X 0 (fun k => tvar k 1 (gr i) (gr (i + 1))) r) (hy : Ew X 0 (fun k => tvar k 2 (gz j) (gz (j + 1))) z)
    (hr : 0 ≤ r) : 0 ≤ Yc r z ∧ Ew X 0 (fco 0 j i) (M00 (cn 12) r z) ∧ Ew X 0 (fco 1 j i) (r * ct1 r z) ∧ Ew X 0 (fco 2 j i) (r * ct2 r z) ∧ Ew X 0 (fco 3 j i) (r * A11 r z) ∧ Ew X 0 (fco 4 j i) (r * J12 r z) ∧ Ew X 0 (fco 5 j i) (r * A22 r z) ∧ Ew X 0 (fco 6 j i) (A33 r z / r) := by
  obtain ⟨f0, f1, f2, f3, f4, f5, f6⟩ := F j hj i hi
  have h0 := @id (Ew X 0 (tF0 j i) r) hx
  have h1 := @id (Ew X 0 (tF1 j i) z) hy
  have h2 := h0.mul h0 (0) rfl (tF2 j i) rfl
  have h3 := h2.cast (v := r ^ 2) (by ring1)
  have h4 := Ew.cst X _ (tF3 j i) rfl
  have h5 := h1.add h4 (tF4 j i) rfl
  have h6 := h5.sm _ (tF5 j i) rfl
  have h7 := h3.sm _ (tF6 j i) rfl
  have h8 := Ew.cst X _ (tF7 j i) rfl
  have h9 := h8.add h7 (tF8 j i) rfl
  have h10 := h6.mul h6 (0) rfl (tF9 j i) rfl
  have h11 := h9.add h10 (tF10 j i) rfl
  have h12 := h11.cast (v := lq (r ^ 2) z) (by delta lq; ring1)
  have h13 := h12.rs (0) rfl (tF11 j i) (tF12 j i) (tF13 j i) rfl rfl rfl
  have h14 := h13.rs1 f0
  have h15 := h14.cast (v := ft (r ^ 2) z) (by delta ft; ring1)
  have h16 := Ew.cst X _ (tF14 j i) rfl
  have h17 := h15.sub h16 (tF15 j i) rfl
  have h18 := h17.cast (v := ft (r ^ 2) z - 1 / 2) (by ring1)
  have h19 := h6.mul h15 (0) rfl (tF16 j i) rfl
  have h20 := h19.cast (v := fu (r ^ 2) z) (by delta fu; ring1)
  have h21 := h18.pol h20 (tF17 j i) (tF18 j i) (tF19 j i) (tF20 j i) (tF21 j i) rfl rfl rfl rfl rfl
  have h22 := h12.cast (pwr_1 (sq_nonneg r) z)
  have h23 := h22.mul h15 (0) rfl (tF24 j i) rfl
  have h24 := h23.cast (v := pwr 2 (r ^ 2) z) (pwr_s (sq_nonneg r) z 1)
  have h25 := h22.mul h24 (0) rfl (tF25 j i) rfl
  have h26 := h25.cast (pwr_0 (sq_nonneg r) z)
  have h27 := h21 0 (tF22 j i) (tF23 j i) rfl rfl
  have h28 := h26.mul h27 (0) rfl (tF26 j i) rfl
  have h29 := h28.cast (Fd_eq 0 0 _ _ kd_0)
  have h30 := h29.sm _ (tF27 j i) rfl
  have h31 := h21 1 (tF28 j i) (tF29 j i) rfl rfl
  have h32 := h26.mul h31 (0) rfl (tF30 j i) rfl
  have h33 := h32.cast (Fd_eq 1 0 _ _ kd_1)
  have h34 := h21 7 (tF31 j i) (tF32 j i) rfl rfl
  have h35 := h24.mul h34 (0) rfl (tF33 j i) rfl
  have h36 := h35.cast (Fd_eq 7 2 _ _ kd_7)
  have h37 := h3.mul h36 (0) rfl (tF34 j i) rfl
  have h38 := h37.sm _ (tF35 j i) rfl
  have h39 := h33.add h38 (tF36 j i) rfl
  have h40 := h39.cast (v := J11 r z) (by delta J11; ring1)
  have h41 := h30.add h40 (tF37 j i) rfl
  have h42 := h41.cast (v := A11 r z) (by delta A11; ring1)
  have h43 := h21 8 (tF38 j i) (tF39 j i) rfl rfl
  have h44 := h22.mul h43 (0) rfl (tF40 j i) rfl
  have h45 := h44.cast (Fd_eq 8 1 _ _ kd_8)
  have h46 := h45.sm _ (tF41 j i) rfl
  have h47 := Ew.cst X _ (tF42 j i) rfl
  have h48 := h47.cast zn_0
  have h49 := h1.sub h48 (tF43 j i) rfl
  have h50 := Ew.cst X _ (tF44 j i) rfl
  have h51 := h50.cast zn_1
  have h52 := h1.sub h51 (tF45 j i) rfl
  have h53 := h49.mul h52 (0) rfl (tF46 j i) rfl
  have h54 := Ew.cst X _ (tF47 j i) rfl
  have h55 := h54.cast zn_2
  have h56 := h1.sub h55 (tF48 j i) rfl
  have h57 := Ew.cst X _ (tF49 j i) rfl
  have h58 := h57.cast zn_3
  have h59 := h1.sub h58 (tF50 j i) rfl
  have h60 := h56.mul h59 (0) rfl (tF51 j i) rfl
  have h61 := h53.mul h60 (0) rfl (tF52 j i) rfl
  have h62 := h61.cast (v := pi0 z) (by delta pi0; ring1)
  have h63 := h8.cast (pwr_3 (r ^ 2) z)
  have h64 := h63.mul h15 (0) rfl (tF55 j i) rfl
  have h65 := h64.cast (v := pwr 4 (r ^ 2) z) (pwr_s (sq_nonneg r) z 3)
  have h66 := h65.mul h15 (0) rfl (tF56 j i) rfl
  have h67 := h66.cast (v := pwr 5 (r ^ 2) z) (pwr_s (sq_nonneg r) z 4)
  have h68 := h21 9 (tF53 j i) (tF54 j i) rfl rfl
  have h69 := h67.mul h68 (0) rfl (tF57 j i) rfl
  have h70 := h69.cast (Fd_eq 9 5 _ _ kd_9)
  have h71 := h62.mul h70 (0) rfl (tF58 j i) rfl
  have h72 := h46.add h71 (tF59 j i) rfl
  have h73 := h21 3 (tF60 j i) (tF61 j i) rfl rfl
  have h74 := h22.mul h73 (0) rfl (tF62 j i) rfl
  have h75 := h74.cast (Fd_eq 3 1 _ _ kd_3)
  have h76 := h72.add h75 (tF63 j i) rfl
  have h77 := h21 11 (tF64 j i) (tF65 j i) rfl rfl
  have h78 := h63.mul h77 (0) rfl (tF66 j i) rfl
  have h79 := h78.cast (Fd_eq 11 3 _ _ kd_11)
  have h80 := h3.mul h79 (0) rfl (tF67 j i) rfl
  have h81 := h76.add h80 (tF68 j i) rfl
  have h82 := h0.mul h81 (0) rfl (tF69 j i) rfl
  have h83 := h82.cast (v := J12 r z) (by delta J12 bzs; ring1)
  have h84 := h49.add h52 (tF70 j i) rfl
  have h85 := h84.mul h60 (0) rfl (tF71 j i) rfl
  have h86 := h56.add h59 (tF72 j i) rfl
  have h87 := h53.mul h86 (0) rfl (tF73 j i) rfl
  have h88 := h85.add h87 (tF74 j i) rfl
  have h89 := h88.cast (v := pi1 z) (by delta pi1; ring1)
  have h90 := h21 2 (tF75 j i) (tF76 j i) rfl rfl
  have h91 := h63.mul h90 (0) rfl (tF77 j i) rfl
  have h92 := h91.cast (Fd_eq 2 3 _ _ kd_2)
  have h93 := h89.mul h92 (0) rfl (tF78 j i) rfl
  have h94 := h21 10 (tF79 j i) (tF80 j i) rfl rfl
  have h95 := h65.mul h94 (0) rfl (tF81 j i) rfl
  have h96 := h95.cast (Fd_eq 10 4 _ _ kd_10)
  have h97 := h62.mul h96 (0) rfl (tF82 j i) rfl
  have h98 := h93.add h97 (tF83 j i) rfl
  have h99 := h21 12 (tF84 j i) (tF85 j i) rfl rfl
  have h100 := h24.mul h99 (0) rfl (tF86 j i) rfl
  have h101 := h100.cast (Fd_eq 12 2 _ _ kd_12)
  have h102 := h3.mul h101 (0) rfl (tF87 j i) rfl
  have h103 := h98.add h102 (tF88 j i) rfl
  have h104 := h103.cast (v := bzz (r ^ 2) z) (by delta bzz; ring1)
  have h105 := h30.add h104 (tF89 j i) rfl
  have h106 := h105.cast (v := A22 r z) (by delta A22; ring1)
  have h107 := h30.add h33 (tF90 j i) rfl
  have h108 := h107.cast (v := A33 r z) (by delta A33; ring1)
  have h109 := h0.rs (0) rfl (tF91 j i) (tF92 j i) (tF93 j i) rfl rfl rfl
  have h110 := h109.rs1 f1
  have h111 := h21 4 (tF94 j i) (tF95 j i) rfl rfl
  have h112 := h22.mul h111 (0) rfl (tF96 j i) rfl
  have h113 := h112.cast (Fd_eq 4 1 _ _ kd_4)
  have h114 := Ew.cst X _ (tF97 j i) rfl
  have h115 := h113.sub h114 (tF98 j i) rfl
  have h116 := h0.mul h115 (0) rfl (tF99 j i) rfl
  have h117 := h52.mul h60 (0) rfl (tF100 j i) rfl
  have h118 := h117.mul h92 (0) rfl (tF101 j i) rfl
  have h119 := h29.add h118 (tF102 j i) rfl
  have h120 := h49.mul h75 (0) rfl (tF103 j i) rfl
  have h121 := h33.add h120 (tF104 j i) rfl
  have h122 := h121.sub h118 (tF105 j i) rfl
  have h123 := h49.mul h49 (0) rfl (tF106 j i) rfl
  have h124 := h3.add h123 (tF107 j i) rfl
  have h125 := h124.cast (v := dq 0 r z) (by delta dq; ring1)
  have h126 := h125.rs (0) rfl (tF108 j i) (tF109 j i) (tF110 j i) rfl rfl rfl
  have h127 := h0.mul h126 (0) rfl (tF111 j i) rfl
  have h128 := h127.unit ⟨hr, dq_ge 0 r z⟩ (tF112 j i) rfl
  have h129 := h128.mul h128 (0) rfl (tF113 j i) rfl
  have h130 := h122.mul h129 (0) rfl (tF114 j i) rfl
  have h131 := h119.add h130 (tF115 j i) rfl
  have h132 := h131.cast (v := Br 0 r z) (by rw [Br, pk_0]; ring1)
  have h133 := h132.mul h128 (0) rfl (tF116 j i) rfl
  have h134 := h133.sm _ (tF117 j i) rfl
  have h135 := h49.mul h60 (0) rfl (tF118 j i) rfl
  have h136 := h135.mul h92 (0) rfl (tF119 j i) rfl
  have h137 := h29.add h136 (tF120 j i) rfl
  have h138 := h52.mul h75 (0) rfl (tF121 j i) rfl
  have h139 := h33.add h138 (tF122 j i) rfl
  have h140 := h139.sub h136 (tF123 j i) rfl
  have h141 := h52.mul h52 (0) rfl (tF124 j i) rfl
  have h142 := h3.add h141 (tF125 j i) rfl
  have h143 := h142.cast (v := dq 1 r z) (by delta dq; ring1)
  have h144 := h143.rs (0) rfl (tF126 j i) (tF127 j i) (tF128 j i) rfl rfl rfl
  have h145 := h0.mul h144 (0) rfl (tF129 j i) rfl
  have h146 := h145.unit ⟨hr, dq_ge 1 r z⟩ (tF130 j i) rfl
  have h147 := h146.mul h146 (0) rfl (tF131 j i) rfl
  have h148 := h140.mul h147 (0) rfl (tF132 j i) rfl
  have h149 := h137.add h148 (tF133 j i) rfl
  have h150 := h149.cast (v := Br 1 r z) (by rw [Br, pk_1]; ring1)
  have h151 := h150.mul h146 (0) rfl (tF134 j i) rfl
  have h152 := h151.sm _ (tF135 j i) rfl
  have h153 := h59.mul h53 (0) rfl (tF136 j i) rfl
  have h154 := h153.mul h92 (0) rfl (tF137 j i) rfl
  have h155 := h29.add h154 (tF138 j i) rfl
  have h156 := h56.mul h75 (0) rfl (tF139 j i) rfl
  have h157 := h33.add h156 (tF140 j i) rfl
  have h158 := h157.sub h154 (tF141 j i) rfl
  have h159 := h56.mul h56 (0) rfl (tF142 j i) rfl
  have h160 := h3.add h159 (tF143 j i) rfl
  have h161 := h160.cast (v := dq 2 r z) (by delta dq; ring1)
  have h162 := h161.rs (0) rfl (tF144 j i) (tF145 j i) (tF146 j i) rfl rfl rfl
  have h163 := h0.mul h162 (0) rfl (tF147 j i) rfl
  have h164 := h163.unit ⟨hr, dq_ge 2 r z⟩ (tF148 j i) rfl
  have h165 := h164.mul h164 (0) rfl (tF149 j i) rfl
  have h166 := h158.mul h165 (0) rfl (tF150 j i) rfl
  have h167 := h155.add h166 (tF151 j i) rfl
  have h168 := h167.cast (v := Br 2 r z) (by rw [Br, pk_2]; ring1)
  have h169 := h168.mul h164 (0) rfl (tF152 j i) rfl
  have h170 := h169.sm _ (tF153 j i) rfl
  have h171 := h56.mul h53 (0) rfl (tF154 j i) rfl
  … (23 more lines like those above)
  have h195 := h8.add h194 (tF178 j i) rfl
  have h196 := h195.cast (v := 1 + cn 13 ^ 2 * r ^ 2) (by ring1)
  have h197 := h196.rs (0) rfl (tF179 j i) (tF180 j i) (tF181 j i) rfl rfl rfl
  have h198 := h197.rs1 f2
  have h199 := h198.cast (v := fq r) (by delta fq; ring1)
  have h200 := h199.mul h199 (0) rfl (tF182 j i) rfl
  have h201 := h200.mul h199 (0) rfl (tF183 j i) rfl
  have h202 := h201.sm _ (tF184 j i) rfl
  have h203 := h193.add h202 (tF185 j i) rfl
  have h204 := h203.cast (v := M00 (cn 12) r z) (by rw [M00, Uf, Yc, qn_0, qn_1, qn_2, qn_3]; ring1)
  have h205 := h21 5 (tF186 j i) (tF187 j i) rfl rfl
  have h206 := h24.mul h205 (0) rfl (tF188 j i) rfl
  have h207 := h206.cast (Fd_eq 5 2 _ _ kd_5)
  … (25 more lines like those above)
  have h233 := h231.add h232 (tF213 j i) rfl
  have h234 := h233.cast (v := ct1 r z) (by delta ct1 fHs; ring1)
  have h235 := h21 6 (tF214 j i) (tF215 j i) rfl rfl
  have h236 := h22.mul h235 (0) rfl (tF216 j i) rfl
  have h237 := h236.cast (Fd_eq 6 1 _ _ kd_6)
  … (15 more lines like those above)
  have h253 := h252.sm _ (tF232 j i) rfl
  have h254 := h253.cast (v := pi2 z) (by delta pi2; ring1)
  have h255 := h254.mul h92 (0) rfl (tF233 j i) rfl
  have h256 := h249.add h255 (tF234 j i) rfl
  have h257 := h89.mul h96 (0) rfl (tF235 j i) rfl
  have h258 := h257.sm _ (tF236 j i) rfl
  have h259 := h256.add h258 (tF237 j i) rfl
  have h260 := h21 26 (tF238 j i) (tF239 j i) rfl rfl
  have h261 := h67.mul h260 (0) rfl (tF240 j i) rfl
  have h262 := h261.cast (Fd_eq 26 5 _ _ kd_26)
  have h263 := h62.mul h262 (0) rfl (tF241 j i) rfl
  have h264 := h259.add h263 (tF242 j i) rfl
  have h265 := h264.sm _ (tF243 j i) rfl
  have h266 := h265.cast (v := ct2 r z) (by delta ct2 fHz; ring1)
  have h267 := h0.mul h234 (0) rfl (tF244 j i) rfl
  have h268 := h0.mul h266 (0) rfl (tF245 j i) rfl
  have h269 := h0.mul h42 (0) rfl (tF246 j i) rfl
  have h270 := h0.mul h83 (0) rfl (tF247 j i) rfl
  have h271 := h0.mul h106 (0) rfl (tF248 j i) rfl
  have h272 := h110.mul h110 (0) rfl (tF249 j i) rfl
  have h273 := h108.mul h272 (0) rfl (tF250 j i) rfl
  have h274 := h273.cast (inv_rs hr _)
  rw [show fco 0 j i = (tF185 j i) from funext fun _ => by simp [fco], show fco 1 j i = (tF244 j i) from funext fun _ => by simp [fco], show fco 2 j i = (tF245 j i) from funext fun _ => by simp [fco], show fco 3 j i = (tF246 j i) from funext fun _ => by simp [fco], show fco 4 j i = (tF247 j i) from funext fun _ => by simp [fco], show fco 5 j i = (tF248 j i) from funext fun _ => by simp [fco], show fco 6 j i = (tF250 j i) from funext fun _ => by simp [fco]]
  exact ⟨Yc_nn (h132.pos f3) (h150.pos f4) (h168.pos f5) (h186.pos f6), h204, h267, h268, h269, h270, h271, h274⟩
end PartD1

section PartC7
open Numerics Finset
def mat4 (m : ℕ → ℝ) (p q : ℕ) : ℝ := if p < 3 ∧ q < 3 then m (ix3 p q) else if p = q then m 6 else 0
lemma Qd_mat4 (m v) : Qd 4 (mat4 m) v = Q7 (m 0) (m 1) (m 2) (m 3) (m 4) (m 5) (m 6) v := by simp [Qd, mat4, ix3, sum_range_succ, Q7]; /-> ⊢ v 0 * m 0 * v 0 + v 0 * m 1 * v 1 + v 0 * m 2 * v 2 + (v 1 * m 1 * v 0 + v 1 * m 3 * v 1 + v 1 * m 4 * v 2) + (v 2 * m 2 * v 0 + v 2 * m 4 * v 1 + v 2 * m 5 * v 2) + v 3 * m 6 * v 3 = m 0 * v 0 ^ 2 + 2 * m 1 * v 0 * v 1 + 2 * m 2 * v 0 * v 2 + m 3 * v 1 ^ 2 + 2 * m 4 * v 1 * v 2 + m 5 * v 2 ^ 2 + m 6 * v 3 ^ 2 -/ ring
lemma Ew.lin {X a v} (h : Ew X 0 a v) : ∃ e, |e| ≤ teps (a 3) (a 4) (a 5) (a 6) ∧ v = tmid (a 0) (a 3) (a 5) + X.x * a 1 + X.y * a 2 + e := by
  obtain ⟨e, he, rfl⟩ := h.e0
  --> e : ℝ;  he : |e| ≤ a 6;  h : Ew X 0 a (a 0 + tL X a + tQ X a + e)
  --> ⊢ ∃ e_1, |e_1| ≤ teps (a 3) (a 4) (a 5) (a 6) ∧ a 0 + tL X a + tQ X a + e = … + e_1
  have S {x : ℝ} (h : |x| ≤ 1) : |x ^ 2 - 1 / 2| ≤ 1 / 2 := abs_le.2 ⟨by linarith only [sq_nonneg x], by linarith only [(sq_le_one_iff_abs_le_one x).2 h]⟩
  refine ⟨_, (ab_a (ab_a (ab_a (ab_m (le_refl |a 3|) (S X.hx)) (ab_1 (ab_1 (le_refl |a 4|) X.hx) X.hy)) (ab_m (le_refl |a 5|) (S X.hy))) he).trans_eq (by rw [teps]; ring), ?_⟩
  --> ⊢ a 0 + tL X a + tQ X a + e = … + (a 3 * (X.x ^ 2 - 1 / 2) + a 4 * X.x * X.y + a 5 * (X.y ^ 2 - 1 / 2) + e)
  rw [tmid, tL, tQ]; /-> ⊢ a 0 + (a 1 * X.x + a 2 * X.y) + (a 3 * X.x * X.x + a 4 * X.x * X.y + a 5 * X.y * X.y) + e = a 0 + (a 3 + a 5) / 2 + X.x * a 1 + X.y * a 2 + … -/ ring
lemma crs_le {e E l : ℝ} (h : |e| ≤ E) (l0 : 0 < l) (u v : ℝ) : 0 ≤ 2 * e * u * v + E / l * u ^ 2 + E * l * v ^ 2 := by
  have a : 0 ≤ E + e := by linarith [neg_abs_le e]
  have b : 0 ≤ E - e := by linarith [le_abs_self e]
  calc _ ≤ ((E + e) * (u + l * v) ^ 2 + (E - e) * (u - l * v) ^ 2) / (2 * l) := by positivity
    _ = _ := by field_simp; /-> ⊢ (E + e) * (u + l * v) ^ 2 + (E - e) * (u - l * v) ^ 2 = 2 * (u * (e * l * v * 2 + E * u) + E * l ^ 2 * v ^ 2) -/ ring
lemma aff_nn {a b x : ℝ} (ha : 0 ≤ a) (hb : 0 ≤ b) (h : |x| ≤ 1) : 0 ≤ aff a b x := by obtain ⟨_, _⟩ := abs_le.1 h; rw [aff]; /-> left✝ : -1 ≤ x;  right✝ : x ≤ 1  ⊢ 0 ≤ (a + b) / 2 + (b - a) / 2 * x -/ nlinarith
lemma minorant (F : FactF) {j i} (hj : j < eL) (hi : i < eN) (g0 : 0 < gr i) (g1 : 0 < gr (i + 1)) {x y Z : ℝ} (hx : |x| ≤ 1) (hy : |y| ≤ 1) (hZ : Z ≤ cn 12) (v) :
    Qa (fun d => mat4 (mco j i d)) x y v ≤ FO Z (aff (gr i) (gr (i + 1)) x) (aff (gz j) (gz (j + 1)) y) v := by
  have r0 := aff_nn g0.le g1.le hx
  --> r0 : 0 ≤ aff (gr i) (gr (i + 1)) x
  let X : Cx := ⟨x, y, 1, hx, hy, one_pos⟩
  obtain ⟨Y, h0, h1, h2, h3, h4, h5, h6⟩ := F_ok F hj hi (r := aff _ _ x) (z := aff _ _ y) (Ew.vx X _ _) (Ew.vy X _ _) r0
  --> Y : 0 ≤ Yc (aff (gr i) (gr (i + 1)) x) (aff (gz j) (gz (j + 1)) y)
  --> h0 : Ew X 0 (fco 0 j i) (M00 (cn 12) (aff (gr i) (gr (i + 1)) x) (aff (gz j) (gz (j + 1)) y))
  --> h1 : Ew X 0 (fco 1 j i) (aff (gr i) (gr (i + 1)) x * ct1 (aff (gr i) (gr (i + 1)) x) (aff (gz j) (gz (j + 1)) y))
  --> h2 : Ew X 0 (fco 2 j i) (aff (gr i) (gr (i + 1)) x * ct2 (aff (gr i) (gr (i + 1)) x) (aff (gz j) (gz (j + 1)) y))
  --> h3 : Ew X 0 (fco 3 j i) (aff (gr i) (gr (i + 1)) x * A11 (aff (gr i) (gr (i + 1)) x) (aff (gz j) (gz (j + 1)) y))
  --> h4 : Ew X 0 (fco 4 j i) (aff (gr i) (gr (i + 1)) x * J12 (aff (gr i) (gr (i + 1)) x) (aff (gz j) (gz (j + 1)) y))
  --> h5 : Ew X 0 (fco 5 j i) (aff (gr i) (gr (i + 1)) x * A22 (aff (gr i) (gr (i + 1)) x) (aff (gz j) (gz (j + 1)) y))
  --> h6 : Ew X 0 (fco 6 j i) (A33 (aff (gr i) (gr (i + 1)) x) (aff (gz j) (gz (j + 1)) y) / aff (gr i) (gr (i + 1)) x)
  refine le_trans ?_ (FO_mono hZ r0 Y v)
  --> ⊢ Qa (fun d => mat4 (mco j i d)) x y v ≤ FO (cn 12) (aff (gr i) (gr (i + 1)) x) (aff (gz j) (gz (j + 1)) y) v
  obtain ⟨_, b0, e0⟩ := h0.lin; obtain ⟨_, b1, e1⟩ := h1.lin; obtain ⟨_, b2, e2⟩ := h2.lin; obtain ⟨_, b3, e3⟩ := h3.lin
  --> b0 : |w✝³| ≤ teps (fco 0 j i 3) (fco 0 j i 4) (fco 0 j i 5) (fco 0 j i 6)
  --> e0 : M00 (cn 12) (aff (gr i) (gr (i + 1)) x) (aff (gz j) (gz (j + 1)) y) = tmid (fco 0 j i 0) (fco 0 j i 3) (fco 0 j i 5) + X.x * fco 0 j i 1 + X.y * fco 0 j i 2 + w✝³
  --> b1 : |w✝²| ≤ teps (fco 1 j i 3) (fco 1 j i 4) (fco 1 j i 5) (fco 1 j i 6)
  --> e1 : aff (gr i) (gr (i + 1)) x * ct1 (aff (gr i) (gr (i + 1)) x) (aff (gz j) (gz (j + 1)) y) = tmid (fco 1 j i 0) (fco 1 j i 3) (fco 1 j i 5) + X.x * fco 1 j i 1 + X.y * fco 1 j i 2 + w✝²
  --> b2 : |w✝¹| ≤ teps (fco 2 j i 3) (fco 2 j i 4) (fco 2 j i 5) (fco 2 j i 6)
  --> e2 : aff (gr i) (gr (i + 1)) x * ct2 (aff (gr i) (gr (i + 1)) x) (aff (gz j) (gz (j + 1)) y) = tmid (fco 2 j i 0) (fco 2 j i 3) (fco 2 j i 5) + X.x * fco 2 j i 1 + X.y * fco 2 j i 2 + w✝¹
  --> b3 : |w✝| ≤ teps (fco 3 j i 3) (fco 3 j i 4) (fco 3 j i 5) (fco 3 j i 6)
  --> e3 : aff (gr i) (gr (i + 1)) x * A11 (aff (gr i) (gr (i + 1)) x) (aff (gz j) (gz (j + 1)) y) = tmid (fco 3 j i 0) (fco 3 j i 3) (fco 3 j i 5) + X.x * fco 3 j i 1 + X.y * fco 3 j i 2 + w✝
  obtain ⟨_, b4, e4⟩ := h4.lin; obtain ⟨_, b5, e5⟩ := h5.lin; obtain ⟨_, b6, e6⟩ := h6.lin
  --> b0 : |w✝⁶| ≤ teps (fco 0 j i 3) (fco 0 j i 4) (fco 0 j i 5) (fco 0 j i 6)
  --> e0 : M00 (cn 12) (aff (gr i) (gr (i + 1)) x) (aff (gz j) (gz (j + 1)) y) = tmid (fco 0 j i 0) (fco 0 j i 3) (fco 0 j i 5) + X.x * fco 0 j i 1 + X.y * fco 0 j i 2 + w✝⁶
  --> b1 : |w✝⁵| ≤ teps (fco 1 j i 3) (fco 1 j i 4) (fco 1 j i 5) (fco 1 j i 6)
  --> e1 : aff (gr i) (gr (i + 1)) x * ct1 (aff (gr i) (gr (i + 1)) x) (aff (gz j) (gz (j + 1)) y) = tmid (fco 1 j i 0) (fco 1 j i 3) (fco 1 j i 5) + X.x * fco 1 j i 1 + X.y * fco 1 j i 2 + w✝⁵
  --> b2 : |w✝⁴| ≤ teps (fco 2 j i 3) (fco 2 j i 4) (fco 2 j i 5) (fco 2 j i 6)
  --> e2 : aff (gr i) (gr (i + 1)) x * ct2 (aff (gr i) (gr (i + 1)) x) (aff (gz j) (gz (j + 1)) y) = tmid (fco 2 j i 0) (fco 2 j i 3) (fco 2 j i 5) + X.x * fco 2 j i 1 + X.y * fco 2 j i 2 + w✝⁴
  --> b3 : |w✝³| ≤ teps (fco 3 j i 3) (fco 3 j i 4) (fco 3 j i 5) (fco 3 j i 6)
  --> e3 : aff (gr i) (gr (i + 1)) x * A11 (aff (gr i) (gr (i + 1)) x) (aff (gz j) (gz (j + 1)) y) = tmid (fco 3 j i 0) (fco 3 j i 3) (fco 3 j i 5) + X.x * fco 3 j i 1 + X.y * fco 3 j i 2 + w✝³
  --> b4 : |w✝²| ≤ teps (fco 4 j i 3) (fco 4 j i 4) (fco 4 j i 5) (fco 4 j i 6)
  --> e4 : aff (gr i) (gr (i + 1)) x * J12 (aff (gr i) (gr (i + 1)) x) (aff (gz j) (gz (j + 1)) y) = tmid (fco 4 j i 0) (fco 4 j i 3) (fco 4 j i 5) + X.x * fco 4 j i 1 + X.y * fco 4 j i 2 + w✝²
  --> b5 : |w✝¹| ≤ teps (fco 5 j i 3) (fco 5 j i 4) (fco 5 j i 5) (fco 5 j i 6)
  --> e5 : aff (gr i) (gr (i + 1)) x * A22 (aff (gr i) (gr (i + 1)) x) (aff (gz j) (gz (j + 1)) y) = tmid (fco 5 j i 0) (fco 5 j i 3) (fco 5 j i 5) + X.x * fco 5 j i 1 + X.y * fco 5 j i 2 + w✝¹
  --> b6 : |w✝| ≤ teps (fco 6 j i 3) (fco 6 j i 4) (fco 6 j i 5) (fco 6 j i 6)
  --> e6 : A33 (aff (gr i) (gr (i + 1)) x) (aff (gz j) (gz (j + 1)) y) / aff (gr i) (gr (i + 1)) x = tmid (fco 6 j i 0) (fco 6 j i 3) (fco 6 j i 5) + X.x * fco 6 j i 1 + X.y * fco 6 j i 2 + w✝
  rw [FO, e0, e1, e2, e3, e4, e5, e6]
  simp only [Qa, Qd_mat4, Q7]; norm_num [mco, fep]
  linarith only [crs_le b0 one_pos (v 0) (v 0), crs_le b1 (Real.sqrt_pos.2 g1) (v 0) (v 1), crs_le b2 one_pos (v 0) (v 2), crs_le b3 one_pos (v 1) (v 1),
    crs_le b4 one_pos (v 1) (v 2), crs_le b5 one_pos (v 2) (v 2), crs_le b6 one_pos (v 3) (v 3)]
lemma Qd_add (n A B x) : Qd n (fun p q => A p q + B p q) x = Qd n A x + Qd n B x := by simp only [Qd, mul_add, add_mul, sum_add_distrib]
lemma Qd_sub (n A B x) : Qd n (fun p q => A p q - B p q) x = Qd n A x - Qd n B x := by simp only [Qd, mul_sub, sub_mul, sum_sub_distrib]
lemma Qd_mul (n c A x) : Qd n (fun p q => c * A p q) x = c * Qd n A x := by simp only [Qd, mul_sum, mul_left_comm _ c, mul_assoc]
lemma Qd_sum (n m) (A : ℕ → ℕ → ℕ → ℝ) (x) : Qd n (fun p q => ∑ k ∈ range m, A k p q) x = ∑ k ∈ range m, Qd n (A k) x := by
  induction m with
  | zero => simp [Qd]
  | succ m ih => simp only [sum_range_succ, Qd_add, ih]
lemma cell_ok {j i} (h0 : 0 < hwr i) (k0 : 0 < hwz j) (H : (0 ≤ cd 6 j i ∧ 0 ≤ cd 7 j i ∧ 0 ≤ cd 8 j i ∧ 0 ≤ aco j i) ∧ lam6 j i < mco j i 0 6 ∧
    ∀ x : ℕ, x < 2 → ∀ y : ℕ, y < 2 → psd 6 (blk j i (2 * x - 1) (2 * y - 1))) :
    CellOK (fun d => mat4 (mco j i d)) (kco j i) (aco j i) (hwr i) (hwz j) (mat4 (nco j i)) (cd 6 j i) (cd 7 j i) (cd 8 j i) := by
  obtain ⟨H1, H2, H3⟩ := H
  --> H1 : 0 ≤ cd 6 j i ∧ 0 ≤ cd 7 j i ∧ 0 ≤ cd 8 j i ∧ 0 ≤ aco j i;  H2 : lam6 j i < mco j i 0 6
  --> H3 : ∀ x < 2, ∀ y < 2, psd 6 (blk j i (2 * ↑x - 1) (2 * ↑y - 1))
  refine ⟨H1, fun x y hx hy a t => ?_, fun X a d e e0 e1 e2 => ?_⟩
  --> x y : ℝ;  hx : |x| ≤ 1;  hy : |y| ≤ 1;  a t : ℕ → ℝ
  --> ⊢ Qd 3 (mat4 (nco j i)) a + aco j i * a 3 ^ 2 + cd 6 j i * (hwr i ^ 2 / 2 * (t 1 ^ 2 + a 1 ^ 2) + hwz j ^ 2 / 2 * (t 2 ^ 2 + a 2 ^ 2) - t 0 ^ 2) + cd 7 j i * t 1 ^ 2 + cd 8 j i * t 2 ^ 2 + Qd 4 (mat4 (mco j i 1)) a * x + Qd 4 (mat4 (mco j i 2)) a * y + ∑ i_1 ∈ range 4, (∑ j_1 ∈ range 4, (mat4 (mco j i 0) i_1 j_1 + mat4 (mco j i 0) j_1 i_1) * a j_1) * t i_1 ≤ Qa (fun d => mat4 (mco j i d)) x y fun i => a i + t i
  · have P (w) : 0 ≤ Qd 6 (blk j i x y) w := by
      have e : blk j i x y = fun p q => ∑ u ∈ range 2, ∑ v ∈ range 2, (1 + (2 * u - 1) * x) * (1 + (2 * v - 1) * y) / 4 * blk j i (2 * u - 1) (2 * v - 1) p q := by
        ext p q; simp only [blk, sum_range_succ, sum_range_zero]; /-> p q : ℕ  ⊢ (long) -/ split_ifs <;> push_cast <;> ring
      have n {x : ℝ} (h : |x| ≤ 1) {u} (hu : u ∈ range 2) : 0 ≤ 1 + (2 * u - 1) * x := by
        obtain ⟨_, _⟩ := abs_le.1 h; rw [mem_range] at hu; /-> hu : u < 2;  left✝ : -1 ≤ x;  right✝ : x ≤ 1 -/ interval_cases u <;> push_cast <;> linarith
      rw [e]; simp only [Qd_sum, Qd_mul]
      --> ⊢ 0 ≤ ∑ x_1 ∈ range 2, ∑ x_2 ∈ range 2, (1 + (2 * ↑x_1 - 1) * x) * (1 + (2 * ↑x_2 - 1) * y) / 4 * Qd 6 (blk j i (2 * ↑x_1 - 1) (2 * ↑x_2 - 1)) w
      exact sum_nonneg fun u hu => sum_nonneg fun v hv => mul_nonneg (div_nonneg (mul_nonneg (n hx hu) (n hy hv)) (by norm_num)) (H3 u (mem_range.1 hu) v (mem_range.1 hv) w)
    have Q {l L m : ℝ} (h : |l| ≤ L) (g : L < m) : 0 ≤ L ^ 2 / (m - L) * a 3 ^ 2 + 2 * l * a 3 * t 3 + (m + l) * t 3 ^ 2 := by
      have := sub_pos.2 g
      --> this : 0 < m - L
      have : 0 ≤ L + l := by linarith only [h, neg_abs_le l]
      have : 0 ≤ L - l := by linarith only [h, le_abs_self l]
      calc _ ≤ ((l * a 3 + (m - L) * t 3) ^ 2 + (L + l) * (L - l) * a 3 ^ 2) / (m - L) + (L + l) * t 3 ^ 2 := by positivity
        _ = _ := by field_simp; /-> ⊢ (l * a 3 + (m - L) * t 3) ^ 2 + a 3 ^ 2 * (L + l) * (L - l) + (m - L) * t 3 ^ 2 * (L + l) = a 3 * (a 3 * L ^ 2 + l * (m - L) * t 3 * 2) + (m - L) * t 3 ^ 2 * (m + l) -/ ring
    replace Q := Q (L := lam6 j i) (ab_a (ab_1 le_rfl hx) (ab_1 le_rfl hy)) H2
    --> Q : 0 ≤ lam6 j i ^ 2 / (mco j i 0 6 - lam6 j i) * a 3 ^ 2 + 2 * (mco j i 1 6 * x + mco j i 2 6 * y) * a 3 * t 3 + (mco j i 0 6 + (mco j i 1 6 * x + mco j i 2 6 * y)) * t 3 ^ 2
    specialize P fun p => if p < 3 then a p else t (p - 3)
    --> P : 0 ≤ Qd 6 (blk j i x y) fun p => if p < 3 then a p else t (p - 3)
    simp [Qd, blk, ix3, tco, sum_range_succ] at P
    simp [Qa, Qd, mat4, ix3, nco, aco, sum_range_succ]
    generalize lam6 j i ^ 2 / _ = c at Q ⊢
    --> c : ℝ;  Q : 0 ≤ c * a 3 ^ 2 + … + …  ⊢ (long)
    linarith only [P, Q]
  --> X a : ℕ → ℝ;  d e : ℝ;  e0 : a 0 = X 3
  --> e1 : hwr i * a 1 = 1 / 2 * (X 4 - X 0) ∧ X 3 + hwr i * d = 1 / 2 * (X 4 + X 0)
  --> e2 : hwz j * a 2 = 1 / 2 * (X 2 - X 1) ∧ X 3 + hwz j * e = 1 / 2 * (X 2 + X 1)
  --> ⊢ Qd 5 (kco j i) X = Qd 3 (mat4 (nco j i)) a + 3 * cd 7 j i * d ^ 2 + 3 * cd 8 j i * e ^ 2
  · have a1 : a 1 = (X 4 - X 0) / 2 / hwr i := by field_simp; /-> ⊢ a 1 * 2 * hwr i = X 4 - X 0 -/ linarith only [e1.1]
    have a2 : a 2 = (X 2 - X 1) / 2 / hwz j := by field_simp; /-> ⊢ a 2 * 2 * hwz j = X 2 - X 1 -/ linarith only [e2.1]
    have a3 : d = (X 4 + X 0 - 2 * X 3) / 2 / hwr i := by field_simp; /-> ⊢ d * 2 * hwr i = X 4 + X 0 - 2 * X 3 -/ linarith only [e1.2]
    have a4 : e = (X 2 + X 1 - 2 * X 3) / 2 / hwz j := by field_simp; /-> ⊢ e * 2 * hwz j = X 2 + X 1 - 2 * X 3 -/ linarith only [e2.2]
    simp [Qd, mat4, ix3, kco, kup, sum_range_succ, e0, a1, a2, a3, a4]; ring
/-- The indices below `N` that satisfy `P` are `f 0, …, f (m - 1)`. -/
def Emb (N m : ℕ) (P : ℕ → Prop) (f g : ℕ → ℕ) : Prop := (∀ a < m, (f a < N ∧ P (f a)) ∧ g (f a) = a) ∧ ∀ p, p < N ∧ P p → g p < m ∧ f (g p) = p
lemma Emb.sum {N m P f g} [DecidablePred P] (h : Emb N m P f g) (c x y : ℕ → ℝ) (e : ∀ a < m, x (f a) = y a) :
    ∑ p ∈ range N, (if P p then c (g p) else 0) * x p = ∑ a ∈ range m, c a * y a := by
  simp only [ite_mul, zero_mul, ← sum_filter]
  --> ⊢ ∑ a ∈ range N with P a, c (g a) * x a = ∑ a ∈ range m, c a * y a
  refine sum_nbij' g f ?_ ?_ ?_ ?_ ?_ <;> simp only [mem_filter, mem_range] <;> intro p hp
  --> p : ℕ;  hp : p < N ∧ P p  ⊢ g p < m
  exacts [(h.2 p hp).1, (h.1 p hp).1, (h.2 p hp).2, (h.1 p hp).2, by rw [← e _ (h.2 p hp).1, (h.2 p hp).2]]
lemma Emb.qd {N m P f g} [DecidablePred P] (h : Emb N m P f g) (L : ℕ → ℕ → ℝ) (x y : ℕ → ℝ) (e : ∀ a < m, x (f a) = y a) :
    Qd N (fun p q => if P p ∧ P q then L (g p) (g q) else 0) x = Qd m L y := by
  refine Eq.trans (sum_congr rfl fun p _ => ?_) ((h.sum (fun a => ∑ b ∈ range m, L a b * y b) x y e).trans (sum_congr rfl fun a _ => ?_))
  --> p : ℕ;  x✝ : p ∈ range N
  --> ⊢ ∑ j ∈ range N, x p * … p j * x j = (if P p then ∑ b ∈ range m, L (g p) b * y b else 0) * x p
  · by_cases hp : P p
    --> hp : P p
    · simp only [hp, true_and, if_true, mul_assoc, ← mul_sum]; /-> ⊢ x p * ∑ i ∈ range N, (if P i then L (g p) (g i) else 0) * x i = (∑ b ∈ range m, L (g p) b * y b) * x p -/ rw [h.sum _ x y e, mul_comm]
    --> hp : ¬P p
    · simp [hp]
  --> a : ℕ;  x✝ : a ∈ range m  ⊢ (∑ b ∈ range m, L a b * y b) * y a = ∑ j ∈ range m, y a * L a j * y j
  · simp only [mul_assoc, ← mul_sum]; /-> ⊢ (∑ b ∈ range m, L a b * y b) * y a = y a * ∑ i ∈ range m, L a i * y i -/ ring
lemma Qd_one (n) (f x : ℕ → ℝ) : Qd n (fun p q => f p * f q) x = (∑ p ∈ range n, f p * x p) ^ 2 := by
  rw [sq, sum_mul_sum]; exact sum_congr rfl fun _ _ => sum_congr rfl fun _ _ => by ring
lemma strips {s} (l0 : 0 < eL) (m0 : 0 < eM) (H : ∀ j < eL, psd (4 * (eN + eM)) (strp s j)) {X} (C : Conf X) :
    0 ≤ ∑ c ∈ cls eL eN, Qd 5 (lcl s c.1 c.2) (X c) + ∑ k ∈ range eM, (∑ c ∈ cls eL eN, eks s k c.1 c.2 * X c 3) ^ 2 := by
  simp only [cls, sum_product]
  --> ⊢ 0 ≤ ∑ x ∈ range eL, ∑ x_1 ∈ range eN, Qd 5 (lcl s x x_1) (X (x, x_1)) + ∑ x ∈ range eM, (∑ x_1 ∈ range eL, ∑ x_2 ∈ range eN, eks s x x_1 x_2 * X (x_1, x_2) 3) ^ 2
  let P (l k) := ∑ j ∈ range l, ∑ i ∈ range eN, eks s k j i * X (j, i) 3
  let b (j u) := if u < eN then X (j, u) 1 else P j (u - eN)
  let T (j) := Qd (eN + eM) (sch s j) (b j)
  have S (j) (hj : j ∈ range eL) : T (j + 1) - T j ≤ ∑ i ∈ range eN, Qd 5 (lcl s j i) (X (j, i)) := by
    let x (p) := if p ≤ 4 * eN then X (j, p / 4) (p % 4) else if p % 4 = 1 then P j (p / 4 - eN) else if p % 4 = 2 then P (j + 1) (p / 4 - eN) else 0
    have x1 (u) : x (4 * u + 1) = b j u := by simp [x, b, Nat.mul_add_div]
    have x2 (u) : x (4 * u + 2) = b (j + 1) u := by simp [x, b, Nat.mul_add_div, (C j u).2, show 4 * u + 2 ≤ 4 * eN ↔ u < eN by omega]
    have x3 {t} (ht : t < eN) (a) (ha : a < 5) : x (4 * t + a) = X (j, t) a := by
      refine (if_pos (by omega)).trans ?_; /-> ⊢ X (j, (4 * t + a) / 4) ((4 * t + a) % 4) = X (j, t) a -/ interval_cases a <;> simp [Nat.mul_add_div, (C j t).1]
    have x4 {p} (h : 4 * eN < p ∧ (p % 4 = 0 ∨ p % 4 = 3)) : x p = 0 := (if_neg (by omega)).trans ((if_neg (by omega)).trans (if_neg (by omega)))
    clear_value x
    have h : 0 ≤ Qd _ (fun p q => strp s j p q) x := H j (mem_range.1 hj) x
    --> h : 0 ≤ Qd (4 * (eN + eM)) (fun p q => strp s j p q) x
    have E (a) (ha : a < 4) : Emb (4 * (eN + eM)) (eN + eM) (· % 4 = a) (4 * · + a) (· / 4) := by constructor <;> dsimp only <;> omega
    have e1 : Qd (4 * (eN + eM)) (band s j) x = ∑ i ∈ range eN, Qd 5 (lcl s j i) (X (j, i)) := by
      rw [show band s j = _ from funext₂ fun p q => ite_eq_left_iff.2 fun h => (sum_eq_zero fun t _ => if_neg (by omega)).symm, Qd_sum]
      --> ⊢ ∑ k ∈ range eN, Qd (4 * (eN + eM)) (fun p q => if (4 * k ≤ p ∧ p < 4 * k + 5) ∧ 4 * k ≤ q ∧ q < 4 * k + 5 then lcl s j k (p - 4 * k) (q - 4 * k) else 0) x = …
      refine sum_congr rfl fun t ht => ?_
      --> t : ℕ;  ht : t ∈ range eN
      --> ⊢ Qd (4 * (eN + eM)) (fun p q => if (4 * t ≤ p ∧ p < 4 * t + 5) ∧ 4 * t ≤ q ∧ q < 4 * t + 5 then lcl s j t (p - 4 * t) (q - 4 * t) else 0) x = Qd 5 (lcl s j t) (X (j, t))
      rw [mem_range] at ht
      --> ht : t < eN
      exact Emb.qd (P := fun p => 4 * t ≤ p ∧ p < 4 * t + 5) (f := (4 * t + ·)) (g := (· - 4 * t)) (by constructor <;> dsimp only <;> omega) _ _ _ (x3 ht)
    have e2 : Qd (4 * (eN + eM)) (fun p q => ∑ k ∈ range eM, phk s j k p * phk s j k q) x = 0 := by
      rw [Qd_sum]; refine sum_eq_zero fun k hk => ?_
      --> k : ℕ;  hk : k ∈ range eM  ⊢ Qd (4 * (eN + eM)) (fun p q => phk s j k p * phk s j k q) x = 0
      rw [mem_range] at hk
      --> hk : k < eM
      have := Emb.sum (N := 4 * (eN + eM)) (m := eN) (P := fun p => p % 4 = 3 ∧ p / 4 < eN) (f := (4 * · + 3)) (g := (· / 4)) (by constructor <;> dsimp only <;> omega)
        (eks s k j) x _ fun t ht => x3 ht 3 (by omega)
      --> this : ∑ p ∈ range (4 * (eN + eM)), (if p % 4 = 3 ∧ p / 4 < eN then eks s k j (p / 4) else 0) * x p = ∑ a ∈ range eN, eks s k j a * X (j, a) 3
      rw [Qd_one]; simp only [phk, sub_mul, add_mul, sum_sub_distrib, sum_add_distrib, this]
      --> ⊢ (∑ a ∈ range eN, eks s k j a * X (j, a) 3 + ∑ x_1 ∈ range (4 * (eN + eM)), ↑(if x_1 = 4 * (eN + k) + 1 then 1 else 0) * x x_1 - ∑ x_1 ∈ range (4 * (eN + eM)), ↑(if x_1 = 4 * (eN + k) + 2 then 1 else 0) * x x_1) ^ 2 = 0
      simp [show 4 * (eN + k) + 1 < 4 * (eN + eM) by omega, show 4 * (eN + k) + 2 < 4 * (eN + eM) by omega, x1, x2, b, P, sum_range_succ]; /-> ⊢ … + ∑ x ∈ range j, ∑ x_1 ∈ range eN, eks s k x x_1 * X (x, x_1) 3 - (∑ x ∈ range j, ∑ x_1 ∈ range eN, eks s k x x_1 * X (x, x_1) 3 + ∑ a ∈ range eN, eks s k j a * X (j, a) 3) = 0 -/ ring
    have e3 : Qd (4 * (eN + eM)) (fun p q => ((if p = q ∧ 4 * eN < p ∧ (p % 4 = 0 ∨ p % 4 = 3) then 1 else 0 : ℕ) : ℝ)) x = 0 :=
      sum_eq_zero fun p _ => sum_eq_zero fun q _ => by dsimp only; split_ifs with h; /-> p : ℕ;  x✝¹ : p ∈ range (4 * (eN + eM));  q : ℕ;  x✝ : q ∈ range (4 * (eN + eM));  h : p = q ∧ 4 * eN < p ∧ (p % 4 = 0 ∨ p % 4 = 3)  ⊢ x p * ↑1 * x q = 0 -/ exacts [by simp [x4 h.2], by simp]
    simp only [strp, Qd_add, Qd_sub, Qd_mul] at h
    rw [e1, e2, e3, (E 1 (by omega)).qd (sch s j) x _ fun u _ => x1 u, (E 2 (by omega)).qd (sch s (j + 1)) x _ fun u _ => x2 u] at h
    --> h : 0 ≤ ∑ i ∈ range eN, Qd 5 (lcl s j i) (X (j, i)) + Qd (eN + eM) (sch s j) (b j) - Qd (eN + eM) (sch s (j + 1)) (b (j + 1)) + cn 14 * 0 + 0
    dsimp only [T]; /-> ⊢ Qd (eN + eM) (sch s (j + 1)) (b (j + 1)) - Qd (eN + eM) (sch s j) (b j) ≤ … -/ linarith only [h]
  have D (j) (h : ¬(0 < j ∧ j < eL)) : T j = (if j = 0 then cn 14 else -1) * ∑ k ∈ range eM, P j k ^ 2 := by
    simp only [T, Qd, sch, if_neg h]
    --> ⊢ ∑ x ∈ range (eN + eM), ∑ x_1 ∈ range (eN + eM), (b j x * if x = x_1 ∧ eN ≤ x then if j = 0 then cn 14 else -1 else 0) * b j x_1 = …
    generalize (if j = 0 then cn 14 else -1) = c
    --> c : ℝ
    --> ⊢ ∑ x ∈ range (eN + eM), ∑ x_1 ∈ range (eN + eM), (b j x * if x = x_1 ∧ eN ≤ x then c else 0) * b j x_1 = c * ∑ k ∈ range eM, P j k ^ 2
    rw [sum_congr rfl fun u hu => sum_eq_single_of_mem u hu fun v _ hv => by simp [hv.symm], sum_range_add, sum_eq_zero fun u hu => by simp [(mem_range.1 hu).not_ge], zero_add, mul_sum]
    --> ⊢ ∑ x ∈ range eM, (b j (eN + x) * if eN + x = eN + x ∧ eN ≤ eN + x then c else 0) * b j (eN + x) = ∑ i ∈ range eM, c * P j i ^ 2
    exact sum_congr rfl fun k _ => by simp [b]; /-> k : ℕ;  x✝ : k ∈ range eM  ⊢ P j k * c * P j k = c * P j k ^ 2 -/ ring
  have := sum_le_sum S
  --> this : ∑ i ∈ range eL, (T (i + 1) - T i) ≤ ∑ i ∈ range eL, ∑ i_1 ∈ range eN, Qd 5 (lcl s i i_1) (X (i, i_1))
  rw [sum_range_sub, D 0 (by simp), D eL (by simp), if_neg l0.ne', show ∑ k ∈ range eM, P 0 k ^ 2 = 0 by simp [P]] at this
  --> this : -1 * ∑ k ∈ range eM, P eL k ^ 2 - (if 0 = 0 then cn 14 else -1) * 0 ≤ …
  dsimp only [P] at this; /-> this : -1 * ∑ k ∈ range eM, (∑ j ∈ range eL, ∑ i ∈ range eN, eks s k j i * X (j, i) 3) ^ 2 - (if 0 = 0 then cn 14 else -1) * 0 ≤ … -/ linarith only [this]
lemma one_body (F : Facts) {Z : ℝ} (hZ : Z ≤ cn 12) : ∃ e, OneB (ob wF bF gF Z) (cn 10) eM e ∧ (∀ k, BM (e k)) ∧ 2 * ∑ k ∈ range eM, ms (e k) < 10 * cn 10 := by
  obtain ⟨-, -, -, -, FE, -, -, FT, FF, ⟨l0, m0, r0, r1, z0, z1, hr, hz, C, tr⟩, FC, FS, -⟩ := F
  --> l0 : 0 < eL;  m0 : 0 < eM;  r0 : 0 < gr 0;  r1 : 50 ≤ gr eN;  z0 : gz 0 ≤ -50;  z1 : 50 ≤ gz eL
  --> hr : ∀ i < eN, gr i < gr (i + 1);  hz : ∀ j < eL, gz j < gz (j + 1);  C : 0 ≤ cn 11
  --> tr : 2 * ∑ k ∈ range eM, ∑ j ∈ range eL, ∑ i ∈ range eN, are2 j i * eko k j i ^ 2 * (2 / (gr i + gr (i + 1)) + ((gr (i + 1) - gr i) / (gr i + gr (i + 1))) ^ 2 / gr i / 3) < 10 * cn 10
  --> FC : ∀ j < eL, ∀ i < eN, (0 ≤ cd 6 j i ∧ 0 ≤ cd 7 j i ∧ 0 ≤ cd 8 j i ∧ 0 ≤ aco j i) ∧ lam6 j i < mco j i 0 6 ∧ ∀ x < 2, ∀ y < 2, psd 6 fun p q => blk j i (2 * ↑x - 1) (2 * ↑y - 1) p q
  --> FS : ∀ j < eL, ∀ s < 2, psd (4 * (eN + eM)) fun p q => strp s j p q
  have rp {i} (h : i ≤ eN) : 0 < gr i := r0.trans_le (Inc.le hr h)
  have mem {c} (h : c ∈ cls eL eN) : c.1 < eL ∧ c.2 < eN := by simpa [cls] using h
  have Q (s j i x) : Qd 5 (lcl s j i) x = are2 j i * (Qd 5 (kco j i) x + s * aco j i * x 3 ^ 2) := by simp [Qd, lcl, sum_range_succ]; ring
  have out (x y : ℝ) (x0 : 0 < x) (h : (x ≤ gr 0 ∨ gr eN < x) ∨ y ≤ gz 0 ∨ gz eL < y) : OutOK x y := by
    rcases le_or_gt (50 ^ 2) (x ^ 2 + y ^ 2) with g | g
    --> g : 50 ^ 2 ≤ x ^ 2 + y ^ 2
    · exact (E_ok FE C x y _ x0.le (Real.le_sqrt_of_sq_le g) (Real.sq_sqrt (by positivity))).1
    --> g : x ^ 2 + y ^ 2 < 50 ^ 2
    obtain ⟨y0, y1⟩ := abs_lt_of_sq_lt_sq' (a := y) (b := 50) (by linarith only [g, sq_nonneg x]) (by norm_num)
    --> y0 : -50 < y;  y1 : y < 50
    obtain ⟨-, x1⟩ := abs_lt_of_sq_lt_sq' (a := x) (b := 50) (by linarith only [g, sq_nonneg y]) (by norm_num)
    --> x1 : x < 50
    obtain ⟨a, ha, rfl⟩ := aff_ex (b := gr 0) x0.le (by rcases h with (h | h) | h | h <;> linarith only [h, y0, y1, x1, r1, z0, z1])
    --> a : ℝ;  ha : |a| ≤ 1;  x0 : 0 < aff 0 (gr 0) a
    --> h : (aff 0 (gr 0) a ≤ gr 0 ∨ gr eN < aff 0 (gr 0) a) ∨ y ≤ gz 0 ∨ gz eL < y
    --> g : aff 0 (gr 0) a ^ 2 + y ^ 2 < 50 ^ 2;  x1 : aff 0 (gr 0) a < 50  ⊢ OutOK (aff 0 (gr 0) a) y
    obtain ⟨j, hj, b, hb, rfl⟩ := cover gz l0 (z0.trans y0.le) (y1.le.trans z1)
    --> j : ℕ;  hj : j < eL;  b : ℝ;  hb : |b| ≤ 1;  y0 : -50 < aff (gz j) (gz (j + 1)) b
    --> y1 : aff (gz j) (gz (j + 1)) b < 50
    --> h : … ∨ aff (gz j) (gz (j + 1)) b ≤ gz 0 ∨ gz eL < aff (gz j) (gz (j + 1)) b
    --> g : aff 0 (gr 0) a ^ 2 + aff (gz j) (gz (j + 1)) b ^ 2 < 50 ^ 2
    --> ⊢ OutOK (aff 0 (gr 0) a) (aff (gz j) (gz (j + 1)) b)
    let X : Cx := ⟨a, b, 1, ha, hb, one_pos⟩
    exact T_ok FT hj (Ew.vx X _ _) (Ew.vy X _ _) x0.le
  obtain ⟨e, H, B⟩ := fem (O := ob wF bF gF Z) (μ := cn 10) (m := eM) (Fo := FO Z) hr hz r0 flux_der
    (continuous_const.mul ((continuous_iff_continuousAt.2 fun x => (fq_der x).continuousAt).pow 3)) (by simp) (fun φ t => ob_int Z t continuous_id li_Yf _) (FO_eq Z)
    (fun x y v x0 h => ((out x y x0 h).2 v).trans (FO_mono hZ x0.le (out x y x0 h).1 v)) (M := fun c d => mat4 (mco c.1 c.2 d)) (K := fun c => kco c.1 c.2) (ac := fun c => aco c.1 c.2) (fun k c => eko k c.1 c.2)
    (fun c h x y v hx hy => minorant FF (mem h).1 (mem h).2 (rp (mem h).2.le) (rp (mem h).2) hx hy hZ v)
    (fun c h => cell_ok (half_pos (sub_pos.2 (hr _ (mem h).2))) (half_pos (sub_pos.2 (hz _ (mem h).1))) (FC _ (mem h).1 _ (mem h).2))
    (fun X h => by simpa [Q, eks, are, are2] using strips l0 m0 (fun j h => FS j h 0 two_pos) h)
    (fun X h => by simpa [Q, eks, are, are2] using strips l0 m0 (fun j h => FS j h 1 one_lt_two) h)
  --> e : ℕ → Space → ℝ;  H : OneB (ob wF bF gF Z) (cn 10) eM e
  --> B : ∀ (k : ℕ), BM (e k) ∧ ms (e k) ≤ ∑ c ∈ cls eL eN, are gr gz c * eko k c.1 c.2 ^ 2 * minv (gr c.2) (gr (c.2 + 1))
  refine ⟨e, H, fun k => (B k).1, lt_of_le_of_lt (mul_le_mul_of_nonneg_left (sum_le_sum fun k _ => (B k).2.trans_eq ?_) two_pos.le) tr⟩
  --> k : ℕ;  x✝ : k ∈ range eM
  --> ⊢ ∑ c ∈ cls eL eN, are gr gz c * eko k c.1 c.2 ^ 2 * minv (gr c.2) (gr (c.2 + 1)) = ∑ j ∈ range eL, ∑ i ∈ range eN, are2 j i * eko k j i ^ 2 * (2 / (gr i + gr (i + 1)) + ((gr (i + 1) - gr i) / (gr i + gr (i + 1))) ^ 2 / gr i / 3)
  simp only [cls, sum_product, are, are2, minv]
theorem no_binding (F : Facts) {Z : ℝ} (Z0 : 0 ≤ Z) (hZ : Z ≤ cn 12) : (molecule 9 5 (scaled Z)).groundEnergy ≤ (molecule 10 5 (scaled Z)).groundEnergy := by
  obtain ⟨e, H, B, tr⟩ := one_body F hZ
  --> e : ℕ → Space → ℝ;  H : OneB (ob wF bF gF Z) (cn 10) eM e;  B : ∀ (k : ℕ), BM (e k)
  --> tr : 2 * ∑ k ∈ range eM, ms (e k) < 10 * cn 10
  obtain ⟨F1, F2, F3, FG, FE, FH, FP, -, -, ⟨-, -, -, -, -, -, -, -, C, -⟩, -, -, Fc, -⟩ := F
  --> F1 : ↑(tk 0) = 1638400 ∧ tree (tl 0) (Numerics.tr 0) 0 (tk 1) 0 (2 * tk 0) = 0 ∧ tk 0 ≤ tk 1
  --> F3 : fo 0 = 4 * 0 ∧ fn 0 = 4 * 27 ∧ fo 1 = 4 * 27 ∧ fn 1 = 4 * 20 ∧ fo 2 = 4 * 47 ∧ fn 2 = 4 * 14 ∧ fo 3 = 4 * 61 ∧ fn 3 = 4 * 7 ∧ ∀ A < nKb, ∀ j < 8, prow (32 * A + 4 * j) (32 * A + 32) = 0
  --> FH : ∀ c < (gs 4 + 1) * (gs 5 + 1), trad (tH46 c 1) (tH46 c 2) (tH46 c 3) (tH46 c 4) (tH46 c 5) (tH46 c 6) < tH46 c 0
  --> C : 0 ≤ cn 11
  --> Fc : 0 ≤ cn 2 ∧ 0 ≤ cn 3 ∧ 0 ≤ cn 4 ∧ 0 ≤ cn 5 ∧ 0 ≤ cn 7 ∧ cn 8 ≤ 6.12965 * cn 5 ∧ 10462 * cn 5 + 10 * cn 9 ≤ (6.12965 * cn 5 - cn 8) * 160000
  have A : GA := ⟨G_ok FG, H_ok FH, Fc⟩
  have N : NF := ⟨F1, F2, prow_ok F3, fun c hc X => P_ok FP hc (Ew.vx X _ _) (Ew.vy X _ _)⟩
  obtain ⟨E9, h9⟩ := exGE Z0 fun i : Fin 9 => i.val < 5
  --> E9 : ℝ;  h9 : IsGE Z (fun i => ↑i < 5) E9
  obtain ⟨E10, h10⟩ := exGE Z0 fun i : Fin 10 => i.val < 5
  --> E10 : ℝ;  h10 : IsGE Z (fun i => ↑i < 5) E10
  obtain ⟨δ, δ0, P⟩ := pauli (N := 10) H B (by exact_mod_cast tr) fun i => i.val < 5
  --> δ : ℝ;  δ0 : δ > 0
  --> P : ∀ (χ : Cf 10 → ℝ), Tst χ → Anti (fun i => ↑i < 5) χ → (∀ (i : Fin 10), Integrable (fun x => ob wF bF gF Z (x i) (χ x) fun k => dv (ee i k) χ x) volume) → ∃ a, δ * ms χ ≤ a ∧ HI (fun x => ∑ i, ob wF bF gF Z (x i) (χ x) fun k => dv (ee i k) χ x) a
  have L : LB Z (fun i : Fin 10 => i.val < 5) E9 := by
    refine nobind (N := 9) (R0 := 50) Z0 (fun i => h9.1.perm (if i.val < 5 then Fin.revPerm else 1) (by revert i; decide +kernel)) wF_sm A.w0 bF_sm bF_0 (fun p hp => ?_) (N.ineq A) δ0
      fun χ t a => P χ t a fun i => ob_int Z t (continuous_apply i) (li_Yf.one i) _
    --> p : Space;  hp : 50 ≤ ‖p‖  ⊢ ⟪p, bF p⟫ ≤ 0
    obtain ⟨θ, r, z, r0, rfl⟩ := cyl_surj p
    --> θ r z : ℝ;  r0 : 0 ≤ r;  hp : 50 ≤ ‖cyl θ r z‖  ⊢ ⟪cyl θ r z, bF (cyl θ r z)⟫ ≤ 0
    rw [bF_cyl, cyl_inn, sub_self, Real.cos_zero]; /-> ⊢ r * (Fd 1 (r ^ 2) z * r) * 1 + z * fbz (r ^ 2) z ≤ 0 -/ linarith only [(E_ok FE C r z _ r0 hp (cyl_n θ r z)).2]
  rw [h9.eq, h10.eq, add_le_add_iff_right]
  --> ⊢ E9 ≤ E10
  by_contra! h
  --> h : E10 < E9  ⊢ False
  obtain ⟨ψ, t, a, q⟩ := h10.2 _ (sub_pos.2 h)
  --> ψ : Cf 10 → ℝ;  t : Tst ψ;  a : Anti (fun i => ↑i < 5) ψ;  q : qf Z E10 ψ < (E9 - E10) * ms ψ
  linarith only [L ψ t a, q, qf_shift t Z E9 E10]
lemma enclosure (F : Facts) {a b : ℝ} (ha : a ≤ cn 12) (hb : 9 < b) : Claim a ∧ ¬Claim b := by
  refine ⟨le_csInf ⟨b, by linarith, binds hb⟩ fun Z h => ha.trans (le_of_not_ge fun g => h.2.not_ge (no_binding F h.1.le g)), not_le.2 ?_⟩
  --> ⊢ quantity < b
  exact csInf_lt_of_lt (a := (9 + b) / 2) ⟨0, fun _ h => h.1.le⟩ ⟨by linarith, binds (by linarith)⟩ (by linarith)
theorem main : Facts → Claim (6.781269263) ∧ ¬Claim (9.000000000000000000000000000001) :=
  fun F => enclosure F F.2.2.2.2.2.2.2.2.2.2.2.2.2.1 (by norm_num)
end PartC7

end
```
